# Relativistic MgH⁷⁺: bounds proved in Lean

## Problem

I want rigorous lower and upper bounds on the ground-state energy of MgH⁷⁺ with its nuclei 1.6 bohr apart with relativistic kinetic energy, in hartree. Each electron's p²/2 becomes √(c²p² + c⁴) − c², with c = 137.036, as in the model of Chandrasekhar and Herbst. Otherwise the Hamiltonian is the nonrelativistic Coulomb one, with fixed point nuclei, and the energy includes their repulsion. The Lean file below gives their positions in bohr.

## Result

The exact value is between -177.84268 and -177.797613. The bounds differ by 0.025% of the size of the lower one.

## The claim in Lean 4

```lean
import Mathlib

open MeasureTheory

abbrev Space := EuclideanSpace ℝ (Fin 3)

/-- `N` quantum particles: their masses, their potential energy, and a condition on their wave function. -/
structure Particles (N : ℕ) where
  mass : Fin N → ℝ
  potential : (Fin N → Space) → ℝ
  Allowed : ((Fin N → Space) → ℝ) → Prop

def Particles.IsState {N : ℕ} (S : Particles N) (ψ : (Fin N → Space) → ℝ) : Prop :=
  ContDiff ℝ (⊤ : ℕ∞) ψ ∧ HasCompactSupport ψ ∧ S.Allowed ψ ∧ ∫ x, ψ x ^ 2 = 1

noncomputable def kinetic {N : ℕ} (mass : Fin N → ℝ) (ψ : (Fin N → Space) → ℝ)
    (x : Fin N → Space) : ℝ :=
  ∑ i, ∑ k, fderiv ℝ ψ x (Pi.single i (EuclideanSpace.single k 1)) ^ 2 / (2 * mass i)

noncomputable def Particles.energy {N : ℕ} (S : Particles N) (ψ : (Fin N → Space) → ℝ) : ℝ :=
  ∫ x, (kinetic S.mass ψ x + S.potential x * ψ x ^ 2)

noncomputable def Particles.groundEnergy {N : ℕ} (S : Particles N) : ℝ :=
  sInf (S.energy '' {ψ | S.IsState ψ})

/-- The Pauli principle for electrons, of which the first `up` have spin up and the rest spin down. -/
def Pauli {N : ℕ} (up : ℕ) (ψ : (Fin N → Space) → ℝ) : Prop :=
  ∀ i j : Fin N, i ≠ j → (i.val < up ↔ j.val < up) → ∀ x, ψ (x ∘ Equiv.swap i j) = -ψ x

/-- The Coulomb energy of electrons at `x`, among nuclei given as (charge, position). -/
noncomputable def coulomb {N : ℕ} (nuclei : List (ℝ × Space)) (x : Fin N → Space) : ℝ :=
  ∑ i, ((∑ j ∈ Finset.Iio i, 1 / ‖x i - x j‖) - (nuclei.map fun n => n.1 / ‖x i - n.2‖).sum)

/-- The Coulomb repulsion of the nuclei, with each pair counted once. -/
noncomputable def nuclearRepulsion : List (ℝ × Space) → ℝ
  | [] => 0
  | n :: rest => (rest.map fun m => n.1 * m.1 / ‖n.2 - m.2‖).sum + nuclearRepulsion rest

/-- `N` electrons, `up` of them with spin up, among fixed nuclei. -/
noncomputable def molecule (N up : ℕ) (nuclei : List (ℝ × Space)) : Particles N where
  mass _ := 1
  potential x := coulomb nuclei x + nuclearRepulsion nuclei
  Allowed := Pauli up

/-- The same particles, with a further condition on their wave function. -/
def Particles.restrict {N : ℕ} (S : Particles N) (P : ((Fin N → Space) → ℝ) → Prop) : Particles N :=
  { S with Allowed := fun ψ => S.Allowed ψ ∧ P ψ }

/-- The same particles, with `V` added to their potential energy. -/
def Particles.perturb {N : ℕ} (S : Particles N) (V : (Fin N → Space) → ℝ) : Particles N :=
  { S with potential := fun x => S.potential x + V x }

/-- The energy levels, by the min-max principle. They are counted from 0, with multiplicity. -/
noncomputable def Particles.level {N : ℕ} (S : Particles N) (k : ℕ) : ℝ :=
  sInf {E | ∃ ψ : Fin (k + 1) → (Fin N → Space) → ℝ, ∀ c : Fin (k + 1) → ℝ, ∑ a, c a ^ 2 = 1 →
    S.IsState (∑ a, c a • ψ a) ∧ S.energy (∑ a, c a • ψ a) ≤ E}

noncomputable def mean {N : ℕ} (f ψ : (Fin N → Space) → ℝ) : ℝ :=
  ∫ x, f x * ψ x ^ 2

/-- The value of `A` in the ground state, or its least value if there are several: the lower limit of
`A ψ` as the energy of `ψ` tends to the lowest. -/
noncomputable def Particles.groundValue {N : ℕ} (S : Particles N) (A : ((Fin N → Space) → ℝ) → ℝ) : ℝ :=
  sSup {a | ∃ ε > 0, ∀ ψ, S.IsState ψ → S.energy ψ ≤ S.groundEnergy + ε → a ≤ A ψ}

/-- The probability density of the particles' momenta. -/
noncomputable def densityOfMomenta {N : ℕ} (ψ : (Fin N → Space) → ℝ) (p : Fin N → Space) : ℝ :=
  ‖∫ x : Fin N → Space, Complex.exp (-Complex.I * (∑ i, inner ℝ (p i) (x i) : ℝ)) * (ψ x : ℂ)‖ ^ 2 /
    (2 * Real.pi) ^ (3 * N)

/-- The lowest energy with relativistic kinetic energy, less the rest energy. `c` is the speed of light. -/
noncomputable def Particles.relativisticEnergy {N : ℕ} (S : Particles N) (c : ℝ) : ℝ :=
  sInf ((fun ψ => mean S.potential ψ + ∫ p : Fin N → Space,
    (∑ i, (√(c ^ 2 * ‖p i‖ ^ 2 + S.mass i ^ 2 * c ^ 4) - S.mass i * c ^ 2)) * densityOfMomenta ψ p) ''
    {ψ | S.IsState ψ})

noncomputable def nuclei : List (ℝ × Space) :=
  [(12, !₂[0, 0, -0.123]), (1, !₂[0, 0, 1.477])]

noncomputable def quantity : ℝ :=
  (molecule 6 3 nuclei).relativisticEnergy 137.036

def Claim (bound : ℝ) : Prop :=
  bound ≤ quantity
```

## Numerical facts

These assertions were checked in ball arithmetic. The proof assumes them, as the proposition `Facts` about exact real numbers, with their definitions in the namespace `Numerics`. A body of `...` stands for an array in the certificate.

```python
def dim(i: Nat) -> Nat: ...
def yn(i: Nat) -> Nat: ...
def ya(i: Nat, j: Nat, k: Nat) -> Nat: ...
def yl(i: Nat) -> Nat: ...
def gn(i: Nat) -> Nat: ...
def gc(i: Nat) -> Nat: ...
def pl(i: Nat) -> Nat: ...
def pid(i: Nat, j: Nat) -> Nat: ...
def pn(i: Nat) -> Nat: ...
def sl(i: Nat) -> Nat: ...
def si(i: Nat) -> Nat: ...
def sn(i: Nat) -> Nat: ...
def oA(i: Nat) -> Nat: ...
def os(i: Nat) -> Nat: ...
def oc(i: Nat) -> Nat: ...
def oP(i: Nat) -> Nat: ...
def om(i: Nat, j: Nat) -> Nat: ...
def oN(i: Nat) -> Nat: ...
def cx(i: Nat) -> Nat: ...
def fN(i: Nat) -> Nat: ...
def yc(i: Nat, j: Nat) -> Real: ...
def gw(i: Nat, j: Nat) -> Real: ...
def gT(i: Nat, j: Nat) -> Real: ...
def gd(i: Nat) -> Real: ...
def gx(i: Nat, j: Nat) -> Real: ...
def pe(i: Nat) -> Real: ...
def Cr(i: Nat, j: Nat, k: Nat) -> Real: ...
def fC(i: Nat, j: Nat) -> Real: ...
def fe(i: Nat, j: Nat) -> Real: ...
def par(i: Nat, j: Nat) -> Real: ...
def sca(i: Nat) -> Real: ...
def Cm(i: Nat, j: Nat, k: Nat) -> Real: ...
def Rm(i: Nat, j: Nat) -> Real: ...
def Am(i: Nat, j: Nat) -> Real: ...
def Lam(i: Nat) -> Real: ...
nM = dim(0)
nU = dim(1)
nS = dim(2)
nN = dim(3)
sM = dim(4)
sU = dim(5)
sS = dim(6)
sN = dim(7)
kM = dim(8)
kU = dim(9)
kN = dim(10)
assert 5 <= nM and nM <= nU and nU <= nN and nM <= nS and nS <= nN and nU <= 256 # dims
assert all(0 < gT(6, k) or (gT(6, k) == 0 and 0 <= gw(6, k)) for k in range(gn(6))) # gw6
assert all(0 <= gw(10, k) for k in range(gn(10))) # gw
assert all(0 <= gT(s, k) for s in range(11) for k in range(gn(s))) # gt
assert all(0 <= gd(s) for s in range(10)) # gd
def relK(x: Real) -> Real:
    return sqrt(137.036 ** 2 * x + 137.036 ** 4) - 137.036 ** 2
theta = 1 - par(0, 0) - par(1, 0)
shift = sca(0)
eps = sca(1)
etaR = sca(2)
assert 0 < theta and 0 < shift and 0 < eps and 0 < etaR # sca
def grid(s: Nat, i: Nat) -> Real:
    return exp(gx(s, i // 200) + (gx(s, i // 200 + 1) - gx(s, i // 200)) * (i % 200) / 200)
def gpos(s: Nat, c: Real, x: Real) -> Real:
    return sum((0 if max(c * gw(s, v0), 0) == 0 else max(c * gw(s, v0), 0) * exp(-gT(s, v0) * x)) for v0 in range(gn(s)))
def ghead(s: Nat, c: Real) -> Real:
    return sum(min(c * gw(s, v1), c * gw(s, v1) * exp(-gT(s, v1) * grid(s, 1))) for v1 in range(gn(s)))
def gtail(s: Nat, c: Real) -> Real:
    return sum((c * gw(s, v2) if gT(s, v2) == 0 else min(0, c * gw(s, v2) * exp(-gT(s, v2) * grid(s, gc(s) + 1)))) for v2 in range(gn(s)))
def cellM(a: Real, b: Real, c: Real, fb: Real, fd: Real, ga: Real, gb: Real) -> Real:
    return min(min(a, min(b - a, c - b)), min(gb - fb, gb + (gb - ga) / (b - a) * (c - b) - fd))
@table(gc(0) + 2)
def wf0(i: Nat) -> Real:
    x = grid(0, i)
    return -relK(x) + gpos(0, -(-1), x)
@table(gc(0) + 2)
def wg0(i: Nat) -> Real:
    x = grid(0, i)
    return 0 + gpos(0, -1, x)
assert all(0 < cellM(grid(0, i), grid(0, i + 1), grid(0, i + 2), wf0(i + 1), wf0(i + 2), wg0(i), wg0(i + 1)) for i in range(gc(0))) # cell0
assert 0 < grid(0, gc(0) + 1) and 0 <= ghead(0, -1) and -relK(grid(0, gc(0) + 1)) <= gtail(0, -1) # end0
@table(gc(1) + 2)
def wf1(i: Nat) -> Real:
    x = grid(1, i)
    return -gd(1) * x + gpos(1, -(1), x)
@table(gc(1) + 2)
def wg1(i: Nat) -> Real:
    x = grid(1, i)
    return -relK(x) + gpos(1, 1, x)
assert all(0 < cellM(grid(1, i), grid(1, i + 1), grid(1, i + 2), wf1(i + 1), wf1(i + 2), wg1(i), wg1(i + 1)) for i in range(gc(1))) # cell1
assert 0 < grid(1, gc(1) + 1) and relK(grid(1, 1)) <= ghead(1, 1) and 0 <= gtail(1, 1) and 137.036 ** 2 <= gd(1) ** 2 * grid(1, gc(1) + 1) # end1
@table(gc(2) + 2)
def wf2(i: Nat) -> Real:
    x = grid(2, i)
    return 0 + gpos(2, -(-1), x)
@table(gc(2) + 2)
def wg2(i: Nat) -> Real:
    x = grid(2, i)
    return 1 / sqrt(x) + gpos(2, -1, x)
assert all(0 < cellM(grid(2, i), grid(2, i + 1), grid(2, i + 2), wf2(i + 1), wf2(i + 2), wg2(i), wg2(i + 1)) for i in range(gc(2))) # cell2
assert 0 < grid(2, gc(2) + 1) and 0 <= 1 / sqrt(grid(2, 1)) + ghead(2, -1) and 0 <= gtail(2, -1) # end2
@table(gc(3) + 2)
def wf3(i: Nat) -> Real:
    x = grid(3, i)
    return 1 / sqrt(x) + gpos(3, -(1), x)
@table(gc(3) + 2)
def wg3(i: Nat) -> Real:
    x = grid(3, i)
    return gd(3) / x + gpos(3, 1, x)
assert all(0 < cellM(grid(3, i), grid(3, i + 1), grid(3, i + 2), wf3(i + 1), wf3(i + 2), wg3(i), wg3(i + 1)) for i in range(gc(3))) # cell3
assert 0 < grid(3, gc(3) + 1) and 0 <= ghead(3, 1) and sqrt(grid(3, 1)) <= gd(3) and 1 / sqrt(grid(3, gc(3) + 1)) <= gtail(3, 1) # end3
@table(gc(4) + 2)
def wf4(i: Nat) -> Real:
    x = grid(4, i)
    return 0 + gpos(4, -(-1), x)
@table(gc(4) + 2)
def wg4(i: Nat) -> Real:
    x = grid(4, i)
    return 1 / sqrt(x) + gpos(4, -1, x)
assert all(0 < cellM(grid(4, i), grid(4, i + 1), grid(4, i + 2), wf4(i + 1), wf4(i + 2), wg4(i), wg4(i + 1)) for i in range(gc(4))) # cell4
assert 0 < grid(4, gc(4) + 1) and 0 <= 1 / sqrt(grid(4, 1)) + ghead(4, -1) and 0 <= gtail(4, -1) # end4
@table(gc(5) + 2)
def wf5(i: Nat) -> Real:
    x = grid(5, i)
    return 1 / sqrt(x) + gpos(5, -(1), x)
@table(gc(5) + 2)
def wg5(i: Nat) -> Real:
    x = grid(5, i)
    return gd(5) / x + gpos(5, 1, x)
assert all(0 < cellM(grid(5, i), grid(5, i + 1), grid(5, i + 2), wf5(i + 1), wf5(i + 2), wg5(i), wg5(i + 1)) for i in range(gc(5))) # cell5
assert 0 < grid(5, gc(5) + 1) and 0 <= ghead(5, 1) and sqrt(grid(5, 1)) <= gd(5) and 1 / sqrt(grid(5, gc(5) + 1)) <= gtail(5, 1) # end5
@table(gc(6) + 2)
def wf6(i: Nat) -> Real:
    x = grid(6, i)
    return 1 / (theta * relK(x) + shift) + gpos(6, -(1), x)
@table(gc(6) + 2)
def wg6(i: Nat) -> Real:
    x = grid(6, i)
    return 0 + gpos(6, 1, x)
assert all(0 < cellM(grid(6, i), grid(6, i + 1), grid(6, i + 2), wf6(i + 1), wf6(i + 2), wg6(i), wg6(i + 1)) for i in range(gc(6))) # cell6
assert 0 < grid(6, gc(6) + 1) and 1 / shift <= ghead(6, 1) and 1 / (theta * relK(grid(6, gc(6) + 1)) + shift) <= gtail(6, 1) # end6
@table(gc(7) + 2)
def wf7(i: Nat) -> Real:
    x = grid(7, i)
    return 0 + gpos(7, -(1), x)
@table(gc(7) + 2)
def wg7(i: Nat) -> Real:
    x = grid(7, i)
    return -sqrt(x) + gpos(7, 1, x)
assert all(0 < cellM(grid(7, i), grid(7, i + 1), grid(7, i + 2), wf7(i + 1), wf7(i + 2), wg7(i), wg7(i + 1)) for i in range(gc(7))) # cell7
assert 0 < grid(7, gc(7) + 1) and sqrt(grid(7, 1)) <= ghead(7, 1) and 1 / etaR <= gtail(7, 1) # end7
@table(gc(9) + 2)
def wf9(i: Nat) -> Real:
    x = grid(9, i)
    return 1 / sqrt(x) + gpos(9, -(1), x)
@table(gc(9) + 2)
def wg9(i: Nat) -> Real:
    x = grid(9, i)
    return gd(9) / x + gpos(9, 1, x)
assert all(0 < cellM(grid(9, i), grid(9, i + 1), grid(9, i + 2), wf9(i + 1), wf9(i + 2), wg9(i), wg9(i + 1)) for i in range(gc(9))) # cell9
assert 0 < grid(9, gc(9) + 1) and 0 <= ghead(9, 1) and sqrt(grid(9, 1)) <= gd(9) and 1 / sqrt(grid(9, gc(9) + 1)) <= gtail(9, 1) # end9
@table(gc(0) + 2)
def wfz(i: Nat) -> Real:
    return 0 + gpos(0, -1, grid(0, i))
@table(gc(0) + 2)
def wgz(i: Nat) -> Real:
    return 0.001 + gpos(0, 1, grid(0, i))
assert all(0 < cellM(grid(0, i), grid(0, i + 1), grid(0, i + 2), wfz(i + 1), wfz(i + 2), wgz(i), wgz(i + 1)) for i in range(gc(0))) # cellz
assert -0.001 <= ghead(0, 1) and -0.001 <= gtail(0, 1) # endz
assert -0.001 <= sum(min(gw(2, v3), 0) for v3 in range(gn(2))) # min2
assert -0.001 <= sum(min(gw(4, v4), 0) for v4 in range(gn(4))) # min4
@table(60)
def mom(n: Nat) -> Real:
    return 1 if n == 0 else 0 if n == 1 else (n - 1) * mom(n - 2)
@table(20, 10)
def hcf(a: Nat, j: Nat) -> Real:
    return choose(a, 2 * j) * mom(2 * j)
@table(40)
def gmc(n: Nat) -> Real:
    return sqrt(pi) ** 3 / 2 ** (n // 2)
def gm(n: Nat, p: Real) -> Real:
    return 0 if n % 2 == 1 else gmc(n) / (sqrt(p) * p ** (n // 2 + 1))
def cf(n: Nat, j: Nat, q: Real, g: Real) -> Real:
    return gm(2 * j, q + g) * (g / (q + g)) ** (n - 2 * j)
def bet(q: Real, g: Real) -> Real:
    return q * g / (q + g)
def rad(m: Nat, n: Nat, j: Nat, p: Real, q: Real, g: Real) -> Real:
    return 0 if (m + (n - 2 * j)) % 2 == 1 else cf(n, j, q, g) * gm(m + (n - 2 * j), p + bet(q, g))
assert all(ya(a, t, 0) + ya(a, t, 1) + ya(a, t, 2) == yl(a) for a in range(64) for t in range(yn(a))) # ydeg
assert all(yl(a) < 8 for a in range(64)) # yl
assert all(sum(yc(a, v5) * sum(sum(sum((hcf(ya(a, v5, 0), v6) * hcf(ya(a, v5, 1), v7) * hcf(ya(a, v5, 2), v8) * (real(1) if (ya(a, v5, 0) - 2 * v6) == x and (ya(a, v5, 1) - 2 * v7) == y and (ya(a, v5, 2) - 2 * v8) == z else 0) if v6 + v7 + v8 == j + 1 else 0) for v8 in range(ya(a, v5, 2) // 2 + 1)) for v7 in range(ya(a, v5, 1) // 2 + 1)) for v6 in range(ya(a, v5, 0) // 2 + 1)) for v5 in range(yn(a))) == 0 for a in range(64) for j in range(3) for x in range(8) for y in range(8) for z in range(8)) # harm
@table(64, 64)
def ang(a: Nat, b: Nat) -> Real:
    return sum(yc(a, v9) * sum(yc(b, v10) * (mom((ya(a, v9, 0) + ya(b, v10, 0))) * mom((ya(a, v9, 1) + ya(b, v10, 1))) * mom((ya(a, v9, 2) + ya(b, v10, 2)))) for v10 in range(yn(b))) for v9 in range(yn(a)))
assert all((a == b and 0 < ang(a, b)) or (a != b and ang(a, b) == 0) for a in range(64) for b in range(64)) # ang
@table(64)
def nrm(a: Nat) -> Real:
    return 1 / sqrt(ang(a, a))
def ex(l: Nat, k: Nat) -> Real:
    return pe(pid(l, k))
assert all(0 < ex(l, k) and pl(pid(l, k)) == l for l in range(8) for k in range(pn(l))) # ex
@table(8, 70, 70)
def Sr(l: Nat, p: Nat, q: Nat) -> Real:
    return gm(l + l, ex(l, p) + ex(l, q))
@table(8, 70, 70)
def SC(l: Nat, i: Nat, p: Nat) -> Real:
    return sum(Sr(l, p, v11) * Cr(l, i, v11) for v11 in range(pn(l)))
@table(8, 70, 70)
def Wr(l: Nat, i: Nat, j: Nat) -> Real:
    return sum(Cr(l, j, v12) * SC(l, i, v12) for v12 in range(pn(l))) - sum(Wr(l, v13, j) * Wr(l, v13, i) / Wr(l, v13, v13) for v13 in range(i))
@table(8, 70, 70)
def Ur(l: Nat, i: Nat, p: Nat) -> Real:
    return (Cr(l, i, p) - sum(Wr(l, v14, i) / sqrt(Wr(l, v14, v14)) * Ur(l, v14, p) for v14 in range(i))) / sqrt(Wr(l, i, i))
assert all(0 < Wr(l, i, i) for l in range(8) for i in range(pn(l))) # Wr
assert all(oA(a) < 64 and sl(os(a)) == yl(oA(a)) and si(os(a)) < pn(sl(os(a))) and sn(os(a)) <= pn(sl(os(a))) for a in range(nN)) # orb
assert all(k < sn(os(a)) or Ur(sl(os(a)), si(os(a)), k) == 0 for a in range(nN) for k in range(pn(sl(os(a))))) # short
assert all(a == b or oA(a) != oA(b) or si(os(a)) != si(os(b)) for a in range(nN) for b in range(nN)) # inj
assert all(oc(a) < 15 and oP(a) < oN(oc(a)) and om(oc(a), oP(a)) == a for a in range(nN)) # ob1
assert all(om(c, t) < nN and oc(om(c, t)) == c and oP(om(c, t)) == t for c in range(15) for t in range(oN(c))) # ob2
def ol(a: Nat) -> Nat:
    return yl(oA(a))
def nr(a: Nat) -> Real:
    return nrm(oA(a))
def dl(a: Nat, b: Nat) -> Real:
    return 1 if a == b else 0
def hdD(l: Nat, e: Real, t: Real) -> Real:
    return 1 / (sqrt(1 + 4 * t * e) ** 3 * (1 + 4 * t * e) ** l)
def heD(e: Real, t: Real) -> Real:
    return e / (1 + 4 * t * e)
@table(8, 70, 70)
def H0p(l: Nat, i: Nat, j: Nat) -> Real:
    a = ex(l, i)
    b = ex(l, j)
    return sum(gw(0, v15) * (hdD(l, b, gT(0, v15)) * gm(l + l, a + heD(b, gT(0, v15)))) for v15 in range(gn(0))) if i < pn(l) and j < pn(l) else 0
@table(sN, sN)
def H0s(s: Nat, t: Nat) -> Real:
    return sum(Ur(sl(s), si(s), v16) * sum(Ur(sl(t), si(t), v17) * H0p(sl(s), v16, v17) for v17 in range(sn(t))) for v16 in range(sn(s))) if sl(s) == sl(t) else 0
def H0(a: Nat, b: Nat) -> Real:
    return H0s(os(a), os(b)) if oA(a) == oA(b) else 0
# Left out here: 30 repetitive lines, which define H1p, H1s, H1, H6p, H6s, H6, H10p, H10s, H10.

@table(8, 70, 70)
def H11p(l: Nat, i: Nat, j: Nat) -> Real:
    a = ex(l, i)
    b = ex(l, j)
    return (sum(gw(6, v27) * (hdD(l, b, gT(6, v27)) * gm(l + l, a + heD(b, gT(6, v27)))) for v27 in range(gn(6))) + sum(gw(10, v28) * (hdD(l, b, gT(10, v28)) * gm(l + l, a + heD(b, gT(10, v28)))) for v28 in range(gn(10)))) if i < pn(l) and j < pn(l) else 0
@table(sN, sN)
def H11s(s: Nat, t: Nat) -> Real:
    return sum(Ur(sl(s), si(s), v29) * sum(Ur(sl(t), si(t), v30) * H11p(sl(s), v29, v30) for v30 in range(sn(t))) for v29 in range(sn(s))) if sl(s) == sl(t) else 0
def H11(a: Nat, b: Nat) -> Real:
    return H11s(os(a), os(b)) if oA(a) == oA(b) else 0
@table(8, 70, 70)
def HH0p(l: Nat, i: Nat, j: Nat) -> Real:
    a = ex(l, i)
    b = ex(l, j)
    return sum(gw(0, v31) * (hdD(l, a, gT(0, v31)) * sum(gw(0, v32) * (hdD(l, b, gT(0, v32)) * gm(l + l, heD(a, gT(0, v31)) + heD(b, gT(0, v32)))) for v32 in range(gn(0)))) for v31 in range(gn(0))) if i < pn(l) and j < pn(l) else 0
@table(sN, sN)
def HH0s(s: Nat, t: Nat) -> Real:
    return sum(Ur(sl(s), si(s), v33) * sum(Ur(sl(t), si(t), v34) * HH0p(sl(s), v33, v34) for v34 in range(sn(t))) for v33 in range(sn(s))) if sl(s) == sl(t) else 0
def HH0(a: Nat, b: Nat) -> Real:
    return HH0s(os(a), os(b)) if oA(a) == oA(b) else 0
@table(8, 70, 70)
def HH6p(l: Nat, i: Nat, j: Nat) -> Real:
    a = ex(l, i)
    b = ex(l, j)
    return sum(gw(6, v35) * (hdD(l, a, gT(6, v35)) * sum(gw(6, v36) * (hdD(l, b, gT(6, v36)) * gm(l + l, heD(a, gT(6, v35)) + heD(b, gT(6, v36)))) for v36 in range(gn(6)))) for v35 in range(gn(6))) if i < pn(l) and j < pn(l) else 0
@table(sN, sN)
def HH6s(s: Nat, t: Nat) -> Real:
    return sum(Ur(sl(s), si(s), v37) * sum(Ur(sl(t), si(t), v38) * HH6p(sl(s), v37, v38) for v38 in range(sn(t))) for v37 in range(sn(s))) if sl(s) == sl(t) else 0
def HH6(a: Nat, b: Nat) -> Real:
    return HH6s(os(a), os(b)) if oA(a) == oA(b) else 0
@table(8, 70, 70)
def HH10p(l: Nat, i: Nat, j: Nat) -> Real:
    a = ex(l, i)
    b = ex(l, j)
    return sum(gw(10, v39) * (hdD(l, a, gT(10, v39)) * sum(gw(10, v40) * (hdD(l, b, gT(10, v40)) * gm(l + l, heD(a, gT(10, v39)) + heD(b, gT(10, v40)))) for v40 in range(gn(10)))) for v39 in range(gn(10))) if i < pn(l) and j < pn(l) else 0
@table(sN, sN)
def HH10s(s: Nat, t: Nat) -> Real:
    return sum(Ur(sl(s), si(s), v41) * sum(Ur(sl(t), si(t), v42) * HH10p(sl(s), v41, v42) for v42 in range(sn(t))) for v41 in range(sn(s))) if sl(s) == sl(t) else 0
def HH10(a: Nat, b: Nat) -> Real:
    return HH10s(os(a), os(b)) if oA(a) == oA(b) else 0
@table(8, 70, 70)
def HH11p(l: Nat, i: Nat, j: Nat) -> Real:
    a = ex(l, i)
    b = ex(l, j)
    return (sum(gw(6, v43) * (hdD(l, a, gT(6, v43)) * (sum(gw(6, v44) * (hdD(l, b, gT(6, v44)) * gm(l + l, heD(a, gT(6, v43)) + heD(b, gT(6, v44)))) for v44 in range(gn(6))) + sum(gw(10, v45) * (hdD(l, b, gT(10, v45)) * gm(l + l, heD(a, gT(6, v43)) + heD(b, gT(10, v45)))) for v45 in range(gn(10))))) for v43 in range(gn(6))) + sum(gw(10, v46) * (hdD(l, a, gT(10, v46)) * (sum(gw(6, v47) * (hdD(l, b, gT(6, v47)) * gm(l + l, heD(a, gT(10, v46)) + heD(b, gT(6, v47)))) for v47 in range(gn(6))) + sum(gw(10, v48) * (hdD(l, b, gT(10, v48)) * gm(l + l, heD(a, gT(10, v46)) + heD(b, gT(10, v48)))) for v48 in range(gn(10))))) for v46 in range(gn(10)))) if i < pn(l) and j < pn(l) else 0
@table(sN, sN)
def HH11s(s: Nat, t: Nat) -> Real:
    return sum(Ur(sl(s), si(s), v49) * sum(Ur(sl(t), si(t), v50) * HH11p(sl(s), v49, v50) for v50 in range(sn(t))) for v49 in range(sn(s))) if sl(s) == sl(t) else 0
def HH11(a: Nat, b: Nat) -> Real:
    return HH11s(os(a), os(b)) if oA(a) == oA(b) else 0
@table(8, 70, 70)
def H2p(l: Nat, i: Nat, j: Nat) -> Real:
    a = ex(l, i)
    b = ex(l, j)
    return sum(gw(2, v51) * gm(l + l, a + b + gT(2, v51)) for v51 in range(gn(2))) if i < pn(l) and j < pn(l) else 0
@table(sN, sN)
def H2s(s: Nat, t: Nat) -> Real:
    return sum(Ur(sl(s), si(s), v52) * sum(Ur(sl(t), si(t), v53) * H2p(sl(s), v52, v53) for v53 in range(sn(t))) for v52 in range(sn(s))) if sl(s) == sl(t) else 0
def H2(a: Nat, b: Nat) -> Real:
    return H2s(os(a), os(b)) if oA(a) == oA(b) else 0
@table(8, 70, 70)
def H3p(l: Nat, i: Nat, j: Nat) -> Real:
    a = ex(l, i)
    b = ex(l, j)
    return sum(gw(3, v54) * gm(l + l, a + b + gT(3, v54)) for v54 in range(gn(3))) if i < pn(l) and j < pn(l) else 0
@table(sN, sN)
def H3s(s: Nat, t: Nat) -> Real:
    return sum(Ur(sl(s), si(s), v55) * sum(Ur(sl(t), si(t), v56) * H3p(sl(s), v55, v56) for v56 in range(sn(t))) for v55 in range(sn(s))) if sl(s) == sl(t) else 0
def H3(a: Nat, b: Nat) -> Real:
    return H3s(os(a), os(b)) if oA(a) == oA(b) else 0
@table(8, 70, 70)
def HH2p(l: Nat, i: Nat, j: Nat) -> Real:
    a = ex(l, i)
    b = ex(l, j)
    return sum(gw(2, v57) * sum(gw(2, v58) * gm(l + l, a + b + (gT(2, v57) + gT(2, v58))) for v58 in range(gn(2))) for v57 in range(gn(2))) if i < pn(l) and j < pn(l) else 0
@table(sN, sN)
def HH2s(s: Nat, t: Nat) -> Real:
    return sum(Ur(sl(s), si(s), v59) * sum(Ur(sl(t), si(t), v60) * HH2p(sl(s), v59, v60) for v60 in range(sn(t))) for v59 in range(sn(s))) if sl(s) == sl(t) else 0
def HH2(a: Nat, b: Nat) -> Real:
    return HH2s(os(a), os(b)) if oA(a) == oA(b) else 0
@table(8, 70, 70)
def Kinp(l: Nat, i: Nat, j: Nat) -> Real:
    a = ex(l, i)
    b = ex(l, j)
    return (2 * real(l) + 3) * 2 * a * b / (a + b) * gm(l + l, a + b) if i < pn(l) and j < pn(l) else 0
@table(sN, sN)
def Kins(s: Nat, t: Nat) -> Real:
    return sum(Ur(sl(s), si(s), v61) * sum(Ur(sl(t), si(t), v62) * Kinp(sl(s), v61, v62) for v62 in range(sn(t))) for v61 in range(sn(s))) if sl(s) == sl(t) else 0
def Kin(a: Nat, b: Nat) -> Real:
    return Kins(os(a), os(b)) if oA(a) == oA(b) else 0
@table(64, 64, 8)
def angP(a: Nat, b: Nat, j: Nat) -> Real:
    return 1.6 ** (yl(a) + yl(b) - 2 * j) * sum(yc(a, v63) * sum(yc(b, v64) * sum(sum(sum((hcf((ya(a, v63, 0) + ya(b, v64, 0)), v65) * hcf((ya(a, v63, 1) + ya(b, v64, 1)), v66) * hcf((ya(a, v63, 2) + ya(b, v64, 2)), v67) * (real(0) ** ((ya(a, v63, 0) + ya(b, v64, 0)) - 2 * v65) * real(0) ** ((ya(a, v63, 1) + ya(b, v64, 1)) - 2 * v66) * real(1) ** ((ya(a, v63, 2) + ya(b, v64, 2)) - 2 * v67)) if v65 + v66 + v67 == j else 0) for v67 in range((ya(a, v63, 2) + ya(b, v64, 2)) // 2 + 1)) for v66 in range((ya(a, v63, 1) + ya(b, v64, 1)) // 2 + 1)) for v65 in range((ya(a, v63, 0) + ya(b, v64, 0)) // 2 + 1)) for v64 in range(yn(b))) for v63 in range(yn(a)))
@table(kN, kN, 8)
def H4p(a: Nat, b: Nat, j: Nat) -> Real:
    return sum(gw(4, v68) * (cf(pl(a) + pl(b), j, pe(a) + pe(b), gT(4, v68)) * exp(-bet(pe(a) + pe(b), gT(4, v68)) * 1.6 ** 2)) for v68 in range(gn(4))) if 2 * j <= pl(a) + pl(b) else 0
@table(kN, sN, 8)
def H4q(a: Nat, t: Nat, j: Nat) -> Real:
    return sum(Ur(sl(t), si(t), v69) * H4p(a, pid(sl(t), v69), j) for v69 in range(sn(t)))
@table(sN, sN, 8)
def H4s(s: Nat, t: Nat, j: Nat) -> Real:
    return sum(Ur(sl(s), si(s), v70) * H4q(pid(sl(s), v70), t, j) for v70 in range(sn(s)))
@table(nN, nN)
def H4(a: Nat, b: Nat) -> Real:
    return nr(a) * nr(b) * sum(angP(oA(a), oA(b), v71) * H4s(os(a), os(b), v71) for v71 in range((ol(a) + ol(b)) // 2 + 1))
@table(kN, kN, 8)
def H5p(a: Nat, b: Nat, j: Nat) -> Real:
    return sum(gw(5, v72) * (cf(pl(a) + pl(b), j, pe(a) + pe(b), gT(5, v72)) * exp(-bet(pe(a) + pe(b), gT(5, v72)) * 1.6 ** 2)) for v72 in range(gn(5))) if 2 * j <= pl(a) + pl(b) else 0
@table(kN, sN, 8)
def H5q(a: Nat, t: Nat, j: Nat) -> Real:
    return sum(Ur(sl(t), si(t), v73) * H5p(a, pid(sl(t), v73), j) for v73 in range(sn(t)))
@table(sN, sN, 8)
def H5s(s: Nat, t: Nat, j: Nat) -> Real:
    return sum(Ur(sl(s), si(s), v74) * H5q(pid(sl(s), v74), t, j) for v74 in range(sn(s)))
@table(nN, nN)
def H5(a: Nat, b: Nat) -> Real:
    return nr(a) * nr(b) * sum(angP(oA(a), oA(b), v75) * H5s(os(a), os(b), v75) for v75 in range((ol(a) + ol(b)) // 2 + 1))
@table(kN, kN, 8)
def HH4p(a: Nat, b: Nat, j: Nat) -> Real:
    return sum(gw(4, v76) * sum(gw(4, v77) * (cf(pl(a) + pl(b), j, pe(a) + pe(b), (gT(4, v76) + gT(4, v77))) * exp(-bet(pe(a) + pe(b), (gT(4, v76) + gT(4, v77))) * 1.6 ** 2)) for v77 in range(gn(4))) for v76 in range(gn(4))) if 2 * j <= pl(a) + pl(b) else 0
@table(kN, sN, 8)
def HH4q(a: Nat, t: Nat, j: Nat) -> Real:
    return sum(Ur(sl(t), si(t), v78) * HH4p(a, pid(sl(t), v78), j) for v78 in range(sn(t)))
@table(sN, sN, 8)
def HH4s(s: Nat, t: Nat, j: Nat) -> Real:
    return sum(Ur(sl(s), si(s), v79) * HH4q(pid(sl(s), v79), t, j) for v79 in range(sn(s)))
@table(nN, nN)
def HH4(a: Nat, b: Nat) -> Real:
    return nr(a) * nr(b) * sum(angP(oA(a), oA(b), v80) * HH4s(os(a), os(b), v80) for v80 in range((ol(a) + ol(b)) // 2 + 1))
@table(nN, nN)
def RR0(a: Nat, b: Nat) -> Real:
    return HH0(a, b) - sum(H0(a, om(oc(a), v81)) * H0(b, om(oc(a), v81)) for v81 in range(oN(oc(a))))
assert all(oc(b) == oc(a) or H0(a, b) == 0 for a in range(nN) for b in range(nN)) # pat0
@table(nN, nN)
def RR2(a: Nat, b: Nat) -> Real:
    return HH2(a, b) - sum(H2(a, om(oc(a), v82)) * H2(b, om(oc(a), v82)) for v82 in range(oN(oc(a))))
assert all(oc(b) == oc(a) or H2(a, b) == 0 for a in range(nN) for b in range(nN)) # pat2
@table(nN, nN)
def RR4(a: Nat, b: Nat) -> Real:
    return HH4(a, b) - sum(H4(a, om(oc(a), v83)) * H4(b, om(oc(a), v83)) for v83 in range(oN(oc(a))))
assert all(oc(b) == oc(a) or H4(a, b) == 0 for a in range(nN) for b in range(nN)) # pat4
@table(nN, nN)
def RR6(a: Nat, b: Nat) -> Real:
    return HH6(a, b) - sum(H6(a, om(oc(a), v84)) * H6(b, om(oc(a), v84)) for v84 in range(oN(oc(a))))
assert all(oc(b) == oc(a) or H6(a, b) == 0 for a in range(nN) for b in range(nN)) # pat6
@table(nN, nN)
def RR10(a: Nat, b: Nat) -> Real:
    return HH10(a, b) - sum(H10(a, om(oc(a), v85)) * H10(b, om(oc(a), v85)) for v85 in range(oN(oc(a))))
assert all(oc(b) == oc(a) or H10(a, b) == 0 for a in range(nN) for b in range(nN)) # pat10
@table(nN, nN)
def RR11(a: Nat, b: Nat) -> Real:
    return HH11(a, b) - sum(H11(a, om(oc(a), v86)) * H11(b, om(oc(a), v86)) for v86 in range(oN(oc(a))))
assert all(oc(b) == oc(a) or H11(a, b) == 0 for a in range(nN) for b in range(nN)) # pat11
def Hl0(a: Nat, b: Nat) -> Real:
    return par(0, 0) * H0(a, b) - 12 * H2(a, b) + par(0, 1) * dl(a, b)
def Hh0(a: Nat, b: Nat) -> Real:
    return Hl0(a, b) + par(0, 0) / par(0, 2) * (H1(a, b) - H0(a, b) + gd(1) * Kin(a, b)) + 12 * (1 + 1 / par(0, 2)) * (H3(a, b) - H2(a, b) + 4 * gd(3) * Kin(a, b)) + par(0, 0) / par(0, 3) * RR0(a, b) + 12 / par(0, 4) * RR2(a, b)
Ze0 = 12 * (1 + par(0, 2)) / (par(0, 0) * (1 - par(0, 2)))
assert 0 < par(0, 0) and 0 < par(0, 2) and par(0, 2) < 1 and 0 < par(0, 3) and 0 < par(0, 4) and Ze0 <= 26 and par(0, 0) * (1 - par(0, 2)) * (Ze0 ** 2 / (2 * (1 - 8 * Ze0 ** 2 / 36000) * (real(7) + 1) ** 2)) + 0.001 * par(0, 2) * (par(0, 0) + 12) <= par(0, 1) # par0
def Hl1(a: Nat, b: Nat) -> Real:
    return par(1, 0) * H0(a, b) - 1 * H4(a, b) + par(1, 1) * dl(a, b)
def Hh1(a: Nat, b: Nat) -> Real:
    return Hl1(a, b) + par(1, 0) / par(1, 2) * (H1(a, b) - H0(a, b) + gd(1) * Kin(a, b)) + 1 * (1 + 1 / par(1, 2)) * (H5(a, b) - H4(a, b) + 4 * gd(5) * Kin(a, b)) + par(1, 0) / par(1, 3) * RR0(a, b) + 1 / par(1, 4) * RR4(a, b)
Ze1 = 1 * (1 + par(1, 2)) / (par(1, 0) * (1 - par(1, 2)))
assert 0 < par(1, 0) and 0 < par(1, 2) and par(1, 2) < 1 and 0 < par(1, 3) and 0 < par(1, 4) and Ze1 <= 26 and par(1, 0) * (1 - par(1, 2)) * (Ze1 ** 2 / (2 * (1 - 8 * Ze1 ** 2 / 36000) * (real(0) + 1) ** 2)) + 0.001 * par(1, 2) * (par(1, 0) + 1) <= par(1, 1) # par1
epsum = par(0, 0) * par(0, 3) + 12 * par(0, 4) + (par(1, 0) * par(1, 3) + 1 * par(1, 4))
mu = -(par(0, 1) + par(1, 1) + shift + epsum)
def Hh2(a: Nat, b: Nat) -> Real:
    return H6(a, b) + 1 / eps * RR6(a, b)
def Hh3(a: Nat, b: Nat) -> Real:
    return H10(a, b) + 1 / eps * RR10(a, b)
@table(4, nN, nN)
def Hh(i: Nat, a: Nat, b: Nat) -> Real:
    return Hh0(a, b) if i == 0 else Hh1(a, b) if i == 1 else Hh2(a, b) if i == 2 else Hh3(a, b)
nX = nN + nN + 140
def Bm(i: Nat, u: Nat, b: Nat) -> Real:
    return (Hl0(b, u) if i == 0 else Hl1(b, u) if i == 1 else dl(b, u) if i == 2 else 0) if u < nN else (-H6(b, u - nN) if i == 2 else H10(b, u - nN) if i == 3 else 0) if u < nN + nN else 0
assert all(cx(u) < 15 for u in range(nX)) # cx
assert all(oc(a) == cx(u) or Cm(i, u, a) == 0 for i in range(4) for u in range(nX) for a in range(nN)) # patC
@table(4, nX, nN)
def HC(i: Nat, u: Nat, b: Nat) -> Real:
    return 2 * Bm(i, u, b) - sum(Cm(i, u, om(cx(u), v87)) * Hh(i, om(cx(u), v87), b) for v87 in range(oN(cx(u))))
def Mt(i: Nat, u: Nat, w: Nat) -> Real:
    return sum(Cm(i, w, om(cx(w), v88)) * HC(i, u, om(cx(w), v88)) for v88 in range(oN(cx(w))))
assert psd(140, lambda u, w: Mt(0, nN + nN + u, nN + nN + w) - 0.001 * dl(u, w)) # neg
assert psd(nX, lambda u, w: Mt(0, u, w) + Mt(1, u, w) + Mt(2, u, w) + Mt(3, u, w) - (Am(u - 0, w - 0) if 0 <= u and u < 0 + nM and 0 <= w and w < 0 + nM else 0) + (epsum * dl(u - 0, w - 0) if 0 <= u and u < 0 + nN and 0 <= w and w < 0 + nN else 0) + (Rm(u - nN, w - nN) + 2 * eps * dl(u - nN, w - nN) if nN <= u and u < nN + nN and nN <= w and w < nN + nN else 0)) # one
assert all(Rm(a, b) == Rm(b, a) for a in range(nN) for b in range(nN)) # Rsym
assert all(0 <= Lam(a) for a in range(nS)) # Lam0
assert psd(nN, lambda a, b: ((Lam(a) if a < nS else 0) if a == b else 0) - (Rm(a, b) - eps * dl(a, b))) # Lam
@table(36, 36, 11, 11, 11)
def mYY(a: Nat, b: Nat, x: Nat, y: Nat, z: Nat) -> Real:
    return sum(yc(a, v89) * sum(yc(b, v90) * (mom(x + (ya(a, v89, 0) + ya(b, v90, 0))) * mom(y + (ya(a, v89, 1) + ya(b, v90, 1))) * mom(z + (ya(a, v89, 2) + ya(b, v90, 2)))) for v90 in range(yn(b))) for v89 in range(yn(a)))
@table(36, 36, 36, 36, 6)
def AngU(a: Nat, b: Nat, c: Nat, d: Nat, j: Nat) -> Real:
    return sum(yc(c, v91) * sum(yc(d, v92) * sum(sum(sum((hcf((ya(c, v91, 0) + ya(d, v92, 0)), v93) * hcf((ya(c, v91, 1) + ya(d, v92, 1)), v94) * hcf((ya(c, v91, 2) + ya(d, v92, 2)), v95) * mYY(a, b, ((ya(c, v91, 0) + ya(d, v92, 0)) - 2 * v93), ((ya(c, v91, 1) + ya(d, v92, 1)) - 2 * v94), ((ya(c, v91, 2) + ya(d, v92, 2)) - 2 * v95)) if v93 + v94 + v95 == j else 0) for v95 in range((ya(c, v91, 2) + ya(d, v92, 2)) // 2 + 1)) for v94 in range((ya(c, v91, 1) + ya(d, v92, 1)) // 2 + 1)) for v93 in range((ya(c, v91, 0) + ya(d, v92, 0)) // 2 + 1)) for v92 in range(yn(d))) for v91 in range(yn(c)))
def ndet() -> Nat: ...
def dO(i: Nat, j: Nat) -> Nat: ...
def ds(i: Nat) -> Nat: ...
def dc(i: Nat) -> Real: ...
def Ebd(i: Nat) -> Real: ...
nD = ndet()
nE = nD * 15
def uI(u: Nat) -> Nat:
    return 0 if u == 0 else 0 if u == 1 else 1 if u == 2 else 0 if u == 3 else 1 if u == 4 else 2 if u == 5 else 0 if u == 6 else 1 if u == 7 else 2 if u == 8 else 3 if u == 9 else 0 if u == 10 else 1 if u == 11 else 2 if u == 12 else 3 if u == 13 else 4
def uJ(u: Nat) -> Nat:
    return 1 if u == 0 else 2 if u == 1 else 2 if u == 2 else 3 if u == 3 else 3 if u == 4 else 3 if u == 5 else 4 if u == 6 else 4 if u == 7 else 4 if u == 8 else 4 if u == 9 else 5 if u == 10 else 5 if u == 11 else 5 if u == 12 else 5 if u == 13 else 5
def uK0(u: Nat) -> Nat:
    return 2 if u == 0 else 1 if u == 1 else 0 if u == 2 else 1 if u == 3 else 0 if u == 4 else 0 if u == 5 else 1 if u == 6 else 0 if u == 7 else 0 if u == 8 else 0 if u == 9 else 1 if u == 10 else 0 if u == 11 else 0 if u == 12 else 0 if u == 13 else 0
def uK1(u: Nat) -> Nat:
    return 3 if u == 0 else 3 if u == 1 else 3 if u == 2 else 2 if u == 3 else 2 if u == 4 else 1 if u == 5 else 2 if u == 6 else 2 if u == 7 else 1 if u == 8 else 1 if u == 9 else 2 if u == 10 else 2 if u == 11 else 1 if u == 12 else 1 if u == 13 else 1
def uK2(u: Nat) -> Nat:
    return 4 if u == 0 else 4 if u == 1 else 4 if u == 2 else 4 if u == 3 else 4 if u == 4 else 4 if u == 5 else 3 if u == 6 else 3 if u == 7 else 3 if u == 8 else 2 if u == 9 else 3 if u == 10 else 3 if u == 11 else 3 if u == 12 else 2 if u == 13 else 2
def uK3(u: Nat) -> Nat:
    return 5 if u == 0 else 5 if u == 1 else 5 if u == 2 else 5 if u == 3 else 5 if u == 4 else 5 if u == 5 else 5 if u == 6 else 5 if u == 7 else 5 if u == 8 else 5 if u == 9 else 4 if u == 10 else 4 if u == 11 else 4 if u == 12 else 4 if u == 13 else 3
def uS(u: Nat) -> Real:
    return 1 if (uI(u) + uJ(u)) % 2 == 1 else -1
def keyN(k: Nat, a: Nat, b: Nat, c: Nat, d: Nat) -> Nat:
    return a + 512 * (b + 512 * (c + 512 * (d + 512 * k)))
@table(nE)
def ekey(e: Nat) -> Nat:
    return keyN(ds(e // 15), dO(e // 15, uK0(e % 15)), dO(e // 15, uK1(e % 15)), dO(e // 15, uK2(e % 15)), dO(e // 15, uK3(e % 15)))
def ehash(e: Nat) -> Nat:
    return ekey(e) % 40000003
@table(nE)
def ms0(e: Nat) -> Nat:
    return ehash(e) * 16777216 + e
def mg0(i: Nat) -> Nat:
    return ms0(i) if i < nE else 1000000000000000000
def mb0(f: Nat, o: Nat, k: Nat, a: Nat, b: Nat) -> Nat:
    return a if f == 0 else a if b <= a else mb0(f - 1, o, k, (a + b) // 2 + 1, b) if mg0(o + (a + b) // 2) < mg0(o + 1 + k - (a + b) // 2 - 1) else mb0(f - 1, o, k, a, (a + b) // 2)
@table(nE)
def ms1(i: Nat) -> Nat:
    k = i % 2
    o = i - k
    a = mb0(30, o, k, k - 1, min(k, 1))
    return mg0(o + 1 + k - a) if a == 1 else mg0(o + a) if k - a == 1 else min(mg0(o + a), mg0(o + 1 + k - a))
# Left out here: 230 repetitive lines, which define mg1, mb1, ms2, mg2, mb2, ms3, mg3, mb3, ms4, mg4, mb4, ms5 and more.

def bfind(f: Nat, x: Nat, a: Nat, b: Nat) -> Nat:
    return a if f == 0 else a if b <= a else bfind(f - 1, x, (a + b) // 2 + 1, b) if ms24((a + b) // 2) < x else bfind(f - 1, x, a, (a + b) // 2)
@table(40000004)
def est(c: Nat) -> Nat:
    return bfind(30, c * 16777216, 0, nE)
def elen(c: Nat) -> Nat:
    return est(c + 1) - est(c)
def emem(c: Nat, t: Nat) -> Nat:
    return ms24(est(c) + t) % 16777216
@table(nE)
def epos(e: Nat) -> Nat:
    return bfind(30, ms0(e), 0, nE) - est(ehash(e))
assert all(ehash(a) < 40000003 and epos(a) < elen(ehash(a)) and emem(ehash(a), epos(a)) == a for a in range(nE)) # eb1
assert all(emem(c, t) < nE and ehash(emem(c, t)) == c and epos(emem(c, t)) == t for c in range(40000003) for t in range(elen(c))) # eb2
assert all(dO(d, 0) < dO(d, 1) and dO(d, 1) < dO(d, 2) and dO(d, 2) < dO(d, 3) and dO(d, 3) < dO(d, 4) and dO(d, 4) < dO(d, 5) and dO(d, 5) < 2 * nU for d in range(nD)) # dets
dU = gd(1) + 24 * gd(9)
@table(nU, nU)
def hUp(a: Nat, b: Nat) -> Real:
    return H1(a, b) - 12 * H2(a, b) - H4(a, b) + dU * Kin(a, b)
@table(nU, nU)
def hUp5(a: Nat, b: Nat) -> Real:
    return (hUp(a, b) + (7.5 - Ebd(1)) / 6 * dl(a, b)) / 5
def upper() -> Real:
    @table(kU, kU, 6, gn(9))
    def VUc(c: Nat, d: Nat, j: Nat, g: Nat) -> Real:
        return cf(pl(c) + pl(d), j, pe(c) + pe(d), gT(9, g))
    @table(kU, kU, gn(9))
    def VUb(c: Nat, d: Nat, g: Nat) -> Real:
        return bet(pe(c) + pe(d), gT(9, g))
    @table(kU, kU, 6, kU, kU)
    def VUo(a: Nat, b: Nat, j: Nat, c: Nat, d: Nat) -> Real:
        return (sum(gw(9, v96) * (VUc(c, d, j, v96) * gm(pl(a) + pl(b) + (pl(c) + pl(d) - 2 * j), pe(a) + pe(b) + VUb(c, d, v96))) for v96 in range(gn(9))) if 2 * j <= pl(c) + pl(d) else 0) if a <= b and c <= d else 0
    @table(sU, 6, kU, kU, kU)
    def VUr(w: Nat, j: Nat, a: Nat, b: Nat, c: Nat) -> Real:
        return sum(Ur(sl(w), si(w), v97) * VUo(min(a, b), max(a, b), j, min(c, pid(sl(w), v97)), max(c, pid(sl(w), v97))) for v97 in range(sn(w)))
    @table(sU, sU, 6, kU, kU)
    def VUq(u: Nat, w: Nat, j: Nat, a: Nat, b: Nat) -> Real:
        return sum(Ur(sl(u), si(u), v98) * VUr(w, j, a, b, pid(sl(u), v98)) for v98 in range(sn(u)))
    @table(sU, sU, sU, sU, 6)
    def VUs(s: Nat, t: Nat, u: Nat, w: Nat, j: Nat) -> Real:
        return sum(Ur(sl(s), si(s), v99) * sum(Ur(sl(t), si(t), v100) * VUq(u, w, j, pid(sl(s), v99), pid(sl(t), v100)) for v100 in range(sn(t))) for v99 in range(sn(s)))
    def VU(a: Nat, c: Nat, b: Nat, d: Nat) -> Real:
        return nr(a) * nr(b) * (nr(c) * nr(d)) * sum((0 if AngU(oA(a), oA(b), oA(c), oA(d), v101) == 0 else AngU(oA(a), oA(b), oA(c), oA(d), v101) * VUs(os(a), os(b), os(c), os(d), v101)) for v101 in range((ol(c) + ol(d)) // 2 + 1))
    def WU(p: Nat, q: Nat, r: Nat, s: Nat) -> Real:
        return VU(p, q, r, s) + (hUp5(p, r) if q == s else 0) + (hUp5(q, s) if p == r else 0)
    def sgUw(p: Nat, q: Nat, r: Nat, s: Nat) -> Real:
        return (WU(p // 2, q // 2, r // 2, s // 2) if p % 2 == r % 2 and q % 2 == s % 2 else 0) - (WU(p // 2, q // 2, s // 2, r // 2) if p % 2 == s % 2 and q % 2 == r % 2 else 0)
    def sgUe(y: Nat, p: Nat, q: Nat, e: Nat) -> Real:
        return dc(e // 15) * uS(e % 15) * sgUw(p, q, dO(e // 15, uI(e % 15)), dO(e // 15, uJ(e % 15))) if ekey(e) == y else 0
    def sgUk(y: Nat, p: Nat, q: Nat) -> Real:
        return sum(sgUe(y, p, q, emem(y % 40000003, v102)) for v102 in range(elen(y % 40000003)))
    def sgU(k: Nat, x0: Nat, x1: Nat, x2: Nat, x3: Nat, x4: Nat, x5: Nat) -> Real:
        return sgUk(keyN(k, x2, x3, x4, x5), x0, x1) - sgUk(keyN(k, x1, x3, x4, x5), x0, x2) + sgUk(keyN(k, x0, x3, x4, x5), x1, x2) + sgUk(keyN(k, x1, x2, x4, x5), x0, x3) - sgUk(keyN(k, x0, x2, x4, x5), x1, x3) + sgUk(keyN(k, x0, x1, x4, x5), x2, x3) - sgUk(keyN(k, x1, x2, x3, x5), x0, x4) + sgUk(keyN(k, x0, x2, x3, x5), x1, x4) - sgUk(keyN(k, x0, x1, x3, x5), x2, x4) + sgUk(keyN(k, x0, x1, x2, x5), x3, x4) + sgUk(keyN(k, x1, x2, x3, x4), x0, x5) - sgUk(keyN(k, x0, x2, x3, x4), x1, x5) + sgUk(keyN(k, x0, x1, x3, x4), x2, x5) - sgUk(keyN(k, x0, x1, x2, x4), x3, x5) + sgUk(keyN(k, x0, x1, x2, x3), x4, x5)
    def sgUH(k: Nat, l: Nat) -> Real:
        return sum((dc(v103) * sgU(l, dO(v103, 0), dO(v103, 1), dO(v103, 2), dO(v103, 3), dO(v103, 4), dO(v103, 5)) if ds(v103) == k else 0) for v103 in range(nD))
    return sgUH(36, 36)
assert all(ds(d) != 36 or dO(d, 0) % 2 + dO(d, 1) % 2 + dO(d, 2) % 2 + dO(d, 3) % 2 + dO(d, 4) % 2 + dO(d, 5) % 2 == 3 for d in range(nD)) # detU
assert show(upper()) < 0 # upper
def fA(i: Nat) -> Nat:
    return i - 1
def fs(i: Nat) -> Nat:
    return min(i, 2)
def fl(s: Nat) -> Nat:
    return 1 if s == 2 else 0
assert all(yl(fA(i)) == fl(fs(i)) for i in range(5)) # fl
assert all(0 < fe(s, k) for s in range(3) for k in range(fN(s))) # fe
@table(64, 4, 64, 4, 5)
def AngG(a: Nat, i: Nat, b: Nat, k: Nat, j: Nat) -> Real:
    return sum(yc(b, v104) * sum(yc(k, v105) * sum(sum(sum((hcf((ya(b, v104, 0) + ya(k, v105, 0)), v106) * hcf((ya(b, v104, 1) + ya(k, v105, 1)), v107) * hcf((ya(b, v104, 2) + ya(k, v105, 2)), v108) * sum(yc(a, v109) * sum(yc(i, v110) * (mom(((ya(b, v104, 0) + ya(k, v105, 0)) - 2 * v106) + (ya(a, v109, 0) + ya(i, v110, 0))) * mom(((ya(b, v104, 1) + ya(k, v105, 1)) - 2 * v107) + (ya(a, v109, 1) + ya(i, v110, 1))) * mom(((ya(b, v104, 2) + ya(k, v105, 2)) - 2 * v108) + (ya(a, v109, 2) + ya(i, v110, 2)))) for v110 in range(yn(i))) for v109 in range(yn(a))) if v106 + v107 + v108 == j else 0) for v108 in range((ya(b, v104, 2) + ya(k, v105, 2)) // 2 + 1)) for v107 in range((ya(b, v104, 1) + ya(k, v105, 1)) // 2 + 1)) for v106 in range((ya(b, v104, 0) + ya(k, v105, 0)) // 2 + 1)) for v105 in range(yn(k))) for v104 in range(yn(b)))
@table(3, 3, 5, kN, kN)
def Gxp(s: Nat, t: Nat, j: Nat, a: Nat, b: Nat) -> Real:
    return sum(fC(s, v111) * sum(fC(t, v112) * sum(gw(8, v113) * rad(pl(a) + fl(s), pl(b) + fl(t), j, pe(a) + fe(s, v111), pe(b) + fe(t, v112), gT(8, v113)) for v113 in range(gn(8))) for v112 in range(fN(t))) for v111 in range(fN(s))) if 2 * j <= pl(b) + fl(t) else 0
@table(3, 3, 5, sN, kN)
def Gxq(s: Nat, t: Nat, j: Nat, w: Nat, a: Nat) -> Real:
    return sum(Ur(sl(w), si(w), v114) * Gxp(s, t, j, a, pid(sl(w), v114)) for v114 in range(sn(w)))
@table(3, 3, sN, sN, 5)
def Gxs(s: Nat, t: Nat, u: Nat, w: Nat, j: Nat) -> Real:
    return sum(Ur(sl(u), si(u), v115) * Gxq(s, t, j, w, pid(sl(u), v115)) for v115 in range(sn(u)))
@table(25, nN, nN)
def Gx(i: Nat, b: Nat, a: Nat) -> Real:
    return nr(a) * nr(b) * sum((0 if AngG(oA(a), fA(i // 5), oA(b), fA(i % 5), v116) == 0 else AngG(oA(a), fA(i // 5), oA(b), fA(i % 5), v116) * Gxs(fs(i // 5), fs(i % 5), os(a), os(b), v116)) for v116 in range((ol(b) + fl(fs(i % 5))) // 2 + 1))
@table(3, 3, 5, kM, kM)
def Bxp(s: Nat, t: Nat, j: Nat, a: Nat, b: Nat) -> Real:
    return sum(fC(s, v117) * sum(fC(t, v118) * sum(gw(7, v119) * sum(gw(8, v120) * rad(pl(a) + fl(s), pl(b) + fl(t), j, pe(a) + fe(s, v117), pe(b) + fe(t, v118), (gT(7, v119) + gT(8, v120))) for v120 in range(gn(8))) for v119 in range(gn(7))) for v118 in range(fN(t))) for v117 in range(fN(s))) if 2 * j <= pl(b) + fl(t) else 0
@table(3, 3, 5, sM, kM)
def Bxq(s: Nat, t: Nat, j: Nat, w: Nat, a: Nat) -> Real:
    return sum(Ur(sl(w), si(w), v121) * Bxp(s, t, j, a, pid(sl(w), v121)) for v121 in range(sn(w)))
@table(3, 3, sM, sM, 5)
def Bxs(s: Nat, t: Nat, u: Nat, w: Nat, j: Nat) -> Real:
    return sum(Ur(sl(u), si(u), v122) * Bxq(s, t, j, w, pid(sl(u), v122)) for v122 in range(sn(u)))
@table(25, nM, nM)
def Bx(i: Nat, b: Nat, a: Nat) -> Real:
    return nr(a) * nr(b) * sum((0 if AngG(oA(a), fA(i // 5), oA(b), fA(i % 5), v123) == 0 else AngG(oA(a), fA(i // 5), oA(b), fA(i % 5), v123) * Bxs(fs(i // 5), fs(i % 5), os(a), os(b), v123)) for v123 in range((ol(b) + fl(fs(i % 5))) // 2 + 1))
@table(3, 3, 3, 3, 2)
def GGs(s: Nat, t: Nat, u: Nat, w: Nat, j: Nat) -> Real:
    return sum(fC(s, v124) * sum(fC(t, v125) * sum(fC(u, v126) * sum(fC(w, v127) * sum(gw(8, v128) * sum(gw(8, v129) * rad(fl(s) + fl(t), fl(u) + fl(w), j, (fe(s, v124) + fe(t, v125)), (fe(u, v126) + fe(w, v127)), (gT(8, v128) + gT(8, v129))) for v129 in range(gn(8))) for v128 in range(gn(8))) for v127 in range(fN(w))) for v126 in range(fN(u))) for v125 in range(fN(t))) for v124 in range(fN(s)))
@table(25, 25)
def GG(i: Nat, k: Nat) -> Real:
    return sum(AngG(fA(i // 5), fA(k // 5), fA(i % 5), fA(k % 5), v130) * GGs(fs(i // 5), fs(k // 5), fs(i % 5), fs(k % 5), v130) for v130 in range((fl(fs(i % 5)) + fl(fs(k % 5))) // 2 + 1))
@table(3, 3, 3, 3, 2)
def GrGs(s: Nat, t: Nat, u: Nat, w: Nat, j: Nat) -> Real:
    return sum(fC(s, v131) * sum(fC(t, v132) * sum(fC(u, v133) * sum(fC(w, v134) * sum(gw(7, v135) * sum(gw(8, v136) * sum(gw(8, v137) * rad(fl(s) + fl(t), fl(u) + fl(w), j, (fe(s, v131) + fe(t, v132)), (fe(u, v133) + fe(w, v134)), (gT(7, v135) + (gT(8, v136) + gT(8, v137)))) for v137 in range(gn(8))) for v136 in range(gn(8))) for v135 in range(gn(7))) for v134 in range(fN(w))) for v133 in range(fN(u))) for v132 in range(fN(t))) for v131 in range(fN(s)))
@table(25, 25)
def GrG(i: Nat, k: Nat) -> Real:
    return sum(AngG(fA(i // 5), fA(k // 5), fA(i % 5), fA(k % 5), v138) * GrGs(fs(i // 5), fs(k // 5), fs(i % 5), fs(k % 5), v138) for v138 in range((fl(fs(i % 5)) + fl(fs(k % 5))) // 2 + 1))
@table(4, 4, 4, 4, 2)
def Ang3(a: Nat, b: Nat, c: Nat, d: Nat, j: Nat) -> Real:
    return sum(yc(b, v139) * sum(yc(c, v140) * sum(yc(d, v141) * sum(sum(sum((hcf((ya(b, v139, 0) + (ya(c, v140, 0) + ya(d, v141, 0))), v142) * hcf((ya(b, v139, 1) + (ya(c, v140, 1) + ya(d, v141, 1))), v143) * hcf((ya(b, v139, 2) + (ya(c, v140, 2) + ya(d, v141, 2))), v144) * sum(yc(a, v145) * (mom(((ya(b, v139, 0) + (ya(c, v140, 0) + ya(d, v141, 0))) - 2 * v142) + ya(a, v145, 0)) * mom(((ya(b, v139, 1) + (ya(c, v140, 1) + ya(d, v141, 1))) - 2 * v143) + ya(a, v145, 1)) * mom(((ya(b, v139, 2) + (ya(c, v140, 2) + ya(d, v141, 2))) - 2 * v144) + ya(a, v145, 2))) for v145 in range(yn(a))) if v142 + v143 + v144 == j else 0) for v144 in range((ya(b, v139, 2) + (ya(c, v140, 2) + ya(d, v141, 2))) // 2 + 1)) for v143 in range((ya(b, v139, 1) + (ya(c, v140, 1) + ya(d, v141, 1))) // 2 + 1)) for v142 in range((ya(b, v139, 0) + (ya(c, v140, 0) + ya(d, v141, 0))) // 2 + 1)) for v141 in range(yn(d))) for v140 in range(yn(c))) for v139 in range(yn(b)))
def gp1(i: Nat, k: Nat, a: Real, b: Real, g: Real) -> Real:
    return sum((0 if AngG(fA(i // 5), fA(k // 5), fA(i % 5), fA(k % 5), v146) == 0 else AngG(fA(i // 5), fA(k // 5), fA(i % 5), fA(k % 5), v146) * sum(fC(fs(i // 5), v147) * sum(fC(fs(i % 5), v148) * sum(gw(8, v149) * rad(fl(fs(i // 5)) + fl(fs(k // 5)), fl(fs(i % 5)) + fl(fs(k % 5)), v146, fe(fs(i // 5), v147) + a, fe(fs(i % 5), v148) + b, gT(8, v149) + g) for v149 in range(gn(8))) for v148 in range(fN(fs(i % 5)))) for v147 in range(fN(fs(i // 5))))) for v146 in range((fl(fs(i % 5)) + fl(fs(k % 5))) // 2 + 1))
def gp2(i: Nat, k: Nat, a: Real, b: Real, g: Real) -> Real:
    return sum((0 if Ang3(fA(i // 5), fA(i % 5), fA(k // 5), fA(k % 5), v150) == 0 else Ang3(fA(i // 5), fA(i % 5), fA(k // 5), fA(k % 5), v150) * sum(fC(fs(i // 5), v151) * sum(fC(fs(i % 5), v152) * sum(gw(8, v153) * rad(fl(fs(i // 5)), fl(fs(i % 5)) + (fl(fs(k // 5)) + fl(fs(k % 5))), v150, fe(fs(i // 5), v151) + a, fe(fs(i % 5), v152) + b, gT(8, v153) + g) for v153 in range(gn(8))) for v152 in range(fN(fs(i % 5)))) for v151 in range(fN(fs(i // 5))))) for v150 in range((fl(fs(i % 5)) + (fl(fs(k // 5)) + fl(fs(k % 5)))) // 2 + 1))
def gph(i: Nat, k: Nat, a: Real, b: Real, g: Real, t: Real) -> Real:
    d = 1 + 4 * t * (a + g)
    return hdD(fl(fs(k // 5)), a + g, t) * (gp1(i, k, a / d, b + 4 * t * a * g / d, g / d) + (0 if real(fl(fs(k // 5))) == 0 else real(fl(fs(k // 5))) * (4 * t * g * gp2(i, k, a / d, b + 4 * t * a * g / d, g / d))))
@table(25, 25)
def GFG(i: Nat, k: Nat) -> Real:
    return (sum(gw(6, v154) * sum(fC(fs(k // 5), v155) * sum(fC(fs(k % 5), v156) * sum(gw(8, v157) * gph(i, k, fe(fs(k // 5), v155), fe(fs(k % 5), v156), gT(8, v157), gT(6, v154)) for v157 in range(gn(8))) for v156 in range(fN(fs(k % 5)))) for v155 in range(fN(fs(k // 5)))) for v154 in range(gn(6))) + sum(gw(10, v158) * sum(fC(fs(k // 5), v159) * sum(fC(fs(k % 5), v160) * sum(gw(8, v161) * gph(i, k, fe(fs(k // 5), v159), fe(fs(k % 5), v160), gT(8, v161), gT(10, v158)) for v161 in range(gn(8))) for v160 in range(fN(fs(k % 5)))) for v159 in range(fN(fs(k // 5)))) for v158 in range(gn(10))))
@table(36, 4, 4, 4, 4)
def AngZ(a: Nat, i: Nat, k: Nat, j: Nat, m: Nat) -> Real:
    return sum(yc(a, v162) * sum(yc(k, v163) * sum(sum(sum((hcf((ya(a, v162, 0) + ya(k, v163, 0)), v164) * hcf((ya(a, v162, 1) + ya(k, v163, 1)), v165) * hcf((ya(a, v162, 2) + ya(k, v163, 2)), v166) * sum(yc(a, v167) * sum(yc(k, v168) * sum(sum(sum((hcf((ya(a, v167, 0) + ya(k, v168, 0)), v169) * hcf((ya(a, v167, 1) + ya(k, v168, 1)), v170) * hcf((ya(a, v167, 2) + ya(k, v168, 2)), v171) * sum(yc(i, v172) * sum(yc(i, v173) * (mom(((((ya(a, v162, 0) + ya(k, v163, 0)) - 2 * v164) + ((ya(a, v167, 0) + ya(k, v168, 0)) - 2 * v169)) + (ya(i, v172, 0) + ya(i, v173, 0)))) * mom(((((ya(a, v162, 1) + ya(k, v163, 1)) - 2 * v165) + ((ya(a, v167, 1) + ya(k, v168, 1)) - 2 * v170)) + (ya(i, v172, 1) + ya(i, v173, 1)))) * mom(((((ya(a, v162, 2) + ya(k, v163, 2)) - 2 * v166) + ((ya(a, v167, 2) + ya(k, v168, 2)) - 2 * v171)) + (ya(i, v172, 2) + ya(i, v173, 2))))) for v173 in range(yn(i))) for v172 in range(yn(i))) if v169 + v170 + v171 == m else 0) for v171 in range((ya(a, v167, 2) + ya(k, v168, 2)) // 2 + 1)) for v170 in range((ya(a, v167, 1) + ya(k, v168, 1)) // 2 + 1)) for v169 in range((ya(a, v167, 0) + ya(k, v168, 0)) // 2 + 1)) for v168 in range(yn(k))) for v167 in range(yn(a))) if v164 + v165 + v166 == j else 0) for v166 in range((ya(a, v162, 2) + ya(k, v163, 2)) // 2 + 1)) for v165 in range((ya(a, v162, 1) + ya(k, v163, 1)) // 2 + 1)) for v164 in range((ya(a, v162, 0) + ya(k, v163, 0)) // 2 + 1)) for v163 in range(yn(k))) for v162 in range(yn(a)))
@table(kU, 3, 8, gn(8))
def Zb(a: Nat, t: Nat, y: Nat, g: Nat) -> Real:
    return bet(pe(a) + fe(t, y), gT(8, g))
@table(kU, kU, 3, 3, 4, 4)
def Zp(a: Nat, b: Nat, s: Nat, t: Nat, j: Nat, m: Nat) -> Real:
    n = pl(a) + fl(t)
    return sum(fC(t, v174) * sum(gw(8, v175) * (cf(n, j, pe(a) + fe(t, v174), gT(8, v175)) * sum(fC(t, v176) * sum(gw(8, v177) * (cf(n, m, pe(b) + fe(t, v176), gT(8, v177)) * sum(fC(s, v178) * sum(fC(s, v179) * gm(n - 2 * j + (n - 2 * m) + (fl(s) + fl(s)), ((Zb(a, t, v174, v175) + Zb(b, t, v176, v177)) + (fe(s, v178) + fe(s, v179)))) for v179 in range(fN(s))) for v178 in range(fN(s)))) for v177 in range(gn(8))) for v176 in range(fN(t)))) for v175 in range(gn(8))) for v174 in range(fN(t))) if pl(a) == pl(b) and 2 * j <= n and 2 * m <= n else 0
def Zn(a: Nat, i: Nat, k: Nat) -> Real:
    return nr(a) ** 2 * sum(sum(AngZ(oA(a), fA(i), fA(k), v180, v181) * sum(Ur(sl(os(a)), si(os(a)), v182) * sum(Ur(sl(os(a)), si(os(a)), v183) * Zp(pid(sl(os(a)), v182), pid(sl(os(a)), v183), fs(i), fs(k), v180, v181) for v183 in range(sn(os(a)))) for v182 in range(sn(os(a)))) for v181 in range((ol(a) + fl(fs(k))) // 2 + 1)) for v180 in range((ol(a) + fl(fs(k))) // 2 + 1))
@table(nS)
def rem1(a: Nat) -> Real:
    return sum(Zn(a, v184 % 5, v184 // 5) - sum(Gx(v184, v185, a) ** 2 for v185 in range(nN)) for v184 in range(25))
@table(5)
def rem2(b: Nat) -> Real:
    return sum(Zn(b, v186 // 5, v186 % 5) - sum(Gx(v186, b, v187) ** 2 for v187 in range(nN)) for v186 in range(25))
def Om(i: Nat, j: Nat) -> Real: ...
def Cc(i: Nat, j: Nat, k: Nat) -> Real: ...
def Xd(i: Nat, j: Nat) -> Real: ...
def Rd(i: Nat, j: Nat, k: Nat, l: Nat, m: Nat) -> Real: ...
def Ad(i: Nat, j: Nat, k: Nat, l: Nat, m: Nat) -> Real: ...
@table(25, nN, nM)
def Tx(i: Nat, a: Nat, p: Nat) -> Real:
    return sum((0 if Om(p, v188) == 0 else Om(p, v188) * Gx(i, v188, a)) for v188 in range(nN))
@table(25, nM, nM)
def fiN(i: Nat, p: Nat, q: Nat) -> Real:
    return -sum(Om(p, v189) * Tx(i, v189, q) for v189 in range(nN))
def trI(i: Nat) -> Nat:
    return i % 5 * 5 + i // 5
def Yx(i: Nat, b: Nat, a: Nat) -> Real:
    return (Tx(i, a, b) if b < nM else 0) - (Tx(trI(i), b, a) if a < nM else 0) + (fiN(i, a, b) if a < nM and b < nM else 0)
def Zx(i: Nat, b: Nat, a: Nat) -> Real:
    return Gx(i, b, a) + Yx(i, b, a)
@table(nN, nN)
def E1(a: Nat, b: Nat) -> Real:
    return H11(a, b) + 2 * eps * dl(a, b) + Rm(a, b)
@table(nN, nN)
def E2(a: Nat, b: Nat) -> Real:
    return 1 / eps * RR11(a, b)
@table(nN, nN)
def E3(a: Nat, b: Nat) -> Real:
    return H11(a, b) + 3 * eps * dl(a, b)
assert all(oc(b) == oc(a) or (E1(a, b) == 0 and E2(a, b) == 0 and E3(a, b) == 0) for a in range(nN) for b in range(nN)) # patE
def fg(i: Nat, j: Nat, k: Nat) -> Nat: ...
assert all(fg(i, b, oc(a)) != 0 or (Gx(i, b, a) == 0 and Yx(i, b, a) == 0) for i in range(25) for b in range(nN) for a in range(nN)) # fg
remS = sum(Lam(v191) * rem1(v191) for v191 in range(nS))
Fmax = sum(abs(gw(6, v192)) for v192 in range(gn(6))) + sum(abs(gw(10, v193)) for v193 in range(gn(10)))
remI = (Fmax + 3 * eps) * sum(rem2(v194) for v194 in range(5))
@table(25, nN, nN)
def XP(k: Nat, b: Nat, a: Nat) -> Real:
    return 0 if fg(k, b, oc(a)) == 0 else sum(E1(a, om(oc(a), v195)) * Zx(k, b, om(oc(a), v195)) - E3(a, om(oc(a), v195)) * Gx(k, b, om(oc(a), v195)) for v195 in range(oN(oc(a))))
def XQ(k: Nat, b: Nat, a: Nat) -> Real:
    return 0 if fg(k, b, oc(a)) == 0 else sum(E1(a, om(oc(a), v196)) * Zx(k, b, om(oc(a), v196)) + E2(a, om(oc(a), v196)) * Yx(k, b, om(oc(a), v196)) for v196 in range(oN(oc(a))))
@table(25, nM, nN)
def XQ1(k: Nat, b: Nat, a: Nat) -> Real:
    return XQ(k, b, a)
@table(25, nN, nM)
def XQ2(k: Nat, b: Nat, a: Nat) -> Real:
    return XQ(k, b, a)
def XQ3(k: Nat, b: Nat, a: Nat) -> Real:
    return XQ1(k, b, a) if b < nM else XQ2(k, b, a)
@table(25, 25)
def XA(i: Nat, k: Nat) -> Real:
    return GFG(i, k) + 3 * eps * GG(i, k) + sum(sum((0 if fg(i, v197, oc(v198)) == 0 else Gx(i, v197, v198) * XP(k, v197, v198) + (Yx(i, v197, v198) * XQ3(k, v197, v198) if v198 < nM or v197 < nM else 0)) for v198 in range(nN)) for v197 in range(nN)) + remS * dl(i, k)
@table(25, 25)
def XI(i: Nat, k: Nat) -> Real:
    return sum(sum((0 if fg(i, v199, oc(v200)) == 0 else Zx(i, v199, v200) * (sum(E1(v200, om(oc(v200), v201)) * Zx(k, v199, om(oc(v200), v201)) for v201 in range(oN(oc(v200)))))) for v200 in range(nN)) for v199 in range(5)) + sum(sum((0 if fg(i, v202, oc(v203)) == 0 else Zx(i, v202, v203) * (sum(E2(v203, om(oc(v203), v204)) * Zx(k, v202, om(oc(v203), v204)) for v204 in range(oN(oc(v203)))))) for v203 in range(nN)) for v202 in range(5)) + remI * dl(i, k)
def scb(i: Nat) -> Real: ...
lamX = scb(0)
kap = scb(1)
assert psd(25, lambda i, k: Xd(i, k) - (1.04 * XA(i, k) + 4 * XI(i, k))) # Xd
assert psd(25, lambda i, k: lamX * dl(i, k) - (XA(i, k) + 100 * XI(i, k))) # lam
nP = nM * nM
def Cu(i: Nat, u: Nat) -> Real:
    return Cc(i, u // nM, u % nM)
assert psd(25, lambda i, k: kap * dl(i, k) - sum(Cu(i, v205) * Cu(k, v205) for v205 in range(nP))) # kap
assert 0 <= lamX and 0 < kap # lk
assert all(Cc(trI(i), q, p) == Cc(i, p, q) for i in range(25) for p in range(nM) for q in range(nM)) # Csym
@table(kM, kM, 5, gn(7))
def VRc(c: Nat, d: Nat, j: Nat, g: Nat) -> Real:
    return cf(pl(c) + pl(d), j, pe(c) + pe(d), gT(7, g))
@table(kM, kM, gn(7))
def VRb(c: Nat, d: Nat, g: Nat) -> Real:
    return bet(pe(c) + pe(d), gT(7, g))
@table(kM, kM, 5, kM, kM)
def VRo(a: Nat, b: Nat, j: Nat, c: Nat, d: Nat) -> Real:
    return (sum(gw(7, v206) * (VRc(c, d, j, v206) * gm(pl(a) + pl(b) + (pl(c) + pl(d) - 2 * j), pe(a) + pe(b) + VRb(c, d, v206))) for v206 in range(gn(7))) if 2 * j <= pl(c) + pl(d) else 0) if a <= b and c <= d else 0
@table(sM, 5, kM, kM, kM)
def VRr(w: Nat, j: Nat, a: Nat, b: Nat, c: Nat) -> Real:
    return sum(Ur(sl(w), si(w), v207) * VRo(min(a, b), max(a, b), j, min(c, pid(sl(w), v207)), max(c, pid(sl(w), v207))) for v207 in range(sn(w)))
@table(sM, sM, 5, kM, kM)
def VRq(u: Nat, w: Nat, j: Nat, a: Nat, b: Nat) -> Real:
    return sum(Ur(sl(u), si(u), v208) * VRr(w, j, a, b, pid(sl(u), v208)) for v208 in range(sn(u)))
@table(sM, sM, sM, sM, 5)
def VRs(s: Nat, t: Nat, u: Nat, w: Nat, j: Nat) -> Real:
    return sum(Ur(sl(s), si(s), v209) * sum(Ur(sl(t), si(t), v210) * VRq(u, w, j, pid(sl(s), v209), pid(sl(t), v210)) for v210 in range(sn(t))) for v209 in range(sn(s)))
def VR(a: Nat, c: Nat, b: Nat, d: Nat) -> Real:
    return nr(a) * nr(b) * (nr(c) * nr(d)) * sum((0 if AngU(oA(a), oA(b), oA(c), oA(d), v211) == 0 else AngU(oA(a), oA(b), oA(c), oA(d), v211) * VRs(os(a), os(b), os(c), os(d), v211)) for v211 in range((ol(c) + ol(d)) // 2 + 1))
def pc(i: Nat) -> Nat: ...
def pp(i: Nat) -> Nat: ...
def pm(i: Nat, j: Nat) -> Nat: ...
def pz(i: Nat) -> Nat: ...
assert all(pc(a) < 8 and pp(a) < pz(pc(a)) and pm(pc(a), pp(a)) == a for a in range(nP)) # pb1
assert all(pm(c, t) < nP and pc(pm(c, t)) == c and pp(pm(c, t)) == t for c in range(8) for t in range(pz(c))) # pb2
@table(nP, nP)
def rho(u: Nat, w: Nat) -> Real:
    return VR(u // nM, u % nM, w // nM, w % nM)
def Ri0(a: Nat, b: Nat, c: Nat, d: Nat) -> Real:
    return sum((0 if Rd(os(a), os(b), os(c), os(d), v212) == 0 else Rd(os(a), os(b), os(c), os(d), v212) * Ad(oA(a), oA(b), oA(c), oA(d), v212)) for v212 in range(9))
@table(nP, nP)
def Ri(u: Nat, w: Nat) -> Real:
    return Ri0(u // nM, w // nM, u % nM, w % nM) if pc(w) == pc(u) else 0
assert all(pc(w) == pc(u) or rho(u, w) == 0 for u in range(nP) for w in range(nP)) # patR
@table(nP, nP)
def RiR(u: Nat, w: Nat) -> Real:
    return (sum((0 if Ri(u, pm(pc(u), v213)) == 0 else Ri(u, pm(pc(u), v213)) * rho(w, pm(pc(u), v213))) for v213 in range(pz(pc(u)))) if pc(w) == pc(u) else 0)
@table(nP, nP)
def W0(u: Nat, w: Nat) -> Real:
    return 2 * Ri(u, w) - (sum((0 if Ri(u, pm(pc(u), v214)) == 0 else Ri(u, pm(pc(u), v214)) * RiR(w, pm(pc(u), v214))) for v214 in range(pz(pc(u)))) if pc(w) == pc(u) else 0)
def Bu(i: Nat, u: Nat) -> Real:
    return Bx(i, u % nM, u // nM)
@table(25, nP)
def BW(i: Nat, w: Nat) -> Real:
    return sum(Bu(i, v215) * (W0(v215, w) + W0(w, v215)) for v215 in range(nP))
@table(25, 25)
def BWB(i: Nat, k: Nat) -> Real:
    return sum(BW(i, v216) * Bu(k, v216) for v216 in range(nP)) / 2
@table(25, nP)
def Lm(i: Nat, w: Nat) -> Real:
    return 4 * sum((BWB(i, v217) - GrG(i, v217) - Xd(i, v217) / 2) * Cu(v217, w) for v217 in range(25)) - 2 * BW(i, w) - 4 * fiN(i, w // nM, w % nM)
def W1(u: Nat, w: Nat) -> Real:
    return W0(u, w) + sum((0 if Cu(v218, u) == 0 else Cu(v218, u) * Lm(v218, w)) for v218 in range(25))
def W2(p: Nat, q: Nat, r: Nat, s: Nat) -> Real:
    return W1(p * nM + q, r * nM + s)
@table(nM, nM, nM, nM)
def Wm(p: Nat, q: Nat, r: Nat, s: Nat) -> Real:
    return (W2(p, q, r, s) + W2(q, p, s, r) + W2(r, s, p, q) + W2(s, r, q, p)) / 4
cN = 20 * lamX * kap
E0 = Ebd(0) - 7.5 - 6 * (mu - cN) + 15 * etaR
@table(nM, nM)
def hMod(p: Nat, q: Nat) -> Real:
    return Am(p, q) + cN * (dl(p, q) if p < 5 else 0)
assert all(Am(p, q) == Am(q, p) for p in range(nM) for q in range(nM)) # Asym
def px(i: Nat) -> Nat: ...
def py(i: Nat) -> Nat: ...
def gi(i: Nat, j: Nat) -> Nat: ...
def en(i: Nat) -> Nat: ...
def e0(i: Nat) -> Nat: ...
def nk(i: Nat) -> Nat: ...
def ko(i: Nat) -> Nat: ...
def io(i: Nat, j: Nat) -> Nat: ...
def YS(i: Nat, j: Nat, k: Nat) -> Real: ...
def YT(i: Nat, j: Nat, k: Nat) -> Real: ...
def omg(i: Nat) -> Real: ...
nG = 10 * nM
assert all(gi(p, q) < nG for p in range(nM) for q in range(nM)) # gi
assert all(psd(nG, lambda i, j: YS(n, i, j)) and psd(nG, lambda i, j: YT(n, i, j)) for n in range(5)) # Ysd
def YSf(n: Nat, p: Nat, q: Nat, r: Nat, s: Nat) -> Real:
    return YS(n, gi(p, q), gi(r, s)) if (p < 5 or q < 5) and (r < 5 or s < 5) else 0
def YTf(n: Nat, p: Nat, q: Nat, r: Nat, s: Nat) -> Real:
    return YT(n, gi(p, q), gi(r, s)) if (p < 5 or q < 5) and (r < 5 or s < 5) else 0
@table(5, nM, nM)
def hcr(n: Nat, p: Nat, r: Nat) -> Real:
    return (hMod(p, r) - sum(YSf(n, p, v219, r, v219) + 3 * YTf(n, p, v219, r, v219) for v219 in range(nM)) - ((en(p) / 100 - e0(0) / 600 if n == 4 else 0) + E0 / (n + 2)) * dl(p, r)) / (n + 1)
def Wc(n: Nat, p: Nat, q: Nat, r: Nat, s: Nat) -> Real:
    return Wm(p, q, r, s) / 2 + (hcr(n, p, r) if q == s else 0) - (YSf(n, p, r, s, q) - YTf(n, p, r, s, q)) + 2 * YTf(n, p, s, r, q)
assert all(psd(nP, lambda u, w: Wc(n, u // nM, u % nM, w // nM, w % nM) + Wc(n, u % nM, u // nM, w % nM, w // nM)) for n in range(5)) # crude
assert psd(nM, lambda p, q: hMod(p, q) - E0 * dl(p, q)) # crude1
assert E0 <= 0 # E0
assert all(((px(p) + px(q)) % 2 == 0 and (py(p) + py(q)) % 2 == 0) or hMod(p, q) == 0 for p in range(nM) for q in range(nM)) # symh
assert all(((px(p) + px(q) + px(r) + px(s)) % 2 == 0 and (py(p) + py(q) + py(r) + py(s)) % 2 == 0) or Wm(p, q, r, s) == 0 for p in range(nM) for q in range(nM) for r in range(nM) for s in range(nM)) # symW
@table(nM, nM)
def hM5(p: Nat, q: Nat) -> Real:
    return (hMod(p, q) - E0 / 6 * dl(p, q)) / 5
def W6(p: Nat, q: Nat, r: Nat, s: Nat) -> Real:
    return Wm(p, q, r, s) + (hM5(p, r) if q == s else 0) + (hM5(q, s) if p == r else 0)
def sgLw(p: Nat, q: Nat, r: Nat, s: Nat) -> Real:
    return (W6(p // 2, q // 2, r // 2, s // 2) if p % 2 == r % 2 and q % 2 == s % 2 else 0) - (W6(p // 2, q // 2, s // 2, r // 2) if p % 2 == s % 2 and q % 2 == r % 2 else 0)
def sgLe(y: Nat, p: Nat, q: Nat, e: Nat) -> Real:
    return dc(e // 15) * uS(e % 15) * sgLw(p, q, dO(e // 15, uI(e % 15)), dO(e // 15, uJ(e % 15))) if ekey(e) == y else 0
def sgLk(y: Nat, p: Nat, q: Nat) -> Real:
    return sum(sgLe(y, p, q, emem(y % 40000003, v220)) for v220 in range(elen(y % 40000003)))
def sgL(k: Nat, x0: Nat, x1: Nat, x2: Nat, x3: Nat, x4: Nat, x5: Nat) -> Real:
    return sgLk(keyN(k, x2, x3, x4, x5), x0, x1) - sgLk(keyN(k, x1, x3, x4, x5), x0, x2) + sgLk(keyN(k, x0, x3, x4, x5), x1, x2) + sgLk(keyN(k, x1, x2, x4, x5), x0, x3) - sgLk(keyN(k, x0, x2, x4, x5), x1, x3) + sgLk(keyN(k, x0, x1, x4, x5), x2, x3) - sgLk(keyN(k, x1, x2, x3, x5), x0, x4) + sgLk(keyN(k, x0, x2, x3, x5), x1, x4) - sgLk(keyN(k, x0, x1, x3, x5), x2, x4) + sgLk(keyN(k, x0, x1, x2, x5), x3, x4) + sgLk(keyN(k, x1, x2, x3, x4), x0, x5) - sgLk(keyN(k, x0, x2, x3, x4), x1, x5) + sgLk(keyN(k, x0, x1, x3, x4), x2, x5) - sgLk(keyN(k, x0, x1, x2, x4), x3, x5) + sgLk(keyN(k, x0, x1, x2, x3), x4, x5)
def sgLH(k: Nat, l: Nat) -> Real:
    return sum((dc(v221) * sgL(l, dO(v221, 0), dO(v221, 1), dO(v221, 2), dO(v221, 3), dO(v221, 4), dO(v221, 5)) if ds(v221) == k else 0) for v221 in range(nD))
def cls(x0: Nat, x1: Nat, x2: Nat, x3: Nat, x4: Nat, x5: Nat) -> Nat:
    return (px(x0 // 2) + px(x1 // 2) + px(x2 // 2) + px(x3 // 2) + px(x4 // 2) + px(x5 // 2)) % 2 + 2 * ((py(x0 // 2) + py(x1 // 2) + py(x2 // 2) + py(x3 // 2) + py(x4 // 2) + py(x5 // 2)) % 2) if x0 % 2 + x1 % 2 + x2 % 2 + x3 % 2 + x4 % 2 + x5 % 2 == 3 else 4
def esum(x0: Nat, x1: Nat, x2: Nat, x3: Nat, x4: Nat, x5: Nat) -> Nat:
    return en(x0 // 2) + en(x1 // 2) + en(x2 // 2) + en(x3 // 2) + en(x4 // 2) + en(x5 // 2)
def resid(c: Nat, k: Nat) -> Real:
    return sum((sgL(k, x0, x1, x2, x3, x4, x5) ** 2 / ((real(esum(x0, x1, x2, x3, x4, x5)) - e0(0)) / 100) if cls(x0, x1, x2, x3, x4, x5) == c and e0(0) < esum(x0, x1, x2, x3, x4, x5) else 0) for x5 in range(2 * nM) for x4 in range(x5) for x3 in range(x4) for x2 in range(x3) for x1 in range(min(x2, 10)) for x0 in range(x1))
def nzk(y: Nat) -> Nat:
    return sum((1 if ekey(emem(y % 40000003, v222)) == y else 0) for v222 in range(elen(y % 40000003)))
@table(36, 2 * nM, 2 * nM, 10, 10)
def nzT(k: Nat, d: Nat, c: Nat, b: Nat, a: Nat) -> Nat:
    return nzk(keyN(k, a, b, c, d))
def nzf(k: Nat, a: Nat, b: Nat, c: Nat, d: Nat) -> Nat:
    return nzT(k, d, c, b, a) if b < 10 else 0
def sgf(k: Nat, a: Nat, b: Nat, c: Nat, d: Nat, p: Nat, q: Nat) -> Real:
    return 0 if nzf(k, a, b, c, d) == 0 else sgLk(keyN(k, a, b, c, d), p, q)
def sgT(k: Nat, x0: Nat, x1: Nat, x2: Nat, x3: Nat, x4: Nat, x5: Nat) -> Real:
    return sgf(k, x2, x3, x4, x5, x0, x1) - sgf(k, x1, x3, x4, x5, x0, x2) + sgf(k, x0, x3, x4, x5, x1, x2) + sgf(k, x1, x2, x4, x5, x0, x3) - sgf(k, x0, x2, x4, x5, x1, x3) + sgf(k, x0, x1, x4, x5, x2, x3) - sgf(k, x1, x2, x3, x5, x0, x4) + sgf(k, x0, x2, x3, x5, x1, x4) - sgf(k, x0, x1, x3, x5, x2, x4) + sgf(k, x0, x1, x2, x5, x3, x4) + sgf(k, x1, x2, x3, x4, x0, x5) - sgf(k, x0, x2, x3, x4, x1, x5) + sgf(k, x0, x1, x3, x4, x2, x5) - sgf(k, x0, x1, x2, x4, x3, x5) + sgf(k, x0, x1, x2, x3, x4, x5)
assert all(2473901162496 <= ekey(e) or ekey(e) // 512 % 512 < 10 for e in range(nE)) # ekb
assert all(ko(c) + nk(c) <= 36 for c in range(4)) # k36
def nz6(c: Nat, k: Nat, x0: Nat, x1: Nat, x2: Nat, x3: Nat, x4: Nat, x5: Nat) -> Nat:
    return nzf(k, x2, x3, x4, x5) + nzf(k, x1, x3, x4, x5) + nzf(k, x0, x3, x4, x5) + nzf(k, x1, x2, x4, x5) + nzf(k, x0, x2, x4, x5) + nzf(k, x0, x1, x4, x5) + nzf(k, x1, x2, x3, x5) + nzf(k, x0, x2, x3, x5) + nzf(k, x0, x1, x3, x5) + nzf(k, x0, x1, x2, x5) + nzf(k, x1, x2, x3, x4) + nzf(k, x0, x2, x3, x4) + nzf(k, x0, x1, x3, x4) + nzf(k, x0, x1, x2, x4) + nzf(k, x0, x1, x2, x3) if cls(x0, x1, x2, x3, x4, x5) == c else 0
@table(20, 10, 10)
def ctb(o: Nat, b: Nat, a: Nat) -> Nat:
    return (px(a // 2) + px(b // 2) + o // 5) % 2 + 2 * ((py(a // 2) + py(b // 2) + o // 10) % 2) if a % 2 + b % 2 + o % 5 == 3 else 4
def olab(x2: Nat, x3: Nat, x4: Nat, x5: Nat) -> Nat:
    return x2 % 2 + x3 % 2 + x4 % 2 + x5 % 2 + 5 * ((px(x2 // 2) + px(x3 // 2) + px(x4 // 2) + px(x5 // 2)) % 2) + 10 * ((py(x2 // 2) + py(x3 // 2) + py(x4 // 2) + py(x5 // 2)) % 2)
def nz7(o: Nat, c: Nat, k: Nat, x0: Nat, x1: Nat, x2: Nat, x3: Nat, x4: Nat, x5: Nat) -> Nat:
    return nzf(k, x2, x3, x4, x5) + nzf(k, x1, x3, x4, x5) + nzf(k, x0, x3, x4, x5) + nzf(k, x1, x2, x4, x5) + nzf(k, x0, x2, x4, x5) + nzf(k, x0, x1, x4, x5) + nzf(k, x1, x2, x3, x5) + nzf(k, x0, x2, x3, x5) + nzf(k, x0, x1, x3, x5) + nzf(k, x0, x1, x2, x5) + nzf(k, x1, x2, x3, x4) + nzf(k, x0, x2, x3, x4) + nzf(k, x0, x1, x3, x4) + nzf(k, x0, x1, x2, x4) + nzf(k, x0, x1, x2, x3)
def rin(o: Nat, c: Nat, k: Nat, x2: Nat, x3: Nat, x4: Nat, x5: Nat) -> Real:
    return 0 if sum((nz7(0, c, k, x0, x1, x2, x3, x4, x5) if ctb(o, x1, x0) == c else 0) for x1 in range(min(x2, 10)) for x0 in range(x1)) == 0 else sum((0 if (nz7(0, c, k, x0, x1, x2, x3, x4, x5) if ctb(o, x1, x0) == c else 0) == 0 else sgT(k, x0, x1, x2, x3, x4, x5) ** 2 / ((real(esum(x0, x1, x2, x3, x4, x5)) - e0(0)) / 100) if cls(x0, x1, x2, x3, x4, x5) == c and e0(0) < esum(x0, x1, x2, x3, x4, x5) else 0) for x1 in range(min(x2, 10)) for x0 in range(x1))
def resid3(c: Nat, k: Nat) -> Real:
    return sum(rin(olab(x2, x3, x4, x5), c, k, x2, x3, x4, x5) for x5 in range(2 * nM) for x4 in range(x5) for x3 in range(x4) for x2 in range(x3))
def resid2(c: Nat, k: Nat) -> Real:
    return sum((0 if sum(nz6(c, k, x0, x1, x2, x3, x4, x5) for x1 in range(min(x2, 10)) for x0 in range(x1)) == 0 else sum((0 if nz6(c, k, x0, x1, x2, x3, x4, x5) == 0 else sgT(k, x0, x1, x2, x3, x4, x5) ** 2 / ((real(esum(x0, x1, x2, x3, x4, x5)) - e0(0)) / 100) if cls(x0, x1, x2, x3, x4, x5) == c and e0(0) < esum(x0, x1, x2, x3, x4, x5) else 0) for x1 in range(min(x2, 10)) for x0 in range(x1))) for x5 in range(2 * nM) for x4 in range(x5) for x3 in range(x4) for x2 in range(x3))
def hit(c: Nat, x0: Nat, x1: Nat, x2: Nat, x3: Nat, x4: Nat, x5: Nat) -> Nat:
    return sum((1 if x0 == io(ko(c) + m, 0) and x1 == io(ko(c) + m, 1) and x2 == io(ko(c) + m, 2) and x3 == io(ko(c) + m, 3) and x4 == io(ko(c) + m, 4) and x5 == io(ko(c) + m, 5) else 0) for m in range(nk(c)))
assert all(e0(0) < esum(x0, x1, x2, x3, x4, x5) or cls(x0, x1, x2, x3, x4, x5) == 4 or 0 < hit(cls(x0, x1, x2, x3, x4, x5), x0, x1, x2, x3, x4, x5) for x5 in range(2 * nM) for x4 in range(x5) for x3 in range(x4) for x2 in range(x3) for x1 in range(min(x2, 10)) for x0 in range(x1)) # cover
assert all(p < 5 or e0(0) < 5 * en(p) for p in range(nM)) # emin
assert all(ds(d) != ko(c) + k or (dO(d, 3) < 10 and dO(d, 5) < 2 * nM and cls(dO(d, 0), dO(d, 1), dO(d, 2), dO(d, 3), dO(d, 4), dO(d, 5)) == c) for c in range(4) for k in range(nk(c)) for d in range(nD)) # detL
assert all(io(ko(c) + m, 0) < io(ko(c) + m, 1) and io(ko(c) + m, 1) < io(ko(c) + m, 2) and io(ko(c) + m, 2) < io(ko(c) + m, 3) and io(ko(c) + m, 3) < io(ko(c) + m, 4) and io(ko(c) + m, 4) < io(ko(c) + m, 5) for c in range(4) for m in range(nk(c))) # io
@table(4, 12, 12)
def Bi(c: Nat, k: Nat, m: Nat) -> Real:
    return sum((dc(v223) if ds(v223) == ko(c) + k and dO(v223, 0) == io(ko(c) + m, 0) and dO(v223, 1) == io(ko(c) + m, 1) and dO(v223, 2) == io(ko(c) + m, 2) and dO(v223, 3) == io(ko(c) + m, 3) and dO(v223, 4) == io(ko(c) + m, 4) and dO(v223, 5) == io(ko(c) + m, 5) else 0) for v223 in range(nD))
assert all(psd(nk(c), lambda k, l: sum(Bi(c, k, v224) * Bi(c, l, v224) for v224 in range(nk(c))) - 0.1 * dl(k, l)) for c in range(4)) # Bi
assert all(0 < omg(ko(c) + k) for c in range(4) for k in range(nk(c))) # omg
assert all(sum(1 / omg(ko(c) + v225) for v225 in range(nk(c))) <= 1 for c in range(4)) # omg1
@table(4, 12)
def rs(c: Nat, k: Nat) -> Real:
    return resid3(c, ko(c) + k) if k < nk(c) else 0
@table(4, 12, 12)
def HK(c: Nat, k: Nat, l: Nat) -> Real:
    return sgLH(ko(c) + k, ko(c) + l) if k < nk(c) and l < nk(c) else 0
assert all(psd(nk(c), lambda k, l: HK(c, k, l) - (omg(ko(c) + k) * rs(c, k) if k == l else 0)) for c in range(4)) # fesh

assert -177.84268 <= Ebd(0) and Ebd(1) <= -177.797613
```

The certificate's arrays, by value or by size: dim = [75, 140, 229, 1317, 21, 32, 57, 213, 55, 60, 213]; yn: 64; ya: 64 × 20 × 3; yl: 64; gn = [22, 32, 51, 63, 18, 36, 23, 31, 9, 37, 3]; gc = [702998, 726598, 1137598, 1161398, 37998, 81998, 60198, 48198, 0, 66998, 0]; pl: 213; pid: 8 × 70; pn = [54, 37, 26, 23, 20, 19, 19, 15]; sl: 213; si: 213; sn: 213; oA: 1317; os: 1317; oc: 1317; oP: 1317; om: 15 × 213; oN = [15, 34, 53, 73, 96, 122, 159, 213, 159, 122, 96, 73, 53, 34, 15]; cx: 2774; fN = [4, 4, 4]; yc: 64 × 20; gw: 11 × 130; gT: 11 × 130; gd = [0.0, 3.3333333333333334e-09, 0.0, 1e-10, 0.0, 1e-08, 0.0, 0.0, 0.0, 3e-09]; gx: 10 × 5808; pe: 213; Cr: 8 × 70 × 70; fC: 3 × 8; fe: 3 × 8; par: 2 × 5; sca = [0.8, 0.000125, 2e-06]; Cm: 4 × 2774 × 1317; Rm: 1317 × 1317; Am: 75 × 75; Lam: 229; ndet = 275328; dO: 275328 × 6; ds: 275328; dc: 275328; Ebd = [-177.8426654063384, -177.79761428380036]; Om: 75 × 1317; Cc: 25 × 75 × 75; Xd: 25 × 25; Rd: 21 × 21 × 21 × 21 × 9; Ad: 25 × 25 × 25 × 25 × 9; fg: 25 × 1317 × 15; scb = [0.023188334033064507, 0.23256685377082623]; pc: 5625; pp: 5625; pm: 8 × 873; pz = [873, 756, 756, 648, 756, 648, 648, 540]; px: 75; py: 75; gi: 75 × 75; en: 75; e0 = [8040]; nk = [10, 8, 8, 10]; ko = [0, 10, 18, 26]; io: 48 × 6; YS: 5 × 750 × 750; YT: 5 × 750 × 750; omg: 36.

The calls to `show` printed:

```text
[-1.999996598261398144755348e-6 +/- 3.90e-24]
```

## Proof

Comments that start with `-->` or `/->` are Lean's own output: what is new in the first goal and its hypotheses before the next tactic, apart from very long entries. In them, … is a subterm that hasn't changed since that goal or hypothesis was last shown.

```lean
-- Left out here: 1225 repetitive declarations (Config, unit, unitOf, …, dt).
section
noncomputable section
namespace Z
open QM Finset
open Numerics (psd)
section
variable {n : ℕ} {A B : ℕ → ℕ → ℝ} {x y z : ℕ → ℝ}
lemma bil_add : bil n (fun i j => A i j + B i j) x y = bil n A x y + bil n B x y := by simp [bil, mul_add, add_mul, sum_add_distrib]
lemma bil_sub : bil n (fun i j => A i j - B i j) x y = bil n A x y - bil n B x y := by simp [bil, mul_sub, sub_mul]
lemma bil_mul (c : ℝ) : bil n (fun i j => c * A i j) x y = c * bil n A x y := by simp only [bil, mul_sum]; sc; ring
lemma bil_dl : bil n dl x y = dt n x y := sum_congr rfl fun i hi => by simp [dl, mem_range.1 hi]
lemma bil_diag (d : ℕ → ℝ) : bil n (fun i j => if i = j then d i else 0) x x = ∑ i ∈ range n, d i * x i ^ 2 := sum_congr rfl fun i hi => by simp [mem_range.1 hi]; ring
lemma bil_congr {x' y'} (h : ∀ i < n, ∀ j < n, A i j = B i j) (hx : ∀ i < n, x i = x' i) (hy : ∀ i < n, y i = y' i) : bil n A x y = bil n B x' y' := by
  unfold bil; sc; simp_all
lemma bil_cg (h : ∀ i < n, ∀ j < n, A i j = B i j) (x y) : bil n A x y = bil n B x y := bil_congr h (by simp) (by simp)
lemma bil_addl : bil n A (fun i => x i + y i) z = bil n A x z + bil n A y z := by simp [bil, add_mul, sum_add_distrib]
lemma bil_addr : bil n A z (fun i => x i + y i) = bil n A z x + bil n A z y := by simp [bil, mul_add, sum_add_distrib]
lemma bil_symm (h : ∀ i < n, ∀ j < n, A i j = A j i) (x y) : bil n A x y = bil n A y x := by
  rw [bil_cg h, bil, sum_comm, bil]; sc; ring
lemma dt_nonneg : 0 ≤ dt n x x := sum_nonneg fun _ _ => mul_self_nonneg _
lemma dt_comm (x y) : dt n x y = dt n y x := by simp [dt, mul_comm]
lemma psd_bil (h : psd n A) (x) : 0 ≤ bil n A x x := h x
lemma sc2 {α β γ M : Type*} [AddCommMonoid M] (s : Finset α) (t : Finset β) (u : Finset γ) (f : α → β → γ → M) :
    ∑ a ∈ s, ∑ b ∈ t, ∑ c ∈ u, f a b c = ∑ c ∈ u, ∑ a ∈ s, ∑ b ∈ t, f a b c := by
  rw [sum_comm (s := u)]; exact sum_congr rfl fun _ _ => sum_comm
lemma sc22 {α β γ δ M : Type*} [AddCommMonoid M] (s : Finset α) (t : Finset β) (u : Finset γ) (v : Finset δ) (f : α → β → γ → δ → M) :
    ∑ a ∈ s, ∑ b ∈ t, ∑ c ∈ u, ∑ d ∈ v, f a b c d = ∑ c ∈ u, ∑ d ∈ v, ∑ a ∈ s, ∑ b ∈ t, f a b c d := by
  rw [sc2]; exact sum_congr rfl fun _ _ => sc2 ..
/-- row vector times matrix -/
def vm (m : ℕ) (t : ℕ → ℝ) (C : ℕ → ℕ → ℝ) (a : ℕ) : ℝ := ∑ i ∈ range m, t i * C i a
lemma bil_vm (m s t C D) : bil n A (vm m s C) (vm m t D) = bil m (fun i k => bil n A (C i) (D k)) s t := by
  simp only [bil, vm, sum_mul_sum, sum_mul (s := range m)]
  --> ⊢ ∑ x ∈ range n, ∑ j ∈ range n, ∑ i ∈ range m, s i * C i x * A x j * ∑ i ∈ range m, t i * D i j = ∑ i ∈ range m, ∑ j ∈ range m, (s i * ∑ i_1 ∈ range n, ∑ j_1 ∈ range n, C i i_1 * A i_1 j_1 * D j j_1) * t j
  simp only [sum_mul, mul_sum]; rw [sc22]; sc; /-> x✝⁶ : x✝⁷ ∈ range m;  x✝⁴ : x✝⁵ ∈ range m;  x✝² : x✝³ ∈ range n;  x✝ : x✝¹ ∈ range n  ⊢ s x✝⁷ * C x✝⁷ x✝³ * A x✝³ x✝¹ * (t x✝⁵ * D x✝⁵ x✝¹) = s x✝⁷ * (C x✝⁷ x✝³ * A x✝³ x✝¹ * D x✝⁵ x✝¹) * t x✝⁵ -/ ring
lemma dt_vm (m s t C D) : dt n (vm m s C) (vm m t D) = bil m (fun i k => dt n (C i) (D k)) s t := by
  simp only [← bil_dl, bil_vm]
lemma dt_vml (m s C) : dt n (vm m s C) y = dt m s (fun i => dt n (C i) y) := by
  simp only [dt, vm, sum_mul, mul_sum]; rw [sum_comm]; sc; /-> x✝² : x✝³ ∈ range m;  x✝ : x✝¹ ∈ range n  ⊢ s x✝³ * C x✝³ x✝¹ * y x✝¹ = s x✝³ * (C x✝³ x✝¹ * y x✝¹) -/ ring
lemma bil_dt : bil n A x y = dt n (vm n x A) y := by simp only [bil, dt, vm, sum_mul]; /-> ⊢ ∑ i ∈ range n, ∑ j ∈ range n, x i * A i j * y j = ∑ i ∈ range n, ∑ i_1 ∈ range n, x i_1 * A i_1 i * y i -/ exact sum_comm
lemma bil_sum {ι} (s : Finset ι) (A : ι → ℕ → ℕ → ℝ) : bil n (fun i j => ∑ b ∈ s, A b i j) x y = ∑ b ∈ s, bil n (A b) x y := by
  simp only [bil, mul_sum, sum_mul]; exact sc2 ..
lemma sum_lt {M : Type*} [AddCommMonoid M] {m : ℕ} (h : m ≤ n) (f : ℕ → M) : ∑ i ∈ range n, (if i < m then f i else 0) = ∑ i ∈ range m, f i := by
  rw [← sum_filter]; congr 1; ext; simp; omega
lemma lz (a b : ℝ) [Decidable (a = 0)] : (if a = 0 then 0 else a * b) = a * b := by split_ifs <;> simp_all
lemma bucket {N nc : ℕ} {cl pos ln : ℕ → ℕ} {mem : ℕ → ℕ → ℕ} (h1 : ∀ a < N, cl a < nc ∧ pos a < ln (cl a) ∧ mem (cl a) (pos a) = a)
    (h2 : ∀ c < nc, ∀ t < ln c, mem c t < N ∧ cl (mem c t) = c ∧ pos (mem c t) = t) {c} (hc : c < nc) (f : ℕ → ℝ)
    (hf : ∀ a < N, cl a ≠ c → f a = 0) : ∑ t ∈ range (ln c), f (mem c t) = ∑ a ∈ range N, f a := by
  rw [← sum_filter_of_ne (s := range N) (p := fun a => cl a = c) (by simp; /-> ⊢ ∀ x < N, ¬f x = 0 → cl x = c -/ grind)]
  --> ⊢ ∑ t ∈ range (ln c), f (mem c t) = ∑ x ∈ range N with cl x = c, f x
  apply sum_nbij' (mem c) pos <;> simp <;> grind
lemma young {e : ℝ} (he : 0 < e) (a b : ℝ) : 2 * (a * b) ≤ e * (a * a) + 1 / e * (b * b) := by
  have : e * (a * a) + 1 / e * (b * b) - 2 * (a * b) = (e * a - b) ^ 2 / e := by field_simp; ring
  have h : 0 ≤ (e * a - b) ^ 2 / e := by positivity
  linarith
end
variable {E : Type} [NormedAddCommGroup E] [NormedSpace ℝ E] [MeasureSpace E] [BorelSpace E] [FiniteDimensional ℝ E] [(volume : Measure E).IsAddHaarMeasure]
def ip (f g : E → ℝ) : ℝ := ∫ x, f x * g x
def lc {E : Type} (n : ℕ) (c : ℕ → ℝ) (f : ℕ → E → ℝ) : E → ℝ := fun x => ∑ a ∈ range n, c a * f a x
variable {f g h u : E → ℝ} {e e' : ℕ → E → ℝ} {n : ℕ} {c d : ℕ → ℝ}
@[fun_prop] lemma rapid_lc (he : ∀ a, Rapid (e a)) : Rapid (lc n c e) := by unfold lc; /-> ⊢ Rapid fun x => ∑ a ∈ range n, c a * e a x -/ fun_prop
lemma ip_comm (f g : E → ℝ) : ip f g = ip g f := by simp [ip, mul_comm]
lemma ip_sq (f : E → ℝ) : ∫ x, f x ^ 2 = ip f f := by simp [ip, sq]
lemma ip_nonneg (f : E → ℝ) : 0 ≤ ip f f := integral_nonneg fun _ => mul_self_nonneg _
lemma ip_young {t : ℝ} (ht : 0 < t) (hf : Rapid f) (hg : Rapid g) : 2 * ip f g ≤ t * ip f f + 1 / t * ip g g := by
  have := integral_mono (μ := volume) (by fun_prop) (by fun_prop) fun x => young ht (f x) (g x)
  --> this : ∫ (x : E), 2 * (f x * g x) ≤ ∫ (x : E), t * (f x * f x) + 1 / t * (g x * g x)
  isplit at this; /-> this : 2 * ∫ (a : E), f a * g a ≤ (t * ∫ (a : E), f a * f a) + 1 / t * ∫ (a : E), g a * g a -/ exact this
structure Bi (B : (E → ℝ) → (E → ℝ) → ℝ) (D : (E → ℝ) → Prop := Rapid) : Prop where
  z : D fun _ => 0
  cl : ∀ (t : ℝ) f g, D f → D g → D fun x => t * f x + g x
  symm : ∀ f g, D f → D g → B f g = B g f
  lin : ∀ (t : ℝ) f g h, D f → D g → D h → B h (fun x => t * f x + g x) = t * B h f + B h g
namespace Bi
variable {B : (E → ℝ) → (E → ℝ) → ℝ} {D : (E → ℝ) → Prop} (b : Bi B D)
include b
lemma dadd (hf : D f) (hg : D g) : D fun x => f x + g x := by simpa using b.cl 1 f g hf hg
lemma dmul (t : ℝ) (hf : D f) : D fun x => t * f x := by simpa using b.cl t f _ hf b.z
lemma dsub (hf : D f) (hg : D g) : D fun x => f x - g x := by simpa [neg_add_eq_sub] using b.cl (-1) g f hg hf
lemma dsum {ι} (s : Finset ι) {e : ι → E → ℝ} (he : ∀ a, D (e a)) : D fun x => ∑ a ∈ s, e a x := by
  classical
  induction s using Finset.induction with
  --> ⊢ D fun x => ∑ a ∈ ∅, e a x
  | empty => simpa using b.z
  --> a : ι;  h : a ∉ s;  ih : D fun x => ∑ a ∈ s, e a x  ⊢ D fun x => ∑ a ∈ insert a s, e a x
  | insert a s h ih => simpa [sum_insert h] using b.dadd (he a) ih
lemma dlc (he : ∀ a, D (e a)) : D (lc n c e) := b.dsum _ fun a => b.dmul _ (he a)
lemma addr (hf : D f) (hg : D g) (hh : D h) : B h (fun x => f x + g x) = B h f + B h g := by simpa using b.lin 1 f g h hf hg hh
lemma zr (hh : D h) : B h (fun _ => 0) = 0 := by simpa using b.addr b.z b.z hh
lemma mulr (t : ℝ) (hf : D f) (hh : D h) : B h (fun x => t * f x) = t * B h f := by simpa [b.zr hh] using b.lin t f _ h hf b.z hh
lemma subr (hf : D f) (hg : D g) (hh : D h) : B h (fun x => f x - g x) = B h f - B h g := by simpa [neg_add_eq_sub] using b.lin (-1) g f h hg hf hh
lemma addl (hf : D f) (hg : D g) (hh : D h) : B (fun x => f x + g x) h = B f h + B g h := by rw [b.symm _ _ (b.dadd hf hg) hh, b.addr hf hg hh, b.symm h f hh hf, b.symm h g hh hg]
lemma subl (hf : D f) (hg : D g) (hh : D h) : B (fun x => f x - g x) h = B f h - B g h := by rw [b.symm _ _ (b.dsub hf hg) hh, b.subr hf hg hh, b.symm h f hh hf, b.symm h g hh hg]
lemma mull (t : ℝ) (hf : D f) (hh : D h) : B (fun x => t * f x) h = t * B f h := by rw [b.symm _ _ (b.dmul t hf) hh, b.mulr t hf hh, b.symm h f hh hf]
lemma sumr {ι} (s : Finset ι) {e : ι → E → ℝ} (he : ∀ a, D (e a)) (hh : D h) : B h (fun x => ∑ a ∈ s, e a x) = ∑ a ∈ s, B h (e a) := by
  classical
  induction s using Finset.induction with
  --> ⊢ (B h fun x => ∑ a ∈ ∅, e a x) = ∑ a ∈ ∅, B h (e a)
  | empty => simpa using b.zr hh
  --> hh : D h✝;  a : ι;  h : a ∉ s;  ih : (B h✝ fun x => ∑ a ∈ s, e a x) = ∑ a ∈ s, B h✝ (e a)
  --> ⊢ (B h✝ fun x => ∑ a ∈ insert a s, e a x) = ∑ a ∈ insert a s, B h✝ (e a)
  | insert a s h ih => simp only [sum_insert h]; /-> ⊢ (B h✝ fun x => e a x + ∑ a ∈ s, e a x) = B h✝ (e a) + ∑ a ∈ s, B h✝ (e a) -/ rw [b.addr (he a) (b.dsum s he) hh, ih]
lemma suml {ι} (s : Finset ι) {e : ι → E → ℝ} (he : ∀ a, D (e a)) (hh : D h) : B (fun x => ∑ a ∈ s, e a x) h = ∑ a ∈ s, B (e a) h := by
  rw [b.symm _ _ (b.dsum s he) hh, b.sumr s he hh]; sc; /-> x✝¹ : ι;  x✝ : x✝¹ ∈ s  ⊢ B h (e x✝¹) = B (e x✝¹) h -/ exact b.symm _ _ hh (he _)
lemma lcr (he : ∀ a, D (e a)) (hh : D h) : B h (lc n c e) = dt n c fun a => B h (e a) := by
  unfold lc dt; rw [b.sumr _ (fun a => b.dmul _ (he a)) hh]; sc; /-> x✝ : x✝¹ ∈ range n  ⊢ (B h fun x => c x✝¹ * e x✝¹ x) = c x✝¹ * (fun a => B h (e a)) x✝¹ -/ exact b.mulr _ (he _) hh
lemma lcl (he : ∀ a, D (e a)) (hh : D h) : B (lc n c e) h = dt n c fun a => B (e a) h := by
  unfold lc dt; rw [b.suml _ (fun a => b.dmul _ (he a)) hh]; sc; /-> x✝ : x✝¹ ∈ range n  ⊢ B (fun x => c x✝¹ * e x✝¹ x) h = c x✝¹ * (fun a => B (e a) h) x✝¹ -/ exact b.mull _ (he _) hh
lemma lclc (he : ∀ a, D (e a)) (he' : ∀ a, D (e' a)) : B (lc n c e) (lc n d e') = bil n (fun a b => B (e a) (e' b)) c d := by
  rw [b.lcl he (b.dlc he')]; simp only [b.lcr he' (he _), dt, bil, mul_sum]; sc; /-> x✝² : x✝³ ∈ range n;  x✝ : x✝¹ ∈ range n  ⊢ c x✝³ * (d x✝¹ * B (e x✝³) (e' x✝¹)) = c x✝³ * B (e x✝³) (e' x✝¹) * d x✝¹ -/ ring
lemma addsq (hf : D f) (hg : D g) : B (fun x => f x + g x) (fun x => f x + g x) = B f f + 2 * B g f + B g g := by
  rw [b.addl hf hg (b.dadd hf hg), b.addr hf hg hf, b.addr hf hg hg, b.symm f g hf hg]; /-> ⊢ B f f + B g f + (B g f + B g g) = B f f + 2 * B g f + B g g -/ ring
lemma subsq (hf : D f) (hg : D g) : B (fun x => f x - g x) (fun x => f x - g x) = B f f - 2 * B g f + B g g := by
  rw [b.subl hf hg (b.dsub hf hg), b.subr hf hg hf, b.subr hf hg hg, b.symm f g hf hg]; /-> ⊢ B f f - B g f - (B g f - B g g) = B f f - 2 * B g f + B g g -/ ring
lemma young (p : ∀ f, D f → 0 ≤ B f f) {t : ℝ} (ht : 0 < t) (hf : D f) (hg : D g) : 2 * B f g ≤ t * B f f + 1 / t * B g g := by
  have := p _ (b.dsub hg (b.dmul t hf))
  --> this : 0 ≤ B (fun x => g x - t * f x) fun x => g x - t * f x
  rw [b.subsq hg (b.dmul t hf), b.mull t hf hg, b.mull t hf (b.dmul t hf), b.mulr t hf hf] at this
  --> this : 0 ≤ B g g - 2 * (t * B f g) + t * (t * B f f)
  field_simp; /-> ⊢ 2 * B f g * t ≤ t ^ 2 * B f f + B g g -/ nlinarith
end Bi
lemma bip : Bi (ip (E := E)) := ⟨.zero, fun _ _ _ _ _ => by fun_prop, fun _ _ _ _ => ip_comm .., fun t f g h _ _ _ => by
  --> ⊢ (ip h fun x => t * f x + g x) = t * ip h f + ip h g
  simp only [ip, mul_add, mul_left_comm _ t]; /-> ⊢ ∫ (x : E), t * (h x * f x) + h x * g x = (t * ∫ (x : E), h x * f x) + ∫ (x : E), h x * g x -/ isplit⟩
structure Lin (O : (E → ℝ) → E → ℝ) : Prop where
  rap : ∀ f, Rapid f → Rapid (O f)
  lin : ∀ (t : ℝ) f g, Rapid f → Rapid g → O (fun x => t * f x + g x) = fun x => t * O f x + O g x
  sym : ∀ f g, Rapid f → Rapid g → ip f (O g) = ip g (O f)
variable {O : (E → ℝ) → E → ℝ}
lemma Lin.bi (h : Lin O) : Bi fun f g => ip f (O g) := ⟨bip.z, bip.cl, h.sym, fun t f g k a b c => by
  --> ⊢ ip k (O fun x => t * f x + g x) = t * ip k (O f) + ip k (O g)
  rw [h.lin t f g a b, bip.lin _ _ _ _ (h.rap _ a) (h.rap _ b) c]⟩
lemma Lin.zero (h : Lin O) : O (fun _ => 0) = fun _ => 0 := by simpa using h.lin (-1) _ _ .zero .zero
lemma Lin.lc (h : Lin O) (he : ∀ a, Rapid (e a)) : O (lc n c e) = lc n c fun a => O (e a) := by
  induction n with
  --> ⊢ O (Z.lc 0 c e) = Z.lc 0 c fun a => O (e a)
  | zero => exact h.zero
  | succ n ih =>
    --> ih : O (Z.lc n c e) = Z.lc n c fun a => O (e a)
    --> ⊢ O (Z.lc (n + 1) c e) = Z.lc (n + 1) c fun a => O (e a)
    have k (e : ℕ → E → ℝ) : Z.lc (n + 1) c e = fun x => c n * e n x + Z.lc n c e x := by funext x; /-> x : E  ⊢ Z.lc (n + 1) c e x = c n * e n x + Z.lc n c e x -/ simp [Z.lc, sum_range_succ, add_comm]
    rw [k, k, h.lin _ _ _ (he n) (rapid_lc he), ih]
lemma Lin.mul (hf : Slow f) : Lin fun (g : E → ℝ) x => f x * g x := ⟨fun _ _ => by fun_prop, fun _ _ _ _ _ => by funext x; ring, fun _ _ _ _ => by unfold ip; congr 1; funext x; /-> x : E  ⊢ x✝³ x * (fun x => f x * x✝² x) x = x✝² x * (fun x => f x * x✝³ x) x -/ ring⟩
structure ON (n : ℕ) (e : ℕ → E → ℝ) : Prop where
  rap : ∀ a, Rapid (e a)
  on : ∀ a < n, ∀ b < n, ip (e a) (e b) = dl a b
def co (e : ℕ → E → ℝ) (u : E → ℝ) (a : ℕ) : ℝ := ip (e a) u
def res (n : ℕ) (e : ℕ → E → ℝ) (u : E → ℝ) : E → ℝ := fun x => u x - lc n (co e u) e x
namespace ON
variable (o : ON n e)
include o
lemma mono {m} (h : m ≤ n) : ON m e := ⟨o.rap, fun a _ b _ => o.on a (by omega) b (by omega)⟩
lemma rres (hu : Rapid u) : Rapid (res n e u) := hu.sub (rapid_lc o.rap)
lemma lclc : ip (lc n c e) (lc n d e) = dt n c d := by rw [bip.lclc o.rap o.rap, bil_cg o.on, bil_dl]
lemma lcl (hu : Rapid u) : ip (lc n c e) u = dt n c (co e u) := bip.lcl o.rap hu
lemma colc {a} (ha : a < n) : ip (e a) (lc n c e) = c a := by
  rw [bip.lcr o.rap (o.rap a), dt, sum_congr rfl fun b hb => by rw [o.on a ha b (mem_range.1 hb)]]; /-> ⊢ ∑ b ∈ range n, c b * dl a b = c a -/ simp [dl, ha]
lemma cores (hu : Rapid u) {a} (ha : a < n) : ip (e a) (res n e u) = 0 := by
  unfold res; rw [bip.subr hu (rapid_lc o.rap) (o.rap a), o.colc ha]; /-> ⊢ ip (e a) u - co e u a = 0 -/ simp [co]
lemma resres (hf : Rapid f) (hg : Rapid g) : ip (res n e f) (res n e g) = ip f g - dt n (co e f) (co e g) := by
  have := o.rap; unfold res
  --> this : ∀ (a : ℕ), Rapid (e a)
  --> ⊢ (ip (fun x => f x - lc n (co e f) e x) fun x => g x - lc n (co e g) e x) = ip f g - dt n (co e f) (co e g)
  rw [bip.subl, bip.subr, bip.subr, o.lclc, o.lcl hg, ip_comm f (lc _ _ _), o.lcl hf, dt_comm]; /-> ⊢ ip f g - dt n (co e f) (co e g) - (dt n (co e f) (co e g) - dt n (co e f) (co e g)) = ip f g - dt n (co e f) (co e g) -/ ring
  --> ⊢ Rapid g
  all_goals fun_prop
/-- An operator, seen through the finite basis. -/
lemma op (l : Lin O) {H R : ℕ → ℕ → ℝ} (hH : ∀ a < n, ∀ b < n, ip (e a) (O (e b)) = H a b)
    (hR : ∀ a < n, ∀ b < n, R a b = ip (O (e a)) (O (e b)) - dt n (H a) (H b)) {t : ℝ} (ht : 0 < t) (c) (hu : Rapid u) :
    2 * |ip (lc n c e) (O u) - bil n H c (co e u)| ≤ t * (ip u u - dt n (co e u) (co e u)) + 1 / t * bil n R c c := by
  have r := o.rap
  --> r : ∀ (a : ℕ), Rapid (e a)
  have w : Rapid (lc n c e) := rapid_lc r
  have ow := l.rap _ w
  --> ow : Rapid (O (lc n c e))
  have k : ∀ a < n, co e (O (lc n c e)) a = vm n c H a := fun a ha => by
    --> a : ℕ;  ha : a < n  ⊢ co e (O (lc n c e)) a = vm n c H a
    rw [co, l.sym _ _ (r a) w, l.bi.lcl r (r a)]; unfold dt vm; sc; /-> x✝ : x✝¹ ∈ range n  ⊢ c x✝¹ * (fun a_1 => ip (e a_1) (O (e a))) x✝¹ = c x✝¹ * H x✝¹ a -/ simp_all
  have k1 : dt n (co e u) (co e (O (lc n c e))) = bil n H c (co e u) := by rw [bil_dt, dt_comm]; unfold dt; sc; /-> x✝ : x✝¹ ∈ range n  ⊢ co e (O (lc n c e)) x✝¹ * co e u x✝¹ = vm n c H x✝¹ * co e u x✝¹ -/ simp_all
  have k2 : dt n (co e (O (lc n c e))) (co e (O (lc n c e))) = bil n (fun a b => dt n (H a) (H b)) c c := by rw [← dt_vm]; unfold dt; sc; /-> x✝ : x✝¹ ∈ range n  ⊢ co e (O (lc n c e)) x✝¹ * co e (O (lc n c e)) x✝¹ = vm n c H x✝¹ * vm n c H x✝¹ -/ simp_all
  have k3 := o.resres ow ow
  --> k3 : ip (res n e (O (lc n c e))) (res n e (O (lc n c e))) = ip (O (lc n c e)) (O (lc n c e)) - dt n (co e (O (lc n c e))) (co e (O (lc n c e)))
  rw [k2] at k3; conv_rhs at k3 => rw [l.lc r, bip.lclc (fun a => l.rap _ (r a)) (fun a => l.rap _ (r a)), ← bil_sub, ← bil_cg hR]
  --> k3 : ip (res n e (O (lc n c e))) (res n e (O (lc n c e))) = bil n R c c
  rw [l.sym _ _ w hu, ← k1, ← k3, ← o.resres hu ow, ← o.resres hu hu]
  --> ⊢ 2 * |ip (res n e u) (res n e (O (lc n c e)))| ≤ t * ip (res n e u) (res n e u) + 1 / t * ip (res n e (O (lc n c e))) (res n e (O (lc n c e)))
  have a := ip_young ht (o.rres hu) (o.rres ow)
  --> a : 2 * ip (res n e u) (res n e (O (lc n c e))) ≤ t * ip (res n e u) (res n e u) + 1 / t * ip (res n e (O (lc n c e))) (res n e (O (lc n c e)))
  have b := ip_young ht (o.rres hu).neg (o.rres ow)
  --> b : 2 * ip (fun x => -res n e u x) (res n e (O (lc n c e))) ≤ (t * ip (fun x => -res n e u x) fun x => -res n e u x) + 1 / t * ip (res n e (O (lc n c e))) (res n e (O (lc n c e)))
  simp only [ip, neg_mul, mul_neg, neg_neg, integral_neg] at a b ⊢
  --> a : 2 * ∫ (x : E), res n e u x * res n e (O (lc n c e)) x ≤ (t * ∫ (x : E), res n e u x * res n e u x) + 1 / t * ∫ (x : E), res n e (O (lc n c e)) x * res n e (O (lc n c e)) x
  --> b : -(2 * ∫ (a : E), res n e u a * res n e (O (lc n c e)) a) ≤ (t * ∫ (x : E), res n e u x * res n e u x) + 1 / t * ∫ (x : E), res n e (O (lc n c e)) x * res n e (O (lc n c e)) x
  --> ⊢ 2 * |∫ (x : E), res n e u x * res n e (O (lc n c e)) x| ≤ (t * ∫ (x : E), res n e u x * res n e u x) + 1 / t * ∫ (x : E), res n e (O (lc n c e)) x * res n e (O (lc n c e)) x
  rcases abs_choice (∫ x, res n e u x * res n e (O (lc n c e)) x) with h | h <;> rw [h] <;> linarith
end ON
end Z
end
end

-- Module Heat
section
noncomputable section
namespace Z
open QM Finset Real Function
def ga (v : Space) : ℝ := exp (-1 * ‖v‖ ^ 2) / √π ^ 3
@[fun_prop] lemma rapid_ga : Rapid ga := by unfold ga; /-> ⊢ Rapid fun v => rexp (-1 * ‖v‖ ^ 2) / √π ^ 3 -/ fun_prop (disch := positivity)
lemma ga_pos (v) : 0 < ga v := by unfold ga; /-> ⊢ 0 < rexp (-1 * ‖v‖ ^ 2) / √π ^ 3 -/ positivity
lemma int_gauss {a : ℝ} (ha : 0 < a) : ∫ v : Space, exp (-a * ‖v‖ ^ 2) = √(π / a) ^ 3 := by
  rw [GaussianFourier.integral_rexp_neg_mul_sq_norm ha, rpow_div_two_eq_sqrt _ (by positivity)]; simp
lemma int_ga : ∫ v, ga v = 1 := by simp only [ga, integral_div, int_gauss one_pos, div_one]; /-> ⊢ √π ^ 3 / √π ^ 3 = 1 -/ exact div_self (by positivity)
def heat (t : ℝ) (f : Space → ℝ) (x : Space) : ℝ := ∫ v, ga v * f (x + (2 * √t) • v)
section
variable {E F : Type} [NormedAddCommGroup E] [NormedSpace ℝ E] [MeasureSpace E] [BorelSpace E] [FiniteDimensional ℝ E] [(volume : Measure E).IsAddHaarMeasure]
  [NormedAddCommGroup F] [NormedSpace ℝ F] [MeasureSpace F] [BorelSpace F] [FiniteDimensional ℝ F] [(volume : Measure F).IsAddHaarMeasure]
lemma rcg {f g : E → ℝ} (h : Rapid f) (e : g = f) : Rapid g := e ▸ h
lemma rbound {f : E → ℝ} (h : Rapid f) : ∃ C, ∀ x, |f x| ≤ C := by simpa using h.decay 0
lemma rapid_int {H : F × E → ℝ} (h : Rapid H) : Rapid fun x => ∫ y, H (x, y) := by
  refine ⟨h.1.stronglyMeasurable.integral_prod_right'.measurable, fun n => ?_⟩
  --> n : ℕ  ⊢ ∃ C, ∀ (x : F), (1 + ‖x‖) ^ n * |∫ (y : E), H (x, y)| ≤ C
  obtain ⟨m, hm⟩ := Weight.const (E := E) 1
  --> m : ℕ;  hm : Integrable (fun x => (fun x => 1) x / (1 + ‖x‖) ^ m) volume
  obtain ⟨C, hC⟩ := h.decay (n + m)
  --> C : ℝ;  hC : ∀ (x : F × E), (1 + ‖x‖) ^ (n + m) * |H x| ≤ C
  refine ⟨∫ y : E, C * (1 / (1 + ‖y‖) ^ m), fun x => ?_⟩
  --> x : F  ⊢ (1 + ‖x‖) ^ n * |∫ (y : E), H (x, y)| ≤ ∫ (y : E), C * (1 / (1 + ‖y‖) ^ m)
  rw [← abs_of_nonneg (a := (1 + ‖x‖) ^ n) (by positivity), ← abs_mul, ← integral_const_mul]
  --> ⊢ |∫ (a : E), (1 + ‖x‖) ^ n * H (x, a)| ≤ ∫ (y : E), C * (1 / (1 + ‖y‖) ^ m)
  refine norm_integral_le_of_norm_le (G := ℝ) (hm.const_mul _) (.of_forall fun y => ?_)
  --> y : E  ⊢ ‖(1 + ‖x‖) ^ n * H (x, y)‖ ≤ C * (1 / (1 + ‖y‖) ^ m)
  rw [mul_one_div, le_div_iff₀ (by positivity), norm_mul, norm_of_nonneg (by positivity), mul_right_comm]
  --> ⊢ (1 + ‖x‖) ^ n * (1 + ‖y‖) ^ m * ‖H (x, y)‖ ≤ C
  refine le_trans ?_ (hC (x, y)); rw [pow_add, norm_eq_abs]; /-> ⊢ (1 + ‖x‖) ^ n * (1 + ‖y‖) ^ m * |H (x, y)| ≤ (1 + ‖(x, y)‖) ^ n * (1 + ‖(x, y)‖) ^ m * |H (x, y)| -/ gcongr <;> simp
lemma proper_clm {E F : Type} [NormedAddCommGroup E] [NormedSpace ℝ E] [NormedAddCommGroup F] [NormedSpace ℝ F] {A : E → F} (L : F →L[ℝ] E) (hA : Tempered A) (c : E) (h : ∀ x, L (A x) + c = x) : Proper A :=
  Proper.of_leftInverse (B := fun y => L y + c) hA (L.lipschitz.add (.const c)) h
lemma rapid_shear {f : F → ℝ} (hf : Rapid f) (L : Space →L[ℝ] F) : Rapid fun p : F × Space => ga p.2 * f (p.1 + L p.2) := by
  have := Tempered.clm L
  --> this : Tempered ⇑L
  simpa [mul_comm] using (hf.tensor rapid_ga).comp (proper_clm (A := fun p : F × Space => (p.1 + L p.2, p.2)) ((.fst ℝ F Space - L ∘L .snd ℝ F Space : _ →L[ℝ] F).prod (.snd ℝ F Space)) (.prodMk (.add (.fst .id) (this.comp (.snd .id))) (.snd .id)) 0 (by simp))
lemma tput (s : Slice E F) : Tempered fun p : F × E => s.put p.1 p.2 :=
  .add (.fst .id) ((Tempered.clm s.embed).comp (.sub (.snd .id) ((Tempered.clm s.get).comp (.fst .id))))
lemma rapid_put (s : Slice E F) {ψ : F → ℝ} (h : Rapid ψ) (x) : Rapid fun y => ψ (s.put x y) :=
  h.comp (proper_clm s.get ((tput s).comp (.prodMk (.const x) .id)) 0 (by simp))
def shop (s : Slice E F) (f g : E → ℝ) (ψ : F → ℝ) (x : F) : ℝ := f (s.get x) * ip g fun y => ψ (s.put x y)
@[fun_prop] lemma rapid_shop (s : Slice E F) {f g : E → ℝ} {ψ : F → ℝ} (hf : Rapid f) (hg : Rapid g) (h : Rapid ψ) : Rapid (shop s f g ψ) := by
  have := rapid_int (((h.tensor hf).comp (proper_clm (A := fun p : F × E => (s.put p.1 p.2, s.get p.1))
    ((.fst ℝ F E + s.embed ∘L (.snd ℝ F E - s.get ∘L .fst ℝ F E) : _ →L[ℝ] F).prod (s.get ∘L .fst ℝ F E))
    (.prodMk (tput s) ((Tempered.clm s.get).comp (.fst .id))) 0 (by intro x; simp; simp [Slice.put]; abel))).mul_slow (hg.slow.comp (.snd .id)))
  --> this : Rapid fun x => ∫ (y : E), ψ (s.put (x, y).1 (x, y).2, s.get (x, y).1).1 * f (s.put (x, y).1 (x, y).2, s.get (x, y).1).2 * g (x, y).2
  convert this using 1; funext x; simp only [shop, ip, ← integral_const_mul]; congr 1; funext y; /-> x : F;  y : E  ⊢ f (s.get x) * (g y * ψ (s.put x y)) = ψ (s.put x y) * f (s.get x) * g y -/ ring
lemma rint {H : F × E → ℝ} (h : Rapid H) : Integrable H (volume.prod volume) := by
  have : (volume : Measure (F × E)).IsAddHaarMeasure := Measure.prod.instIsAddHaarMeasure _ _
  exact h.integrable
lemma swap_bdd {f : F → ℝ} {g : E → ℝ} (hf : Rapid f) (hg : Rapid g) {H : F × E → ℝ} (hH : Slow H) :
    ∫ x, f x * ∫ y, g y * H (x, y) = ∫ y, g y * ∫ x, f x * H (x, y) := by
  simp only [← integral_const_mul]
  --> ⊢ ∫ (x : F) (a : E), f x * (g a * H (x, a)) = ∫ (y : E) (a : F), g y * (f a * H (a, y))
  rw [integral_integral_swap]
  --> ⊢ ∫ (y : E) (x : F), f x * (g y * H (x, y)) = ∫ (y : E) (a : F), g y * (f a * H (a, y))
  · simp only [mul_left_comm]
  --> ⊢ Integrable (uncurry fun x a => f x * (g a * H (x, a))) (volume.prod volume)
  · simpa [uncurry_def, mul_assoc] using rint ((hf.tensor hg).mul_slow hH)
end
variable {f g : Space → ℝ} {t : ℝ}
@[fun_prop] lemma rapid_heat (hf : Rapid f) : Rapid (heat t f) := rapid_int (rapid_shear hf ((2 * √t) • ContinuousLinearMap.id ℝ Space))
lemma ip_heat (hf : Rapid f) (hg : Rapid g) : ip f (heat t g) = ∫ v, ga v * ∫ x, f x * g (x + (2 * √t) • v) :=
  swap_bdd hf rapid_ga (H := fun p => g (p.1 + (2 * √t) • p.2)) (hg.slow.comp (by fun_prop))
lemma heat_le (hf : Rapid f) (hg : Rapid g) {e : ℝ} (he : 0 < e) : |ip f (heat t g)| ≤ (e * ip f f + 1 / e * ip g g) / 2 := by
  rw [ip_heat hf hg]
  --> ⊢ |∫ (v : Space), ga v * ∫ (x : Space), f x * g (x + (2 * √t) • v)| ≤ (e * ip f f + 1 / e * ip g g) / 2
  refine (norm_integral_le_of_norm_le (G := ℝ) (rapid_ga.integrable.mul_const ((e * ip f f + 1 / e * ip g g) / 2)) (.of_forall fun v => ?_)).trans (by simp [integral_mul_const, int_ga])
  --> v : Space
  --> ⊢ ‖ga v * ∫ (x : Space), f x * g (x + (2 * √t) • v)‖ ≤ ga v * ((e * ip f f + 1 / e * ip g g) / 2)
  rw [norm_mul, norm_of_nonneg (ga_pos v).le]; gcongr; /-> ⊢ 0 ≤ ga v -/ exact (ga_pos v).le
  --> ⊢ ‖∫ (x : Space), f x * g (x + (2 * √t) • v)‖ ≤ (e * ip f f + 1 / e * ip g g) / 2
  have r : Rapid fun x => g (x + (2 * √t) • v) := hg.comp (by fun_prop)
  have a := ip_young he hf r
  --> a : (2 * ip f fun x => g (x + (2 * √t) • v)) ≤ e * ip f f + 1 / e * ip (fun x => g (x + (2 * √t) • v)) fun x => g (x + (2 * √t) • v)
  have b := ip_young he hf.neg r
  --> b : (2 * ip (fun x => -f x) fun x => g (x + (2 * √t) • v)) ≤ (e * ip (fun x => -f x) fun x => -f x) + 1 / e * ip (fun x => g (x + (2 * √t) • v)) fun x => g (x + (2 * √t) • v)
  simp only [ip, neg_mul, mul_neg, neg_neg, integral_neg, integral_add_right_eq_self (fun x => g x * g x)] at a b ⊢
  --> a : 2 * ∫ (x : Space), f x * g (x + (2 * √t) • v) ≤ (e * ∫ (x : Space), f x * f x) + 1 / e * ∫ (x : Space), g x * g x ∂volume
  --> b : -(2 * ∫ (a : Space), f a * g (a + (2 * √t) • v)) ≤ (e * ∫ (x : Space), f x * f x) + 1 / e * ∫ (x : Space), g x * g x ∂volume
  --> ⊢ … ≤ ((e * ∫ (x : Space), f x * f x) + 1 / e * ∫ (x : Space), g x * g x) / 2
  rw [norm_eq_abs, abs_le]; /-> ⊢ -(… / 2) ≤ ∫ (x : Space), f x * g (x + (2 * √t) • v) ∧ ∫ (x : Space), f x * g (x + (2 * √t) • v) ≤ ((e * ∫ (x : Space), f x * f x) + 1 / e * ∫ (x : Space), g x * g x) / 2 -/ constructor <;> linarith
lemma heat_le1 (hf : Rapid f) : |ip f (heat t f)| ≤ ip f f := by simpa using heat_le hf hf one_pos
lemma heat_sym (hf : Rapid f) (hg : Rapid g) : ip f (heat t g) = ip g (heat t f) := by
  rw [ip_heat hf hg, ip_heat hg hf, ← integral_neg_eq_self]; congr 1; funext v
  --> v : Space
  --> ⊢ ga (-v) * ∫ (x : Space), f x * g (x + (2 * √t) • -v) = ga v * ∫ (x : Space), g x * f (x + (2 * √t) • v)
  rw [← integral_add_right_eq_self _ ((2 * √t) • v)]; /-> ⊢ ga (-v) * ∫ (x : Space), f (x + (2 * √t) • v) * g (x + (2 * √t) • v + (2 * √t) • -v) ∂volume = … -/ simp [ga, mul_comm]
abbrev Op := (Space → ℝ) → Space → ℝ
def app {N : ℕ} (i : Fin N) (O : Op) (ψ : Config N → ℝ) (x : Config N) : ℝ := O (fun y => ψ (update x i y)) (x i)
lemma rapid_up {N : ℕ} {ψ : Config N → ℝ} (h : Rapid ψ) (x i) : Rapid fun y => ψ (update x i y) := h.comp (.update x i)
structure Good (O : Op) : Prop where
  rap : ∀ f, Rapid f → Rapid (O f)
  rapN : ∀ N (i : Fin N) ψ, Rapid ψ → Rapid (app i O ψ)
  lin : ∀ (t : ℝ) f g, Rapid f → Rapid g → O (fun x => t * f x + g x) = fun x => t * O f x + O g x
  com : ∀ (g : Space → ℝ) (H : Space × Space → ℝ), Rapid g → Rapid H → ∀ x, Integrable (fun y => g y * O (fun x => H (x, y)) x) ∧ O (fun x => ∫ y, g y * H (x, y)) x = ∫ y, g y * O (fun x => H (x, y)) x
lemma int_bdd (hf : Rapid f) (hg : Rapid g) {H : Space × Space → ℝ} (hH : Slow H) : Integrable fun y => g y * ∫ x, f x * H (x, y) := by
  simpa [← integral_const_mul, mul_assoc, mul_left_comm] using (rint ((hf.tensor hg).mul_slow hH)).integral_prod_right
lemma good_heat (t) : Good (heat t) where
  rap _ := rapid_heat
  rapN N i ψ h := by
    --> ⊢ Rapid (app i (heat t) ψ)
    refine rcg (rapid_int (rapid_shear h ((2 * √t) • (Slice.one i).embed))) ?_
    --> ⊢ app i (heat t) ψ = fun x => ∫ (y : Space), ga (x, y).2 * ψ ((x, y).1 + ((2 * √t) • (Slice.one i).embed) (x, y).2)
    funext x; simp only [app, heat, ← Slice.one_put]; /-> x : Config N  ⊢ ∫ (v : Space), ga v * ψ ((Slice.one i).put x (x i + (2 * √t) • v)) = ∫ (y : Space), ga y * ψ (x + ((2 * √t) • (Slice.one i).embed) y) -/ simp [Slice.put]
  lin s f g hf hg := by
    --> ⊢ (heat t fun x => s * f x + g x) = fun x => s * heat t f x + heat t g x
    funext x
    --> x : Space  ⊢ heat t (fun x => s * f x + g x) x = s * heat t f x + heat t g x
    have k {f : Space → ℝ} (hf : Rapid f) : Integrable fun v => ga v * f (x + (2 * √t) • v) := (rapid_ga.mul_slow (hf.slow.comp (by fun_prop))).integrable
    simp only [heat, mul_add, mul_left_comm _ s]; /-> ⊢ ∫ (v : Space), s * (ga v * f (x + (2 * √t) • v)) + ga v * g (x + (2 * √t) • v) = (s * ∫ (v : Space), ga v * f (x + (2 * √t) • v)) + ∫ (v : Space), ga v * g (x + (2 * √t) • v) -/ rw [integral_add ((k hf).const_mul _) (k hg), integral_const_mul]
  com g H hg hH x :=
    have s : Slow fun p : Space × Space => H (x + (2 * √t) • p.1, p.2) := hH.slow.comp (by fun_prop)
    ⟨int_bdd rapid_ga hg s, swap_bdd rapid_ga hg s⟩
lemma good_rank (hf : Rapid f) (hg : Rapid g) : Good fun u x => ip g u * f x where
  rap _ _ := by fun_prop
  rapN N i ψ h := by refine rcg (rapid_shop (.one i) hf hg h) ?_; funext x; /-> x : Config N  ⊢ app i (fun u x => ip g u * f x) ψ x = shop (Slice.one i) f g ψ x -/ simp [app, shop, mul_comm]
  lin s a b ha hb := by funext x; rw [bip.lin _ _ _ _ ha hb hg]; /-> x : Space  ⊢ (s * ip g a + ip g b) * f x = s * (ip g a * f x) + ip g b * f x -/ ring
  com k H hk hH x := by
    --> ⊢ Integrable (fun y => k y * ((ip g fun x => H (x, y)) * f x)) volume ∧ (ip g fun x => ∫ (y : Space), k y * H (x, y)) * f x = ∫ (y : Space), k y * ((ip g fun x => H (x, y)) * f x)
    simp only [← mul_assoc, integral_mul_const, ip]
    --> ⊢ Integrable (fun y => (k y * ∫ (x : Space), g x * H (x, y)) * f x) volume ∧ (∫ (x : Space), g x * ∫ (y : Space), k y * H (x, y)) * f x = (∫ (a : Space), k a * ∫ (x : Space), g x * H (x, a)) * f x
    exact ⟨(int_bdd hg hk hH.slow).mul_const _, by rw [swap_bdd hg hk hH.slow]⟩
lemma good_id : Good fun u x => u x := ⟨fun _ h => h, fun N i ψ h => by unfold app; simpa, fun _ _ _ _ _ => rfl, fun g H hg hH x => ⟨(hg.mul_slow (hH.slow.comp (by fun_prop))).integrable, rfl⟩⟩
variable {O P : Op}
lemma Good.add (a : Good O) (b : Good P) : Good fun u x => O u x + P u x where
  rap f h := (a.rap f h).add (b.rap f h)
  rapN N i f h := (a.rapN N i f h).add (b.rapN N i f h)
  lin s f g hf hg := by rw [a.lin s f g hf hg, b.lin s f g hf hg]; funext x; /-> x : Space  ⊢ (fun x => s * O f x + O g x) x + (fun x => s * P f x + P g x) x = s * (O f x + P f x) + (O g x + P g x) -/ ring
  com g H hg hH x := by
    --> ⊢ Integrable (fun y => g y * (O (fun x => H (x, y)) x + P (fun x => H (x, y)) x)) volume ∧ O (fun x => ∫ (y : Space), g y * H (x, y)) x + P (fun x => ∫ (y : Space), g y * H (x, y)) x = ∫ (y : Space), g y * (O (fun x => H (x, y)) x + P (fun x => H (x, y)) x)
    have p := a.com g H hg hH x; have q := b.com g H hg hH x
    --> p : Integrable (fun y => g y * O (fun x => H (x, y)) x) volume ∧ O (fun x => ∫ (y : Space), g y * H (x, y)) x = ∫ (y : Space), g y * O (fun x => H (x, y)) x
    --> q : Integrable (fun y => g y * P (fun x => H (x, y)) x) volume ∧ P (fun x => ∫ (y : Space), g y * H (x, y)) x = ∫ (y : Space), g y * P (fun x => H (x, y)) x
    simp only [mul_add]; /-> ⊢ Integrable (fun y => g y * O (fun x => H (x, y)) x + g y * P (fun x => H (x, y)) x) volume ∧ … = ∫ (y : Space), g y * O (fun x => H (x, y)) x + g y * P (fun x => H (x, y)) x -/ exact ⟨p.1.add q.1, by rw [integral_add p.1 q.1, p.2, q.2]⟩
lemma Good.mul (a : Good O) (c : ℝ) : Good fun u x => c * O u x where
  rap f h := (a.rap f h).const_mul c
  rapN N i f h := (a.rapN N i f h).const_mul c
  lin s f g hf hg := by rw [a.lin s f g hf hg]; funext x; /-> x : Space  ⊢ c * (fun x => s * O f x + O g x) x = s * (c * O f x) + c * O g x -/ ring
  com g H hg hH x := by
    --> ⊢ Integrable (fun y => g y * (c * O (fun x => H (x, y)) x)) volume ∧ c * O (fun x => ∫ (y : Space), g y * H (x, y)) x = ∫ (y : Space), g y * (c * O (fun x => H (x, y)) x)
    have p := a.com g H hg hH x
    --> p : Integrable (fun y => g y * O (fun x => H (x, y)) x) volume ∧ O (fun x => ∫ (y : Space), g y * H (x, y)) x = ∫ (y : Space), g y * O (fun x => H (x, y)) x
    simp only [mul_left_comm _ c]; /-> ⊢ Integrable (fun y => c * (g y * O (fun x => H (x, y)) x)) volume ∧ … = ∫ (y : Space), c * (g y * O (fun x => H (x, y)) x) -/ exact ⟨p.1.const_mul _, by rw [integral_const_mul, p.2]⟩
lemma Good.sum (n : ℕ) {O : ℕ → Op} (a : ∀ i, Good (O i)) : Good fun u x => ∑ i ∈ range n, O i u x := by
  induction n with
  --> ⊢ Good fun u x => ∑ i ∈ range 0, O i u x
  | zero => simpa using good_id.mul 0
  --> ih : Good fun u x => ∑ i ∈ range n, O i u x  ⊢ Good fun u x => ∑ i ∈ range (n + 1), O i u x
  | succ n ih => simpa [sum_range_succ] using ih.add (a n)

/-- Finite linear combinations of evaluations at points of `S`. -/
inductive Comb {α : Type} (S : α → Prop) : ((α → ℝ) → ℝ) → Prop
  | pt {a} : S a → Comb S fun f => f a
  | zero : Comb S fun _ => 0
  | add {K L} : Comb S K → Comb S L → Comb S fun f => K f + L f
  | mul {K} (c : ℝ) : Comb S K → Comb S fun f => c * K f
namespace Comb
variable {α β : Type} {S : α → Prop} {T : β → Prop} {K : (α → ℝ) → ℝ} {L : (β → ℝ) → ℝ}
lemma sum (n : ℕ) {K : ℕ → (α → ℝ) → ℝ} (h : ∀ i < n, Comb S (K i)) : Comb S fun f => ∑ i ∈ range n, K i f := by
  induction n with
  --> h : ∀ i < 0, Comb S (K i)  ⊢ Comb S fun f => ∑ i ∈ range 0, K i f
  | zero => exact zero
  --> ih : (∀ i < n, Comb S (K i)) → Comb S fun f => ∑ i ∈ range n, K i f;  h : ∀ i < n + 1, Comb S (K i)
  --> ⊢ Comb S fun f => ∑ i ∈ range (n + 1), K i f
  | succ n ih => simpa [sum_range_succ] using (ih fun i _ => h i (by omega)).add (h n (by omega))
variable (h : Comb S K)
include h
lemma bind {L : α → (β → ℝ) → ℝ} (k : ∀ a, S a → Comb T (L a)) : Comb T fun f => K fun a => L a f := by
  induction h with
  --> a✝ : α;  s : S a✝  ⊢ Comb T fun f => (fun f => f a✝) fun a => L a f
  | pt s => exact k _ s
  --> ⊢ Comb T fun f => (fun x => 0) fun a => L a f
  | zero => exact zero
  --> a✝¹ : Comb S K✝;  a✝ : Comb S L✝;  a : Comb T fun f => K✝ fun a => L a f
  --> b : Comb T fun f => L✝ fun a => L a f  ⊢ Comb T fun f => (fun f => K✝ f + L✝ f) fun a => L a f
  | add _ _ a b => exact a.add b
  --> c : ℝ;  a✝ : Comb S K✝;  a : Comb T fun f => K✝ fun a => L a f
  --> ⊢ Comb T fun f => (fun f => c * K✝ f) fun a => L a f
  | mul c _ a => exact a.mul c
lemma mono {T : α → Prop} (k : ∀ a, S a → T a) : Comb T K := h.bind fun a s => pt (k a s)
lemma cg {f g : α → ℝ} (k : ∀ a, S a → f a = g a) : K f = K g := by induction h <;> simp_all
lemma ml (c : ℝ) (f : α → ℝ) : K (fun a => c * f a) = c * K f := by induction h <;> simp_all <;> ring
lemma mr (c : ℝ) (f : α → ℝ) : K (fun a => f a * c) = K f * c := by simpa only [mul_comm] using h.ml c f
lemma ad (f g : α → ℝ) : K (fun a => f a + g a) = K f + K g := by induction h <;> simp_all <;> ring
lemma z : K (fun _ => 0) = 0 := by induction h <;> simp_all
lemma sm {ι} (s : Finset ι) (f : ι → α → ℝ) : K (fun a => ∑ i ∈ s, f i a) = ∑ i ∈ s, K (f i) := by induction h <;> simp_all [sum_add_distrib, mul_sum]
lemma swap (l : Comb T L) (f : α → β → ℝ) : K (fun a => L fun b => f a b) = L fun b => K fun a => f a b := by
  induction h <;> simp_all [l.z, l.ad, l.ml]
lemma closed {X : Type} (P : (X → ℝ) → Prop) (z : P fun _ => 0) (cl : ∀ (t : ℝ) f g, P f → P g → P fun x => t * f x + g x) {F : α → X → ℝ} (k : ∀ a, S a → P (F a)) : P fun x => K fun a => F a x := by
  induction h with
  --> a✝ : α;  s : S a✝  ⊢ P fun x => (fun f => f a✝) fun a => F a x
  | pt s => exact k _ s
  --> ⊢ P fun x => (fun x => 0) fun a => F a x
  | zero => exact z
  --> a✝¹ : Comb S K✝;  a✝ : Comb S L✝;  a : P fun x => K✝ fun a => F a x;  b : P fun x => L✝ fun a => F a x
  --> ⊢ P fun x => (fun f => K✝ f + L✝ f) fun a => F a x
  | add _ _ a b => simpa using cl 1 _ _ a b
  --> c : ℝ;  a✝ : Comb S K✝;  a : P fun x => K✝ fun a => F a x
  --> ⊢ P fun x => (fun f => c * K✝ f) fun a => F a x
  | mul c _ a => simpa using cl c _ _ a z
lemma int {X : Type} [MeasureSpace X] {F : α → X → ℝ} (k : ∀ a, S a → Integrable (F a)) : Integrable fun x => K fun a => F a x :=
  h.closed (Integrable · volume) (by simp) (fun t _ _ a b => (a.const_mul t).add b) k
lemma integral {X : Type} [MeasureSpace X] {F : α → X → ℝ} (k : ∀ a, S a → Integrable (F a)) : ∫ x, K (fun a => F a x) = K fun a => ∫ x, F a x := by
  induction h with
  --> a✝ : α;  s : S a✝
  --> ⊢ (∫ (x : X), (fun f => f a✝) fun a => F a x) = (fun f => f a✝) fun a => ∫ (x : X), F a x
  | pt s => rfl
  --> ⊢ (∫ (x : X), (fun x => 0) fun a => F a x) = (fun x => 0) fun a => ∫ (x : X), F a x
  | zero => simp
  --> p : Comb S K✝;  q : Comb S L✝;  a : (∫ (x : X), K✝ fun a => F a x) = K✝ fun a => ∫ (x : X), F a x
  --> b : (∫ (x : X), L✝ fun a => F a x) = L✝ fun a => ∫ (x : X), F a x
  --> ⊢ (∫ (x : X), (fun f => K✝ f + L✝ f) fun a => F a x) = (fun f => K✝ f + L✝ f) fun a => ∫ (x : X), F a x
  | add p q a b => beta_reduce; /-> ⊢ (∫ (x : X), (K✝ fun a => F a x) + L✝ fun a => F a x) = (K✝ fun a => ∫ (x : X), F a x) + L✝ fun a => ∫ (x : X), F a x -/ rw [integral_add (p.int k) (q.int k), a, b]
  --> c : ℝ;  a✝ : Comb S K✝;  a : (∫ (x : X), K✝ fun a => F a x) = K✝ fun a => ∫ (x : X), F a x
  --> ⊢ (∫ (x : X), (fun f => c * K✝ f) fun a => F a x) = (fun f => c * K✝ f) fun a => ∫ (x : X), F a x
  | mul c _ a => beta_reduce; /-> ⊢ (∫ (x : X), c * K✝ fun a => F a x) = c * K✝ fun a => ∫ (x : X), F a x -/ rw [integral_const_mul, a]
section
variable {E : Type} [NormedAddCommGroup E] [NormedSpace ℝ E] [MeasureSpace E] [BorelSpace E] [FiniteDimensional ℝ E] [(volume : Measure E).IsAddHaarMeasure] {F : α → E → ℝ}
lemma rapid (k : ∀ a, S a → Rapid (F a)) : Rapid fun x => K fun a => F a x := h.closed _ bip.z bip.cl k
lemma slow (k : ∀ a, S a → Slow (F a)) : Slow fun x => K fun a => F a x := h.closed _ (.const 0) (fun t _ _ a b => (a.const_mul t).add b) k
lemma bir {B D} (b : Bi (E := E) B D) (k : ∀ a, S a → D (F a)) {u} (hu : D u) : B u (fun x => K fun a => F a x) = K fun a => B u (F a) := by
  induction h with
  --> a✝ : α;  s : S a✝
  --> ⊢ (B u fun x => (fun f => f a✝) fun a => F a x) = (fun f => f a✝) fun a => B u (F a)
  | pt s => rfl
  --> ⊢ (B u fun x => (fun x => 0) fun a => F a x) = (fun x => 0) fun a => B u (F a)
  | zero => exact b.zr hu
  --> p : Comb S K✝;  q : Comb S L✝;  x : (B u fun x => K✝ fun a => F a x) = K✝ fun a => B u (F a)
  --> y : (B u fun x => L✝ fun a => F a x) = L✝ fun a => B u (F a)
  --> ⊢ (B u fun x => (fun f => K✝ f + L✝ f) fun a => F a x) = (fun f => K✝ f + L✝ f) fun a => B u (F a)
  | add p q x y => beta_reduce; /-> ⊢ (B u fun x => (K✝ fun a => F a x) + L✝ fun a => F a x) = (K✝ fun a => B u (F a)) + L✝ fun a => B u (F a) -/ rw [b.addr (p.closed D b.z b.cl k) (q.closed D b.z b.cl k) hu, x, y]
  --> c : ℝ;  p : Comb S K✝;  a : (B u fun x => K✝ fun a => F a x) = K✝ fun a => B u (F a)
  --> ⊢ (B u fun x => (fun f => c * K✝ f) fun a => F a x) = (fun f => c * K✝ f) fun a => B u (F a)
  | mul c p a => beta_reduce; /-> ⊢ (B u fun x => c * K✝ fun a => F a x) = c * K✝ fun a => B u (F a) -/ rw [b.mulr _ (p.closed D b.z b.cl k) hu, a]
lemma bil {B D} (b : Bi (E := E) B D) (k : ∀ a, S a → D (F a)) {u} (hu : D u) : B (fun x => K fun a => F a x) u = K fun a => B (F a) u := by
  rw [b.symm _ _ (h.closed D b.z b.cl k) hu, h.bir b k hu]; /-> ⊢ (K fun a => B u (F a)) = K fun a => B (F a) u -/ exact h.cg fun a s => b.symm _ _ hu (k a s)
lemma op {O} (l : Lin (E := E) O) (k : ∀ a, S a → Rapid (F a)) : O (fun x => K fun a => F a x) = fun x => K fun a => O (F a) x := by
  induction h with
  --> a✝ : α;  s : S a✝
  --> ⊢ (O fun x => (fun f => f a✝) fun a => F a x) = fun x => (fun f => f a✝) fun a => O (F a) x
  | pt s => rfl
  --> ⊢ (O fun x => (fun x => 0) fun a => F a x) = fun x => (fun x => 0) fun a => O (F a) x
  | zero => exact l.zero
  --> p : Comb S K✝;  q : Comb S L✝;  x : (O fun x => K✝ fun a => F a x) = fun x => K✝ fun a => O (F a) x
  --> y : (O fun x => L✝ fun a => F a x) = fun x => L✝ fun a => O (F a) x
  --> ⊢ (O fun x => (fun f => K✝ f + L✝ f) fun a => F a x) = fun x => (fun f => K✝ f + L✝ f) fun a => O (F a) x
  | add p q x y => simpa [x, y] using l.lin 1 _ _ (p.rapid k) (q.rapid k)
  --> c : ℝ;  p : Comb S K✝;  a : (O fun x => K✝ fun a => F a x) = fun x => K✝ fun a => O (F a) x
  --> ⊢ (O fun x => (fun f => c * K✝ f) fun a => F a x) = fun x => (fun f => c * K✝ f) fun a => O (F a) x
  | mul c p a => simpa [a, l.zero] using l.lin c _ _ (p.rapid k) .zero
end
end Comb
abbrev Fn := (ℝ → ℝ) → ℝ
abbrev Ker (K : Fn) := Comb (fun t : ℝ => 0 ≤ t) K
def gs (K : Fn) (x : ℝ) : ℝ := K fun t => exp (-t * x)
def hK (K : Fn) : Op := fun u x => K fun t => heat t u x
variable {K : Fn}
lemma good_hK (h : Ker K) : Good (hK K) := by
  induction h with
  --> a✝ : ℝ;  s : 0 ≤ a✝  ⊢ Good (hK fun f => f a✝)
  | pt s => exact good_heat _
  --> ⊢ Good (hK fun x => 0)
  | zero => have := good_id.mul 0; simp only [zero_mul] at this; /-> this : Good fun u x => 0 -/ exact this
  --> K✝ L✝ : (ℝ → ℝ) → ℝ;  a✝¹ : Comb (fun t => 0 ≤ t) K✝;  a✝ : Comb (fun t => 0 ≤ t) L✝
  --> a : Good (hK K✝);  b : Good (hK L✝)  ⊢ Good (hK fun f => K✝ f + L✝ f)
  | add _ _ a b => exact a.add b
  --> K✝ : (ℝ → ℝ) → ℝ;  c : ℝ;  a✝ : Comb (fun t => 0 ≤ t) K✝;  a : Good (hK K✝)
  --> ⊢ Good (hK fun f => c * K✝ f)
  | mul c _ a => exact a.mul c
lemma ip_hK (h : Ker K) (hf : Rapid f) (hg : Rapid g) : ip f (hK K g) = K fun t => ip f (heat t g) := h.bir bip (fun _ _ => rapid_heat hg) hf
lemma lin_hK (h : Ker K) : Lin (hK K) := ⟨(good_hK h).rap, (good_hK h).lin, fun f g a b => by simp only [ip_hK h, a, b, heat_sym a b]⟩
lemma lin_heat (t) : Lin (heat t) := ⟨(good_heat t).rap, (good_heat t).lin, fun _ _ => heat_sym⟩
lemma slow_gs {E : Type} [NormedAddCommGroup E] [NormedSpace ℝ E] [MeasureSpace E] [BorelSpace E] [FiniteDimensional ℝ E] [(volume : Measure E).IsAddHaarMeasure] (h : Ker K) {A : E → Space} (hA : Tempered A) : Slow fun x => gs K (‖A x‖ ^ 2) := h.slow fun _ s => (Tempered.gaussian hA s).slow
end Z
end
end

-- Module Fou
section
noncomputable section
namespace Z
open QM Finset Real Function FourierTransform SchwartzMap Filter Topology
def Sch (f : Space → ℝ) : Prop := ∃ F : 𝓢(Space, ℝ), ⇑F = f
def cx (F : 𝓢(Space, ℝ)) : 𝓢(Space, ℂ) := postcompCLM Complex.ofRealCLM F
def ft (f : Space → ℝ) : Space → ℂ := 𝓕 fun x => (f x : ℂ)
lemma ft_cx (F : 𝓢(Space, ℝ)) : ft F = ⇑(𝓕 (cx F) : 𝓢(Space, ℂ)) := rfl
def P2 (ξ : Space) : ℝ := (2 * π) ^ 2 * ‖ξ‖ ^ 2
lemma P2_nn (ξ) : 0 ≤ P2 ξ := by unfold P2; positivity
@[fun_prop] lemma slow_P2 : Slow P2 := by unfold P2; /-> ⊢ Slow fun ξ => (2 * π) ^ 2 * ‖ξ‖ ^ 2 -/ fun_prop
def Tm (m f g : Space → ℝ) : ℝ := ∫ ξ, m ξ * inner ℝ (ft f ξ) (ft g ξ)
variable {f g u w m : Space → ℝ} {t : ℝ}
lemma sdecay {G : Type} [NormedAddCommGroup G] [NormedSpace ℝ G] (F : 𝓢(Space, G)) (n : ℕ) : ∃ C, ∀ x, (1 + ‖x‖) ^ n * ‖F x‖ ≤ C :=
  ⟨2 ^ n * (Iic (n, 0)).sup (fun m => SchwartzMap.seminorm ℝ m.1 m.2) F, fun x => by simpa only [norm_iteratedFDeriv_zero] using one_add_le_sup_seminorm_apply (𝕜 := ℝ) (m := (n, 0)) le_rfl le_rfl F x⟩
lemma Sch.trial (h : Sch f) : Trial f := by
  obtain ⟨F, rfl⟩ := h
  --> F : 𝓢(Space, ℝ)  ⊢ Trial ⇑F
  refine .of_fderiv F.differentiable fun n => ?_
  --> n : ℕ  ⊢ ∃ C, ∀ (x : Space), (1 + ‖x‖) ^ n * (|F x| + ‖fderiv ℝ (⇑F) x‖) ≤ C
  obtain ⟨C, a⟩ := sdecay F n; obtain ⟨D, b⟩ := sdecay (fderivCLM ℝ Space ℝ F) n
  --> C : ℝ;  a : ∀ (x : Space), (1 + ‖x‖) ^ n * ‖F x‖ ≤ C;  D : ℝ
  --> b : ∀ (x : Space), (1 + ‖x‖) ^ n * ‖((fderivCLM ℝ Space ℝ) F) x‖ ≤ D
  exact ⟨C + D, fun x => by rw [mul_add]; /-> x : Space  ⊢ (1 + ‖x‖) ^ n * |F x| + (1 + ‖x‖) ^ n * ‖fderiv ℝ (⇑F) x‖ ≤ C + D -/ exact add_le_add (a x) (b x)⟩
lemma Sch.rapid (h : Sch f) : Rapid f := h.trial.rapid
lemma sch_test (h : Test f) : Sch f := ⟨h.compact.toSchwartzMap h.smooth, rfl⟩
lemma sch_z : Sch fun _ => 0 := ⟨0, rfl⟩
lemma sch_cl (t : ℝ) (f g) (a : Sch f) (b : Sch g) : Sch fun x => t * f x + g x := by
  obtain ⟨F, rfl⟩ := a; obtain ⟨G, rfl⟩ := b; /-> F G : 𝓢(Space, ℝ)  ⊢ Sch fun x => t * F x + G x -/ exact ⟨t • F + G, rfl⟩
lemma Sch.mul (h : Sch f) (k : g.HasTemperateGrowth) : Sch fun x => g x * f x := by
  obtain ⟨F, rfl⟩ := h; exact ⟨smulLeftCLM ℝ g F, smulLeftCLM_apply k F⟩
lemma sch_gauss {a : ℝ} (ha : 0 < a) : Sch fun x => exp (-a * ‖x‖ ^ 2) := by
  have T : (fun x : Space => -a * ‖x‖ ^ 2).HasTemperateGrowth := by fun_prop
  refine ⟨⟨_, T.1.exp, fun k n => ?_⟩, rfl⟩
  --> k n : ℕ  ⊢ ∃ C, ∀ (x : Space), ‖x‖ ^ k * ‖iteratedFDeriv ℝ n (fun x => rexp (-a * ‖x‖ ^ 2)) x‖ ≤ C
  obtain ⟨l, C, C0, hC⟩ := T.norm_iteratedFDeriv_le_uniform n
  --> l : ℕ;  C : ℝ;  C0 : 0 ≤ C
  --> hC : ∀ N ≤ n, ∀ (x : Space), ‖iteratedFDeriv ℝ N (fun x => -a * ‖x‖ ^ 2) x‖ ≤ C * (1 + ‖x‖) ^ l
  have R : Rapid fun x : Space => exp (-a * ‖x‖ ^ 2) * (‖x‖ ^ k * (n.factorial * (1 + C * (1 + ‖x‖) ^ l) ^ n)) := by fun_prop (disch := positivity)
  obtain ⟨D, hD⟩ := rbound R
  --> D : ℝ
  --> hD : ∀ (x : Space), |rexp (-a * ‖x‖ ^ 2) * (‖x‖ ^ k * (↑n.factorial * (1 + C * (1 + ‖x‖) ^ l) ^ n))| ≤ D
  refine ⟨D, fun x => le_trans ?_ ((le_abs_self _).trans (hD x))⟩
  --> x : Space  ⊢ … ≤ rexp (-a * ‖x‖ ^ 2) * (‖x‖ ^ k * (↑n.factorial * (1 + C * (1 + ‖x‖) ^ l) ^ n))
  have := norm_iteratedFDeriv_comp_le (g := exp) (n := n) (C := exp (-a * ‖x‖ ^ 2)) (D := 1 + C * (1 + ‖x‖) ^ l) contDiff_exp T.1 (mod_cast le_top) x
    (fun i _ => by simp [norm_iteratedFDeriv_eq_norm_iteratedDeriv, iteratedDeriv_eq_iterate])
    (fun i h1 h2 => (hC i h2 x).trans (le_trans (by simp) (le_self_pow₀ (by simp; positivity) (by omega))))
  --> this : ‖iteratedFDeriv ℝ n (rexp ∘ fun x => -a * ‖x‖ ^ 2) x‖ ≤ ↑n.factorial * rexp (-a * ‖x‖ ^ 2) * (1 + C * (1 + ‖x‖) ^ l) ^ n
  exact (mul_le_mul_of_nonneg_left this (by positivity)).trans (le_of_eq (by ring))
lemma ft_lin (t : ℝ) (a : Sch f) (b : Sch g) (ξ) : ft (fun x => t * f x + g x) ξ = t • ft f ξ + ft g ξ := by
  obtain ⟨F, rfl⟩ := a; obtain ⟨G, rfl⟩ := b
  --> F G : 𝓢(Space, ℝ)  ⊢ ft (fun x => t * F x + G x) ξ = t • ft (⇑F) ξ + ft (⇑G) ξ
  change ft (t • F + G : 𝓢(Space, ℝ)) ξ = _
  --> ⊢ ft (⇑(t • F + G)) ξ = t • ft (⇑F) ξ + ft (⇑G) ξ
  simp only [ft_cx, cx, map_add, map_smul]; rw [FourierTransform.fourier_add, FourierTransform.fourier_smul]; /-> ⊢ (t • 𝓕 ((postcompCLM Complex.ofRealCLM) F) + 𝓕 ((postcompCLM Complex.ofRealCLM) G)) ξ = t • (𝓕 ((postcompCLM Complex.ofRealCLM) F)) ξ + (𝓕 ((postcompCLM Complex.ofRealCLM) G)) ξ -/ rfl
lemma ft_sub (a : Sch f) (b : Sch g) (ξ) : ft (fun x => f x - g x) ξ = ft f ξ - ft g ξ := by simpa [neg_add_eq_sub] using ft_lin (-1) b a ξ
lemma ft_cont (a : Rapid f) : Continuous (ft f) := VectorFourier.fourierIntegral_continuous continuous_fourierChar continuous_inner a.integrable.ofReal
lemma ft_slow (a : Rapid f) : Slow fun ξ => ‖ft f ξ‖ := .of_bounded (ft_cont a).norm.measurable (∫ x, ‖(f x : ℂ)‖) fun ξ => by
  --> ⊢ |‖ft f ξ‖| ≤ ∫ (x : Space), ‖↑(f x)‖
  rw [abs_norm]; /-> ⊢ ‖ft f ξ‖ ≤ ∫ (x : Space), ‖↑(f x)‖ -/ exact VectorFourier.norm_fourierIntegral_le_integral_norm ..
lemma ft_rap (a : Sch f) : Rapid fun ξ => ‖ft f ξ‖ := ⟨(ft_cont a.rapid).norm.measurable, by obtain ⟨F, rfl⟩ := a; /-> F : 𝓢(Space, ℝ)  ⊢ ∀ (n : ℕ), ∃ C, ∀ (x : Space), (1 + ‖x‖) ^ n * |‖ft (⇑F) x‖| ≤ C -/ simpa only [abs_norm, ft_cx] using sdecay (𝓕 (cx F) : 𝓢(Space, ℂ))⟩
lemma rinn (a : Rapid f) (b : Sch g) : Rapid fun ξ => inner ℝ (ft f ξ) (ft g ξ) :=
  ((ft_rap b).slow_mul (ft_slow a)).mono ((ft_cont a).inner (ft_cont b.rapid)).measurable fun _ => abs_real_inner_le_norm ..
lemma tint (h : Slow m) (a : Sch f) (b : Sch g) : Integrable fun ξ => m ξ * inner ℝ (ft f ξ) (ft g ξ) := ((rinn a.rapid b).slow_mul h).integrable
lemma bTm (h : Slow m) : Bi (Tm m) Sch := ⟨sch_z, sch_cl, fun _ _ _ _ => by simp only [Tm, real_inner_comm], fun t f g k a b c => by
  --> ⊢ (Tm m k fun x => t * f x + g x) = t * Tm m k f + Tm m k g
  simp only [Tm, ft_lin t a b, inner_add_right, real_inner_smul_right, mul_add, mul_left_comm _ t]
  --> ⊢ ∫ (ξ : Space), t * (m ξ * inner ℝ (ft k ξ) (ft f ξ)) + m ξ * inner ℝ (ft k ξ) (ft g ξ) = (t * ∫ (ξ : Space), m ξ * inner ℝ (ft k ξ) (ft f ξ)) + ∫ (ξ : Space), m ξ * inner ℝ (ft k ξ) (ft g ξ)
  rw [integral_add ((tint h c a).const_mul t) (tint h c b), integral_const_mul]⟩
lemma Sch.sub (a : Sch f) (b : Sch g) : Sch fun x => f x - g x := (bTm slow_P2).dsub a b
lemma pars (a : Rapid f) (b : Rapid g) (c : Continuous g) (d : Integrable (ft g)) : ∫ ξ, inner ℝ (ft f ξ) (ft g ξ) = ip f g := by
  have := VectorFourier.integral_sesq_fourierIntegral_eq_neg_flip (innerSL ℂ (E := ℂ)) (L := innerₗ Space) continuous_fourierChar continuous_inner (a.integrable.ofReal (𝕜 := ℂ)) d
  --> this : ∫ (ξ : Space), ((innerSL ℂ) (VectorFourier.fourierIntegral 𝐞 volume (innerₗ Space) (fun x => ↑(f x)) ξ)) (ft g ξ) ∂volume = ∫ (x : Space), ((innerSL ℂ) ↑(f x)) (VectorFourier.fourierIntegral 𝐞 volume (-(innerₗ Space).flip) (ft g) x) ∂volume
  have k : 𝓕⁻ (ft g) = fun x => (g x : ℂ) := (Complex.continuous_ofReal.comp c).fourierInv_fourier_eq b.integrable.ofReal d
  rw [flip_innerₗ] at this
  --> this : … = ∫ (x : Space), ((innerSL ℂ) ↑(f x)) (VectorFourier.fourierIntegral 𝐞 volume (-innerₗ Space) (ft g) x) ∂volume
  change ∫ ξ, inner ℂ (ft f ξ) (ft g ξ) = ∫ x, inner ℂ (f x : ℂ) (𝓕⁻ (ft g) x) at this
  have i : Integrable fun ξ => inner ℂ (ft f ξ) (ft g ξ) := by
    refine (d.norm.const_mul (∫ x, ‖(f x : ℂ)‖)).mono' ((ft_cont a).inner (ft_cont b)).aestronglyMeasurable (.of_forall fun ξ => (norm_inner_le_norm ..).trans ?_)
    --> ξ : Space  ⊢ ‖ft f ξ‖ * ‖ft g ξ‖ ≤ (∫ (x : Space), ‖↑(f x)‖) * ‖ft g ξ‖
    gcongr; exact VectorFourier.norm_fourierIntegral_le_integral_norm ..
  refine (integral_re i).trans ?_
  --> ⊢ RCLike.re (∫ (x : Space), inner ℂ (ft f x) (ft g x)) = ip f g
  rw [this, k]; simp only [RCLike.inner_apply', Complex.conj_ofReal, ← Complex.ofReal_mul, integral_complex_ofReal]; /-> ⊢ RCLike.re ↑(∫ (x : Space), f x * g x) = ip f g -/ rfl
lemma ft_int (b : Sch g) : Integrable (ft g) := by obtain ⟨F, rfl⟩ := b; rw [ft_cx]; /-> F : 𝓢(Space, ℝ)  ⊢ Integrable (⇑(𝓕 (cx F))) volume -/ exact SchwartzMap.integrable _
lemma parsS (a : Rapid f) (b : Sch g) : ∫ ξ, inner ℝ (ft f ξ) (ft g ξ) = ip f g := pars a b.rapid b.trial.continuous (ft_int b)
lemma Tm_grad (a : Sch f) : ∫ x, gradSq f x = Tm P2 f f := by
  have k (v : Space) : ∫ x, pd v f x ^ 2 = ∫ ξ, (2 * π * inner ℝ ξ v) ^ 2 * inner ℝ (ft f ξ) (ft f ξ) := by
    obtain ⟨F, rfl⟩ := a
    --> F : 𝓢(Space, ℝ)
    --> ⊢ ∫ (x : Space), pd v (⇑F) x ^ 2 = ∫ (ξ : Space), (2 * π * inner ℝ ξ v) ^ 2 * inner ℝ (ft (⇑F) ξ) (ft (⇑F) ξ)
    have s : Sch (pd v F) := ⟨LineDeriv.lineDerivOp v F, rfl⟩
    have e : ft (pd v F) = ⇑(𝓕 (LineDeriv.lineDerivOp v (cx F)) : 𝓢(Space, ℂ)) := by
      rw [fourier_coe, ft]; congr 1; funext x
      --> x : Space  ⊢ ↑(pd v (⇑F) x) = (LineDeriv.lineDerivOp v (cx F)) x
      change _ = fderiv ℝ (Complex.ofRealCLM ∘ F) x v
      --> ⊢ ↑(pd v (⇑F) x) = (fderiv ℝ (⇑Complex.ofRealCLM ∘ ⇑F) x) v
      rw [(Complex.ofRealCLM.hasFDerivAt.comp x F.differentiableAt.hasFDerivAt).fderiv]; /-> ⊢ ↑(pd v (⇑F) x) = (Complex.ofRealCLM ∘SL fderiv ℝ (⇑F) x) v -/ rfl
    have T : (fun ξ : Space => inner ℝ ξ v).HasTemperateGrowth := by fun_prop
    rw [ip_sq, ← parsS s.rapid s, e, fourier_lineDerivOp_eq]; congr 1; funext ξ
    --> ξ : Space
    --> ⊢ inner ℝ (((2 * ↑π * Complex.I) • (smulLeftCLM ℂ fun x => inner ℝ x v) (𝓕 (cx F))) ξ) (((2 * ↑π * Complex.I) • (smulLeftCLM ℂ fun x => inner ℝ x v) (𝓕 (cx F))) ξ) = …
    simp [real_inner_self_eq_norm_sq, smulLeftCLM_apply_apply T, ft_cx, mul_pow]; /-> ⊢ 2 ^ 2 * π ^ 2 * (inner ℝ ξ v ^ 2 * ‖(𝓕 (cx F)) ξ‖ ^ 2) = 2 ^ 2 * π ^ 2 * inner ℝ ξ v ^ 2 * ‖(𝓕 (cx F)) ξ‖ ^ 2 -/ ring
  have := a.trial
  --> this : Trial f
  unfold gradSq; rw [integral_finsetSum _ (fun _ _ => by fun_prop)]; simp only [k]
  --> ⊢ ∑ x, ∫ (ξ : Space), (2 * π * inner ℝ ξ (unit x)) ^ 2 * inner ℝ (ft f ξ) (ft f ξ) = Tm P2 f f
  rw [← integral_finsetSum _ fun _ _ => tint (Tempered.slow (by fun_prop)) a a]; congr 1; funext ξ
  --> ξ : Space
  --> ⊢ ∑ i, (2 * π * inner ℝ ξ (unit i)) ^ 2 * inner ℝ (ft f ξ) (ft f ξ) = P2 ξ * inner ℝ (ft f ξ) (ft f ξ)
  rw [← sum_mul]; /-> ⊢ (∑ i, (2 * π * inner ℝ ξ (unit i)) ^ 2) * inner ℝ (ft f ξ) (ft f ξ) = P2 ξ * inner ℝ (ft f ξ) (ft f ξ) -/ simp [P2, unit, EuclideanSpace.inner_single_right, EuclideanSpace.norm_sq_eq, mul_pow, mul_sum]
lemma heat_zero : heat 0 f = f := by funext x; /-> x : Space  ⊢ heat 0 f x = f x -/ simp [heat, integral_mul_const, int_ga]
lemma ft_eq (f ξ) : ft f ξ = ∫ x, Complex.exp ((-2 * π * inner ℝ x ξ : ℝ) * Complex.I) * f x := fourier_eq' ..
lemma ft_heat (ht : 0 ≤ t) (a : Rapid f) (ξ) : ft (heat t f) ξ = exp (-t * P2 ξ) • ft f ξ := by
  have G := fourier_gaussian_innerProductSpace (V := Space) (b := 1) (by simp) (-(2 * √t) • ξ)
  --> G : 𝓕 (fun v => Complex.exp (-1 * ↑‖v‖ ^ 2)) (-(2 * √t) • ξ) = (↑π / 1) ^ (↑(Module.finrank ℝ Space) / 2) * Complex.exp (-↑π ^ 2 * ↑‖-(2 * √t) • ξ‖ ^ 2 / 1)
  rw [fourier_eq'] at G
  --> G : ∫ (v : Space), Complex.exp (↑(-2 * π * inner ℝ v (-(2 * √t) • ξ)) * Complex.I) • Complex.exp (-1 * ↑‖v‖ ^ 2) = …
  have i := (rint (rapid_shear a ((2 * √t) • ContinuousLinearMap.id ℝ Space))).ofReal (𝕜 := ℂ) |>.bdd_mul (c := 1) (f := fun p => Complex.exp ((-2 * π * inner ℝ p.1 ξ : ℝ) * Complex.I)) (Continuous.aestronglyMeasurable (by fun_prop)) (.of_forall fun _ => (Complex.norm_exp_ofReal_mul_I _).le)
  --> i : Integrable (fun x => Complex.exp (↑(-2 * π * inner ℝ x.1 ξ) * Complex.I) * ↑(ga x.2 * f (x.1 + ((2 * √t) • ContinuousLinearMap.id ℝ Space) x.2))) (volume.prod volume)
  rw [ft_eq]; simp only [heat, ← integral_complex_ofReal, ← integral_const_mul]
  --> ⊢ ∫ (x : Space) (a : Space), Complex.exp (↑(-2 * π * inner ℝ x ξ) * Complex.I) * ↑(ga a * f (x + (2 * √t) • a)) = rexp (-t * P2 ξ) • ft f ξ
  rw [integral_integral_swap (by exact i)]
  --> ⊢ ∫ (y : Space) (x : Space), … * ↑(ga y * f (x + (2 * √t) • y)) = rexp (-t * P2 ξ) • ft f ξ
  have k (v : Space) : ∫ x, Complex.exp ((-2 * π * inner ℝ x ξ : ℝ) * Complex.I) * (ga v * f (x + (2 * √t) • v) : ℝ) = Complex.exp ((-2 * π * inner ℝ v (-(2 * √t) • ξ) : ℝ) * Complex.I) • Complex.exp (-1 * ‖v‖ ^ 2) * (√π ^ 3 : ℝ)⁻¹ * ft f ξ := by
    rw [← integral_sub_right_eq_self _ ((2 * √t) • v), ft_eq, ← integral_const_mul]; congr 1; funext x
    --> x : Space
    --> ⊢ Complex.exp (↑(-2 * π * inner ℝ (x - (2 * √t) • v) ξ) * Complex.I) * ↑(ga v * f (x - (2 * √t) • v + (2 * √t) • v)) = … * (Complex.exp (↑(-2 * π * inner ℝ x ξ) * Complex.I) * ↑(f x))
    rw [show -2 * π * inner ℝ (x - (2 * √t) • v) ξ = -2 * π * inner ℝ v (-(2 * √t) • ξ) + -2 * π * inner ℝ x ξ by simp only [inner_sub_left, real_inner_smul_left, real_inner_smul_right]; /-> ⊢ -2 * π * (inner ℝ x ξ - 2 * √t * inner ℝ v ξ) = -2 * π * (-(2 * √t) * inner ℝ v ξ) + -2 * π * inner ℝ x ξ -/ ring]
    --> ⊢ Complex.exp (↑(-2 * π * inner ℝ v (-(2 * √t) • ξ) + -2 * π * inner ℝ x ξ) * Complex.I) * … = …
    rw [Complex.ofReal_add, add_mul, Complex.exp_add, sub_add_cancel, ga]; push_cast; /-> ⊢ Complex.exp (-2 * ↑π * ↑(inner ℝ v (-(2 * √t) • ξ)) * Complex.I) * Complex.exp (-2 * ↑π * ↑(inner ℝ x ξ) * Complex.I) * (Complex.exp (-1 * ↑‖v‖ ^ 2) / ↑√π ^ 3 * ↑(f x)) = Complex.exp (-2 * ↑π * ↑(inner ℝ v (-(2 * √t) • ξ)) * Complex.I) • Complex.exp (-1 * ↑‖v‖ ^ 2) * (↑√π ^ 3)⁻¹ * (Complex.exp (-2 * ↑π * ↑(inner ℝ x ξ) * Complex.I) * ↑(f x)) -/ ring
  simp only [k, integral_mul_const, G, Complex.real_smul]; congr 1
  --> ⊢ (↑π / 1) ^ (↑(Module.finrank ℝ Space) / 2) * Complex.exp (-↑π ^ 2 * ↑‖-(2 * √t) • ξ‖ ^ 2 / 1) * ↑(√π ^ 3)⁻¹ = ↑(rexp (-t * P2 ξ))
  have p : ((π : ℂ) / 1) ^ ((Module.finrank ℝ Space : ℂ) / 2) = (√π ^ 3 : ℝ) := by
    rw [← rpow_natCast, ← rpow_div_two_eq_sqrt _ pi_pos.le, Complex.ofReal_cpow pi_pos.le]; /-> ⊢ (↑π / 1) ^ (↑(Module.finrank ℝ Space) / 2) = ↑π ^ ↑(↑3 / 2) -/ simp
  have q : -t * P2 ξ = -π ^ 2 * ‖-(2 * √t) • ξ‖ ^ 2 := by rw [norm_smul, mul_pow, norm_eq_abs, sq_abs, P2]; ring_nf; rw [sq_sqrt ht]; /-> ⊢ -(t * π ^ 2 * ‖ξ‖ ^ 2 * 4) = -(π ^ 2 * ‖ξ‖ ^ 2 * t * 4) -/ ring
  have : (√π : ℂ) ≠ 0 := by norm_cast; /-> ⊢ ¬√π = 0 -/ positivity
  rw [p, q]; push_cast; /-> ⊢ ↑√π ^ 3 * … * (↑√π ^ 3)⁻¹ = Complex.exp (-↑π ^ 2 * ↑‖-(2 * √t) • ξ‖ ^ 2) -/ field_simp
lemma rapid_eP (ht : 0 < t) : Rapid fun ξ => exp (-t * P2 ξ) := by
  exact rcg (sch_gauss (a := t * (2 * π) ^ 2) (by positivity)).rapid (by funext x; rw [P2]; congr 1; /-> x : Space  ⊢ -t * ((2 * π) ^ 2 * ‖x‖ ^ 2) = -(t * (2 * π) ^ 2) * ‖x‖ ^ 2 -/ ring)
lemma slow_eP (ht : 0 ≤ t) : Slow fun ξ => exp (-t * P2 ξ) := by
  rcases ht.eq_or_lt with rfl | h; simpa using Slow.const 1; /-> h : 0 < t -/ exact (rapid_eP h).slow
lemma Tm_heat (ht : 0 < t) (a : Rapid f) (b : Rapid g) : Tm (fun ξ => exp (-t * P2 ξ)) f g = ip f (heat t g) := by
  rw [← pars a (rapid_heat b)]; /-> ⊢ Tm (fun ξ => rexp (-t * P2 ξ)) f g = ∫ (ξ : Space), inner ℝ (ft f ξ) (ft (heat t g) ξ) -/ simp only [Tm, ft_heat ht.le b, real_inner_smul_right]
  --> ⊢ Continuous (heat t g)
  · have s : 2 * √t ≠ 0 := by positivity
    have e : heat t g = fun x => ∫ v, ga (v - (2 * √t)⁻¹ • x) * g ((2 * √t) • v) := by
      funext x; rw [heat, ← integral_sub_right_eq_self _ ((2 * √t)⁻¹ • x)]; /-> x : Space  ⊢ ∫ (x_1 : Space), ga (x_1 - (2 * √t)⁻¹ • x) * g (x + (2 * √t) • (x_1 - (2 * √t)⁻¹ • x)) ∂volume = … -/ simp only [smul_sub, smul_inv_smul₀ s, add_sub_cancel]
    obtain ⟨C, hC⟩ := rbound rapid_ga
    --> C : ℝ;  hC : ∀ (x : Space), |ga x| ≤ C
    have c : Continuous ga := by unfold ga; /-> ⊢ Continuous fun v => rexp (-1 * ‖v‖ ^ 2) / √π ^ 3 -/ fun_prop
    have i := b.integrable.comp_smul s
    --> i : Integrable (fun x => g ((2 * √t) • x)) volume
    rw [e]; refine continuous_of_dominated (fun x => (Continuous.aestronglyMeasurable (by fun_prop)).mul i.1) (fun x => .of_forall fun v => ?_) (i.norm.const_mul C) (.of_forall fun v => by fun_prop)
    --> x v : Space  ⊢ ‖ga (v - (2 * √t)⁻¹ • x) * g ((2 * √t) • v)‖ ≤ C * ‖g ((2 * √t) • v)‖
    rw [norm_mul]; gcongr; /-> ⊢ ‖ga (v - (2 * √t)⁻¹ • x)‖ ≤ C -/ exact hC _
  --> ⊢ Integrable (ft (heat t g)) volume
  · refine ((rapid_eP ht).mul_slow (ft_slow b)).integrable.mono' (ft_cont (rapid_heat b)).aestronglyMeasurable (.of_forall fun ξ => ?_)
    --> ξ : Space  ⊢ ‖ft (heat t g) ξ‖ ≤ rexp (-t * P2 ξ) * ‖ft g ξ‖
    rw [ft_heat ht.le b, norm_smul]; /-> ⊢ ‖rexp (-t * P2 ξ)‖ * ‖ft g ξ‖ ≤ rexp (-t * P2 ξ) * ‖ft g ξ‖ -/ simp
lemma Tm_heatS (ht : 0 ≤ t) (a : Rapid f) (b : Sch g) : Tm (fun ξ => exp (-t * P2 ξ)) f g = ip f (heat t g) := by
  rcases ht.eq_or_lt with rfl | h
  --> ht : 0 ≤ 0  ⊢ Tm (fun ξ => rexp (-0 * P2 ξ)) f g = ip f (heat 0 g)
  · simp only [Tm, neg_zero, zero_mul, exp_zero, one_mul, heat_zero, parsS a b]
  --> h : 0 < t
  · exact Tm_heat h a b.rapid
variable {K : Fn}
lemma slow_gP (h : Ker K) : Slow fun ξ => gs K (P2 ξ) := h.slow fun _ => slow_eP
lemma Tm_gs (h : Ker K) (a : Sch f) (b : Sch g) : Tm (fun ξ => gs K (P2 ξ)) f g = ip f (hK K g) := by
  simp only [Tm, gs, ← h.mr, ip_hK h a.rapid b.rapid]; rw [h.integral fun t s => tint (slow_eP s) a b]
  --> ⊢ (K fun a => ∫ (x : Space), rexp (-a * P2 x) * inner ℝ (ft f x) (ft g x)) = K fun t => ip f (heat t g)
  exact h.cg fun t s => Tm_heatS s a.rapid b
lemma Tm_deriv (a : Sch f) (b : Sch g) {φ : ℝ → ℝ} {d} (h : ∀ t ≥ 0, ip f (heat t g) = φ t) (hd : HasDerivAt φ d 0) : Tm P2 f g = -d := by
  refine tendsto_nhds_unique (Tendsto.congr' ?_ (tendsto_integral_filter_of_dominated_convergence (l := 𝓝[>] (0 : ℝ))
    (F := fun t ξ => -(t⁻¹ * (exp (-t * P2 ξ) - exp (-0 * P2 ξ))) * inner ℝ (ft f ξ) (ft g ξ)) _ ?_ ?_ (tint slow_P2 a b).norm (.of_forall fun ξ => ?_))) hd.tendsto_slope_zero_right.neg
  --> ⊢ (fun n => ∫ (a : Space), -(n⁻¹ * (rexp (-n * P2 a) - rexp (-0 * P2 a))) * inner ℝ (ft f a) (ft g a)) =ᶠ[𝓝[>] 0] fun x => -(x⁻¹ • (φ (0 + x) - φ 0))
  · filter_upwards [self_mem_nhdsWithin] with t (ht : 0 < t)
    --> t : ℝ;  ht : 0 < t
    --> ⊢ ∫ (a : Space), -(t⁻¹ * (rexp (-t * P2 a) - rexp (-0 * P2 a))) * inner ℝ (ft f a) (ft g a) = -(t⁻¹ • (φ (0 + t) - φ 0))
    rw [zero_add, ← h t ht.le, ← h 0 le_rfl, ← Tm_heatS ht.le a.rapid b, ← Tm_heatS le_rfl a.rapid b, Tm, Tm, ← integral_sub (tint (slow_eP ht.le) a b) (tint (slow_eP le_rfl) a b), smul_eq_mul, ← integral_const_mul, ← integral_neg]
    --> ⊢ … = ∫ (a : Space), -(t⁻¹ * (rexp (-t * P2 a) * inner ℝ (ft f a) (ft g a) - rexp (-0 * P2 a) * inner ℝ (ft f a) (ft g a)))
    congr 1; funext ξ; /-> ξ : Space  ⊢ -(t⁻¹ * (rexp (-t * P2 ξ) - rexp (-0 * P2 ξ))) * inner ℝ (ft f ξ) (ft g ξ) = -(t⁻¹ * (rexp (-t * P2 ξ) * inner ℝ (ft f ξ) (ft g ξ) - rexp (-0 * P2 ξ) * inner ℝ (ft f ξ) (ft g ξ))) -/ ring
  --> ⊢ ∀ᶠ (n : ℝ) in 𝓝[>] 0, AEStronglyMeasurable (fun ξ => -(n⁻¹ * (rexp (-n * P2 ξ) - rexp (-0 * P2 ξ))) * inner ℝ (ft f ξ) (ft g ξ)) volume
  · filter_upwards [self_mem_nhdsWithin] with t (ht : 0 < t) using (tint (((slow_eP ht.le).sub (slow_eP le_rfl)).const_mul _).neg a b).1
  --> ⊢ ∀ᶠ (n : ℝ) in 𝓝[>] 0, ∀ᵐ (a : Space), ‖-(n⁻¹ * (rexp (-n * P2 a) - rexp (-0 * P2 a))) * inner ℝ (ft f a) (ft g a)‖ ≤ ‖P2 a * inner ℝ (ft f a) (ft g a)‖
  · filter_upwards [self_mem_nhdsWithin] with t (ht : 0 < t); filter_upwards with ξ
    --> t : ℝ;  ht : 0 < t;  ξ : Space
    --> ⊢ ‖-(t⁻¹ * (rexp (-t * P2 ξ) - rexp (-0 * P2 ξ))) * inner ℝ (ft f ξ) (ft g ξ)‖ ≤ ‖P2 ξ * inner ℝ (ft f ξ) (ft g ξ)‖
    rw [norm_mul, norm_mul]; gcongr
    --> ⊢ ‖-(t⁻¹ * (rexp (-t * P2 ξ) - rexp (-0 * P2 ξ)))‖ ≤ ‖P2 ξ‖
    have p := P2_nn ξ
    --> p : 0 ≤ P2 ξ
    rw [norm_neg, norm_mul, norm_of_nonneg p, norm_inv, norm_of_nonneg ht.le, inv_mul_le_iff₀ ht, norm_eq_abs, abs_le, neg_zero, zero_mul, exp_zero]
    --> ⊢ -(t * P2 ξ) ≤ rexp (-t * P2 ξ) - 1 ∧ rexp (-t * P2 ξ) - 1 ≤ t * P2 ξ
    have := add_one_le_exp (-t * P2 ξ); have := exp_le_one_iff.2 (show -t * P2 ξ ≤ 0 by nlinarith)
    --> this✝ : -t * P2 ξ + 1 ≤ rexp (-t * P2 ξ);  this : rexp (-t * P2 ξ) ≤ 1
    constructor <;> nlinarith
  --> ξ : Space
  --> ⊢ Tendsto (fun n => -(n⁻¹ * (rexp (-n * P2 ξ) - rexp (-0 * P2 ξ))) * inner ℝ (ft f ξ) (ft g ξ)) (𝓝[>] 0) (𝓝 (P2 ξ * inner ℝ (ft f ξ) (ft g ξ)))
  · exact .mul_const _ (by simpa using ((hasDerivAt_neg' (0 : ℝ)).mul_const (P2 ξ)).exp.tendsto_slope_zero_right.neg)
lemma planch_le (a : Rapid f) : Integrable (fun ξ => ‖ft f ξ‖ ^ 2) ∧ ∫ ξ, ‖ft f ξ‖ ^ 2 ≤ ip f f := by
  have r (n : ℕ) := (rapid_eP (t := 1 / (n + 1)) (by positivity)).mul_slow ((ft_slow a).pow 2)
  --> r : ∀ (n : ℕ), Rapid fun x => rexp (-(1 / (↑n + 1)) * P2 x) * ‖ft f x‖ ^ 2
  have l (ξ) : Tendsto (fun n : ℕ => exp (-(1 / (n + 1)) * P2 ξ) * ‖ft f ξ‖ ^ 2) atTop (𝓝 (‖ft f ξ‖ ^ 2)) := by
    simpa using ((tendsto_one_div_add_atTop_nhds_zero_nat (𝕜 := ℝ)).neg.mul_const (P2 ξ)).rexp.mul_const (‖ft f ξ‖ ^ 2)
  have F := lintegral_liminf_le (μ := volume) (u := atTop) fun n => (r n).1.ennreal_ofReal
  --> F : ∫⁻ (a : Space), liminf (fun i => ENNReal.ofReal (rexp (-(1 / (↑i + 1)) * P2 a) * ‖ft f a‖ ^ 2)) atTop ≤ liminf (fun i => ∫⁻ (a : Space), ENNReal.ofReal (rexp (-(1 / (↑i + 1)) * P2 a) * ‖ft f a‖ ^ 2)) atTop
  simp only [fun ξ => (ENNReal.tendsto_ofReal (l ξ)).liminf_eq] at F
  --> F : ∫⁻ (a : Space), ENNReal.ofReal (‖ft f a‖ ^ 2) ≤ …
  have B := F.trans (liminf_le_of_frequently_le' (x := .ofReal (ip f f)) (.of_forall fun n => by
    --> n : ℕ
    --> ⊢ ∫⁻ (a : Space), ENNReal.ofReal (rexp (-(1 / (↑n + 1)) * P2 a) * ‖ft f a‖ ^ 2) ≤ ENNReal.ofReal (ip f f)
    rw [← ofReal_integral_eq_lintegral_ofReal (r n).integrable (.of_forall fun _ => by positivity)]; gcongr
    --> ⊢ ∫ (x : Space), rexp (-(1 / (↑n + 1)) * P2 x) * ‖ft f x‖ ^ 2 ≤ ip f f
    simpa only [Tm, real_inner_self_eq_norm_sq] using (Tm_heat (t := 1 / (n + 1)) (by positivity) a a).le.trans ((le_abs_self _).trans (heat_le1 a))))
  --> B : ∫⁻ (a : Space), ENNReal.ofReal (‖ft f a‖ ^ 2) ≤ ENNReal.ofReal (ip f f)
  have nn : 0 ≤ᵐ[volume] fun ξ => ‖ft f ξ‖ ^ 2 := .of_forall fun _ => by positivity
  have i : Integrable fun ξ => ‖ft f ξ‖ ^ 2 := ⟨((ft_slow a).pow 2).1.aestronglyMeasurable, (hasFiniteIntegral_iff_ofReal nn).2 (B.trans_lt (by simp))⟩
  exact ⟨i, by rwa [← ofReal_integral_eq_lintegral_ofReal i nn, ENNReal.ofReal_le_ofReal_iff (ip_nonneg f)] at B⟩
lemma dualK (hm : Slow m) (p : ∀ ξ, 0 < m ξ) {n} {w t : ℕ → ℝ} (ht : ∀ k < n, 0 < t k ∨ t k = 0 ∧ 0 ≤ w k)
    (h : ∀ ξ ≠ 0, 1 / m ξ ≤ ∑ k ∈ range n, w k * exp (-t k * P2 ξ)) (a : Rapid f) (b : Sch u) :
    2 * ip f u ≤ Tm m u u + ∑ k ∈ range n, w k * ip f (heat (t k) f) := by
  have q : ∀ k ∈ range n, Integrable (fun ξ => w k * (exp (-t k * P2 ξ) * ‖ft f ξ‖ ^ 2)) ∧ ∫ ξ, w k * (exp (-t k * P2 ξ) * ‖ft f ξ‖ ^ 2) ≤ w k * ip f (heat (t k) f) := fun k hk => by
    --> k : ℕ;  hk : k ∈ range n
    --> ⊢ Integrable (fun ξ => w k * (rexp (-t k * P2 ξ) * ‖ft f ξ‖ ^ 2)) volume ∧ ∫ (ξ : Space), w k * (rexp (-t k * P2 ξ) * ‖ft f ξ‖ ^ 2) ≤ w k * ip f (heat (t k) f)
    rw [integral_const_mul]
    --> ⊢ … ∧ w k * ∫ (a : Space), rexp (-t k * P2 a) * ‖ft f a‖ ^ 2 ≤ w k * ip f (heat (t k) f)
    rcases ht k (mem_range.1 hk) with h | h
    --> h : 0 < t k
    · exact ⟨((rapid_eP h).mul_slow ((ft_slow a).pow 2)).integrable.const_mul _, by simp only [← Tm_heat h a a, Tm, real_inner_self_eq_norm_sq, le_rfl]⟩
    --> h : t k = 0 ∧ 0 ≤ w k
    · simp only [h.1, neg_zero, zero_mul, exp_zero, one_mul, heat_zero]; /-> ⊢ Integrable (fun ξ => w k * ‖ft f ξ‖ ^ 2) volume ∧ w k * ∫ (a : Space), ‖ft f a‖ ^ 2 ≤ w k * ip f f -/ exact ⟨(planch_le a).1.const_mul _, mul_le_mul_of_nonneg_left (planch_le a).2 h.2⟩
  have i := integrable_finsetSum _ fun k hk => (q k hk).1
  --> i : Integrable (fun a => ∑ i ∈ range n, w i * (rexp (-t i * P2 a) * ‖ft f a‖ ^ 2)) volume
  grw [← sum_le_sum fun k hk => (q k hk).2]
  --> ⊢ 2 * ip f u ≤ Tm m u u + ∑ i ∈ range n, ∫ (ξ : Space), w i * (rexp (-t i * P2 ξ) * ‖ft f ξ‖ ^ 2)
  rw [← integral_finsetSum _ fun k hk => (q k hk).1, Tm, ← integral_add (tint hm b b) i, ← parsS a b, ← integral_const_mul]
  --> ⊢ ∫ (a : Space), 2 * inner ℝ (ft f a) (ft u a) ≤ ∫ (a : Space), m a * inner ℝ (ft u a) (ft u a) + ∑ i ∈ range n, w i * (rexp (-t i * P2 a) * ‖ft f a‖ ^ 2)
  refine integral_mono_ae ((rinn a b).integrable.const_mul _) ((tint hm b b).add i) ?_
  --> ⊢ (fun a => 2 * inner ℝ (ft f a) (ft u a)) ≤ᵐ[volume] fun a => …
  filter_upwards [volume.ae_ne 0] with ξ hξ
  --> ξ : Space;  hξ : ξ ≠ 0
  --> ⊢ 2 * inner ℝ (ft f ξ) (ft u ξ) ≤ m ξ * inner ℝ (ft u ξ) (ft u ξ) + ∑ i ∈ range n, w i * (rexp (-t i * P2 ξ) * ‖ft f ξ‖ ^ 2)
  simp only [← mul_assoc, ← sum_mul, real_inner_self_eq_norm_sq]; grw [← h ξ hξ, real_inner_le_norm]
  --> ⊢ 2 * (‖ft f ξ‖ * ‖ft u ξ‖) ≤ m ξ * ‖ft u ξ‖ ^ 2 + 1 / m ξ * ‖ft f ξ‖ ^ 2
  linarith [young (p ξ) ‖ft u ξ‖ ‖ft f ξ‖]
lemma exists_mul (T : m.HasTemperateGrowth) (e : ∀ ξ, m (-ξ) = m ξ) (a : Sch u) : ∃ v, Sch v ∧ ∀ ξ, ft v ξ = m ξ • ft u ξ := by
  obtain ⟨F, rfl⟩ := a
  --> F : 𝓢(Space, ℝ)  ⊢ ∃ v, Sch v ∧ ∀ (ξ : Space), ft v ξ = m ξ • ft (⇑F) ξ
  let H : 𝓢(Space, ℂ) := smulLeftCLM ℂ m (𝓕 (cx F))
  have hH (ξ) : H ξ = m ξ • ft F ξ := smulLeftCLM_apply_apply T ..
  have c (ξ) : (starRingEnd ℂ) (ft F ξ) = ft F (-ξ) := by simp [ft_eq, ← integral_conj, ← Complex.exp_conj, map_ofNat]
  have r (x) : (((𝓕⁻ H) x).re : ℂ) = (𝓕⁻ H) x := by
    rw [← Complex.conj_eq_iff_re, fourierInv_coe, fourierInv_eq', ← integral_conj, ← integral_neg_eq_self]
    --> ⊢ ∫ (x_1 : Space), (starRingEnd ℂ) (Complex.exp (↑(2 * π * inner ℝ (-x_1) x) * Complex.I) • H (-x_1)) = ∫ (v : Space), Complex.exp (↑(2 * π * inner ℝ v x) * Complex.I) • H v
    simp [hH, c, e, ← Complex.exp_conj, map_ofNat]
  refine ⟨fun x => ((𝓕⁻ H) x).re, ⟨postcompCLM Complex.reCLM (𝓕⁻ H), rfl⟩, fun ξ => ?_⟩
  --> ξ : Space  ⊢ ft (fun x => ((𝓕⁻ H) x).re) ξ = m ξ • ft (⇑F) ξ
  rw [← hH, ft]; simp only [r]; rw [← fourier_coe]; /-> ⊢ (𝓕 (𝓕⁻ H)) ξ = H ξ -/ simp
lemma hardyS (a : Sch u) (R : Space) : ∫ x, 1 / ‖x - R‖ ^ 2 * u x ^ 2 ≤ 4 * Tm P2 u u := by
  obtain ⟨F, h⟩ := a.trial.exists_approximates
  --> F : ℕ → Space → ℝ;  h : Approximates F u
  rw [← Tm_grad a]
  --> ⊢ ∫ (x : Space), 1 / ‖x - R‖ ^ 2 * u x ^ 2 ≤ 4 * ∫ (x : Space), gradSq u x
  exact le_of_tendsto_of_tendsto' (h.value.sq.integral_mul (by fun_prop)) (h.gradSq.integral.const_mul 4) fun n => hardy (h.test n) R
lemma Tm_sq (m f) : Tm m f f = ∫ ξ, m ξ * ‖ft f ξ‖ ^ 2 := by simp only [Tm, real_inner_self_eq_norm_sq]
lemma ipS (a : Sch f) : ip f f = ∫ ξ, ‖ft f ξ‖ ^ 2 := by simp only [← parsS a.rapid a, real_inner_self_eq_norm_sq]
lemma lorentz {a ρ : Space → ℝ} (ma : Measurable a) (mρ : Measurable ρ) (a0 : ∀ x, 0 ≤ a x) (ρ0 : ∀ x, 0 ≤ ρ x) (i : Integrable fun x => a x * ρ x) :
    Integrable (fun t : ℝ => ∫ x, a x ^ 2 * (1 + (a x * t) ^ 2)⁻¹ * ρ x) ∧ ∫ t : ℝ, ∫ x, a x ^ 2 * (1 + (a x * t) ^ 2)⁻¹ * ρ x = π * ∫ x, a x * ρ x := by
  have k (x) : ∫ t : ℝ, a x ^ 2 * (1 + (a x * t) ^ 2)⁻¹ * ρ x = π * (a x * ρ x) := by
    rw [integral_mul_const, integral_const_mul, Measure.integral_comp_mul_left (fun t => (1 + t ^ 2)⁻¹), integral_univ_inv_one_add_sq, abs_inv, abs_of_nonneg (a0 x), smul_eq_mul]; /-> ⊢ a x ^ 2 * ((a x)⁻¹ * π) * ρ x = π * (a x * ρ x) -/ field_simp
  have I : Integrable (uncurry fun x (t : ℝ) => a x ^ 2 * (1 + (a x * t) ^ 2)⁻¹ * ρ x) (volume.prod volume) := by
    refine (integrable_prod_iff (Measurable.aestronglyMeasurable (by fun_prop))).2 ⟨.of_forall fun x => ?_, ?_⟩
    --> x : Space
    --> ⊢ Integrable (fun y => uncurry (fun x t => a x ^ 2 * (1 + (a x * t) ^ 2)⁻¹ * ρ x) (x, y)) volume
    · by_cases h : a x = 0; simp [h]; /-> h : ¬a x = 0 -/ exact ((integrable_inv_one_add_sq.comp_mul_left' h).const_mul (a x ^ 2)).mul_const (ρ x)
    --> ⊢ Integrable (fun x => ∫ (y : ℝ), ‖uncurry (fun x t => a x ^ 2 * (1 + (a x * t) ^ 2)⁻¹ * ρ x) (x, y)‖) volume
    · refine (i.const_mul π).congr (.of_forall fun x => (k x).symm.trans ?_)
      --> x : Space
      --> ⊢ ∫ (t : ℝ), … = (fun x => ∫ (y : ℝ), ‖uncurry (fun x t => a x ^ 2 * (1 + (a x * t) ^ 2)⁻¹ * ρ x) (x, y)‖) x
      simp only [uncurry]; congr 1; funext t; /-> t : ℝ  ⊢ a x ^ 2 * (1 + (a x * t) ^ 2)⁻¹ * ρ x = ‖a x ^ 2 * (1 + (a x * t) ^ 2)⁻¹ * ρ x‖ -/ exact (norm_of_nonneg (by have := ρ0 x; positivity)).symm
  exact ⟨I.integral_prod_right, by rw [← integral_integral_swap I]; /-> ⊢ ∫ (x : Space) (y : ℝ), a x ^ 2 * (1 + (a x * y) ^ 2)⁻¹ * ρ x = π * ∫ (x : Space), a x * ρ x -/ simp only [k, integral_const_mul]⟩
def Vc (R : Space) (u : Space → ℝ) : ℝ := ∫ x, 1 / ‖x - R‖ * u x ^ 2
lemma temp_inv {q : Space → ℝ} (h : q.HasTemperateGrowth) : (fun ξ => (1 + q ξ ^ 2)⁻¹).HasTemperateGrowth := by
  simpa [comp_def, rpow_neg_one] using (hasTemperateGrowth_one_add_norm_sq_rpow ℝ (-1)).comp h
lemma temp_P (c r : ℝ) : (fun ξ => (1 + c ^ 2 * P2 ξ) ^ r).HasTemperateGrowth := by
  simpa [comp_def, P2, norm_smul, mul_pow, mul_assoc] using (hasTemperateGrowth_one_add_norm_sq_rpow Space r).comp (f := fun ξ : Space => (c * (2 * π)) • ξ) (by fun_prop)
lemma splitS (T : m.HasTemperateGrowth) (e : ∀ ξ, m (-ξ) = m ξ) (a : Sch u) : ∃ v, Sch v ∧ ∀ ξ, ‖ft v ξ‖ ^ 2 = m ξ ^ 2 * ‖ft u ξ‖ ^ 2 ∧ ‖ft (fun x => u x - v x) ξ‖ ^ 2 = (1 - m ξ) ^ 2 * ‖ft u ξ‖ ^ 2 ∧ ft v ξ = m ξ • ft u ξ := by
  obtain ⟨v, b, h⟩ := exists_mul T e a
  --> v : Space → ℝ;  b : Sch v;  h : ∀ (ξ : Space), ft v ξ = m ξ • ft u ξ
  refine ⟨v, b, fun ξ => ?_⟩
  --> ξ : Space
  rw [ft_sub a b, h, show ft u ξ - m ξ • ft u ξ = (1 - m ξ) • ft u ξ by module]; /-> ⊢ ‖m ξ • ft u ξ‖ ^ 2 = m ξ ^ 2 * ‖ft u ξ‖ ^ 2 ∧ ‖(1 - m ξ) • ft u ξ‖ ^ 2 = (1 - m ξ) ^ 2 * ‖ft u ξ‖ ^ 2 ∧ m ξ • ft u ξ = m ξ • ft u ξ -/ simp only [norm_smul, mul_pow, norm_eq_abs, sq_abs, and_self]
lemma tint2 (h : Slow m) (a : Sch f) : Integrable fun ξ => m ξ * ‖ft f ξ‖ ^ 2 := (((ft_rap a).pow 2).slow_mul h).integrable
lemma kato (a : Sch u) (R) : Vc R u ≤ ∫ ξ, 2 * √(P2 ξ) * ‖ft u ξ‖ ^ 2 := by
  have ru := a.rapid
  --> ru : Rapid u
  have A := lorentz (a := fun x => 1 / ‖x - R‖) (ρ := fun x => u x ^ 2) (by fun_prop) (ru.pow 2).1 (fun _ => by positivity) (fun _ => by positivity) (by fun_prop)
  --> A : Integrable (fun t => ∫ (x : Space), (1 / ‖x - R‖) ^ 2 * (1 + (1 / ‖x - R‖ * t) ^ 2)⁻¹ * u x ^ 2) volume ∧ ∫ (t : ℝ) (x : Space), (1 / ‖x - R‖) ^ 2 * (1 + (1 / ‖x - R‖ * t) ^ 2)⁻¹ * u x ^ 2 = π * ∫ (x : Space), 1 / ‖x - R‖ * u x ^ 2
  have B := lorentz (a := fun ξ => 2 * √(P2 ξ)) (slow_P2.sqrt.const_mul 2).1 ((ft_rap a).pow 2).1 (fun _ => by positivity) (fun _ => by positivity) (tint2 (by fun_prop) a)
  --> B : Integrable (fun t => ∫ (x : Space), (2 * √(P2 x)) ^ 2 * (1 + (2 * √(P2 x) * t) ^ 2)⁻¹ * ‖ft u x‖ ^ 2) volume ∧ ∫ (t : ℝ) (x : Space), (2 * √(P2 x)) ^ 2 * (1 + (2 * √(P2 x) * t) ^ 2)⁻¹ * ‖ft u x‖ ^ 2 = π * ∫ (x : Space), 2 * √(P2 x) * ‖ft u x‖ ^ 2
  refine le_of_mul_le_mul_left ?_ pi_pos
  --> ⊢ π * Vc R u ≤ π * ∫ (ξ : Space), 2 * √(P2 ξ) * ‖ft u ξ‖ ^ 2
  rw [Vc, ← A.2, ← B.2]; refine integral_mono_ae A.1 B.1 ?_
  --> ⊢ (fun t => ∫ (x : Space), (1 / ‖x - R‖) ^ 2 * (1 + (1 / ‖x - R‖ * t) ^ 2)⁻¹ * u x ^ 2) ≤ᵐ[volume] fun t => ∫ (x : Space), (2 * √(P2 x)) ^ 2 * (1 + (2 * √(P2 x) * t) ^ 2)⁻¹ * ‖ft u x‖ ^ 2
  filter_upwards [volume.ae_ne 0] with t ht
  --> t : ℝ;  ht : t ≠ 0
  --> ⊢ ∫ (x : Space), (1 / ‖x - R‖) ^ 2 * (1 + (1 / ‖x - R‖ * t) ^ 2)⁻¹ * u x ^ 2 ≤ ∫ (x : Space), (2 * √(P2 x)) ^ 2 * (1 + (2 * √(P2 x) * t) ^ 2)⁻¹ * ‖ft u x‖ ^ 2
  obtain ⟨v, b, h⟩ := splitS (temp_P (2 * t) (-1)) (by simp [P2]) a
  --> v : Space → ℝ;  b : Sch v
  --> h : ∀ (ξ : Space), ‖ft v ξ‖ ^ 2 = ((1 + (2 * t) ^ 2 * P2 ξ) ^ (-1)) ^ 2 * ‖ft u ξ‖ ^ 2 ∧ ‖ft (fun x => u x - v x) ξ‖ ^ 2 = (1 - (1 + (2 * t) ^ 2 * P2 ξ) ^ (-1)) ^ 2 * ‖ft u ξ‖ ^ 2 ∧ ft v ξ = (1 + (2 * t) ^ 2 * P2 ξ) ^ (-1) • ft u ξ
  have rv := b.rapid
  --> rv : Rapid v
  calc _ ≤ ∫ x, 1 / ‖x - R‖ ^ 2 * v x ^ 2 + 1 / t ^ 2 * (u x - v x) ^ 2 := by
        refine integral_mono_of_nonneg (.of_forall fun _ => by positivity) (by fun_prop) ?_
        --> ⊢ (fun x => …) ≤ᵐ[volume] fun x => …
        filter_upwards [volume.ae_ne R] with x hx
        --> x : Space;  hx : x ≠ R
        --> ⊢ (1 / ‖x - R‖) ^ 2 * (1 + (1 / ‖x - R‖ * t) ^ 2)⁻¹ * u x ^ 2 ≤ 1 / ‖x - R‖ ^ 2 * v x ^ 2 + 1 / t ^ 2 * (u x - v x) ^ 2
        have : 0 < ‖x - R‖ := by simpa [sub_eq_zero]
        generalize ‖x - R‖ = r at this
        --> r : ℝ;  this : 0 < r
        --> ⊢ (1 / r) ^ 2 * (1 + (1 / r * t) ^ 2)⁻¹ * u x ^ 2 ≤ 1 / r ^ 2 * v x ^ 2 + 1 / t ^ 2 * (u x - v x) ^ 2
        refine sub_nonneg.1 ((show 0 ≤ (t ^ 2 * v x - r ^ 2 * (u x - v x)) ^ 2 / (r ^ 2 * t ^ 2 * (r ^ 2 + t ^ 2)) by positivity).trans (le_of_eq ?_)); field_simp; /-> ⊢ (t ^ 2 * v x - r ^ 2 * (u x - v x)) ^ 2 = (r ^ 2 + t ^ 2) * (t ^ 2 * v x ^ 2 + r ^ 2 * (u x - v x) ^ 2) - t ^ 2 * r ^ 2 * u x ^ 2 -/ ring
    _ ≤ 4 * Tm P2 v v + 1 / t ^ 2 * ∫ x, (u x - v x) ^ 2 := by isplit; /-> ⊢ (∫ (a : Space), 1 / ‖a - R‖ ^ 2 * v a ^ 2) + 1 / t ^ 2 * ∫ (a : Space), (u a - v a) ^ 2 ≤ 4 * Tm P2 v v + 1 / t ^ 2 * ∫ (a : Space), (u a - v a) ^ 2 -/ grw [hardyS b R]
    _ = _ := by
        rw [ip_sq, ipS (a.sub b), Tm_sq, ← integral_const_mul, ← integral_const_mul, ← integral_add ((tint2 slow_P2 b).const_mul _) (tint2 (.const _) (a.sub b))]
        --> ⊢ ∫ (a : Space), 4 * (P2 a * ‖ft v a‖ ^ 2) + 1 / t ^ 2 * ‖ft (fun x => u x - v x) a‖ ^ 2 = …
        congr 1; funext ξ; have p := P2_nn ξ
        --> ξ : Space;  p : 0 ≤ P2 ξ
        --> ⊢ 4 * (P2 ξ * ‖ft v ξ‖ ^ 2) + 1 / t ^ 2 * ‖ft (fun x => u x - v x) ξ‖ ^ 2 = (2 * √(P2 ξ)) ^ 2 * (1 + (2 * √(P2 ξ) * t) ^ 2)⁻¹ * ‖ft u ξ‖ ^ 2
        simp only [(h ξ).1, (h ξ).2.1, rpow_neg_one, mul_pow, sq_sqrt p]; field_simp; /-> ⊢ ‖ft u ξ‖ ^ 2 * (4 * P2 ξ * t ^ 2 + (1 + P2 ξ * 2 ^ 2 * t ^ 2 - 1) ^ 2) = P2 ξ * 2 ^ 2 * t ^ 2 * (1 + P2 ξ * 2 ^ 2 * t ^ 2) * ‖ft u ξ‖ ^ 2 -/ ring
def rel (x : ℝ) : ℝ := √(137.036 ^ 2 * x + 137.036 ^ 4) - 137.036 ^ 2
lemma rel_spec {x : ℝ} (h : 0 ≤ x) : 0 ≤ rel x ∧ x = 2 * rel x + rel x ^ 2 / 137.036 ^ 2 := by
  refine ⟨sub_nonneg.2 (le_sqrt_of_sq_le (by nlinarith)), ?_⟩
  --> ⊢ x = 2 * rel x + rel x ^ 2 / 137.036 ^ 2
  have := sq_sqrt (show 0 ≤ 137.036 ^ 2 * x + 137.036 ^ 4 by positivity); unfold rel; /-> this : √(137.036 ^ 2 * x + 137.036 ^ 4) ^ 2 = 137.036 ^ 2 * x + 137.036 ^ 4  ⊢ x = 2 * (√(137.036 ^ 2 * x + 137.036 ^ 4) - 137.036 ^ 2) + (√(137.036 ^ 2 * x + 137.036 ^ 4) - 137.036 ^ 2) ^ 2 / 137.036 ^ 2 -/ linear_combination (-1 / 137.036 ^ 2) * this
@[fun_prop] lemma slow_rel : Slow fun ξ => rel (P2 ξ) := by unfold rel; /-> ⊢ Slow fun ξ => √(137.036 ^ 2 * P2 ξ + 137.036 ^ 4) - 137.036 ^ 2 -/ fun_prop
def Tr (u : Space → ℝ) : ℝ := Tm (fun ξ => rel (P2 ξ)) u u
def ml (ξ : Space) : ℝ := 2 * (2 + rel (P2 ξ) / 137.036 ^ 2)⁻¹
lemma temp_ml : ml.HasTemperateGrowth := by
  refine (congrArg HasTemperateGrowth ?_).mpr ((HasTemperateGrowth.const (2 : ℝ)).mul (temp_inv (temp_P (1 / 137.036) (1 / 4))))
  --> ⊢ ml = (fun x => 2) * fun ξ => (1 + ((1 + (1 / 137.036) ^ 2 * P2 ξ) ^ (1 / 4)) ^ 2)⁻¹
  funext ξ; have p := P2_nn ξ; have s := rel_spec p
  --> ξ : Space;  p : 0 ≤ P2 ξ;  s : 0 ≤ rel (P2 ξ) ∧ P2 ξ = 2 * rel (P2 ξ) + rel (P2 ξ) ^ 2 / 137.036 ^ 2
  --> ⊢ ml ξ = ((fun x => 2) * fun ξ => (1 + ((1 + (1 / 137.036) ^ 2 * P2 ξ) ^ (1 / 4)) ^ 2)⁻¹) ξ
  rw [ml, Pi.mul_apply, ← rpow_natCast (_ ^ (1 / 4 : ℝ)), ← rpow_mul (by positivity), show (1 / 4 * (2 : ℕ) : ℝ) = 1 / 2 by norm_num, ← sqrt_eq_rpow,
    show 1 + (1 / 137.036) ^ 2 * P2 ξ = (1 + rel (P2 ξ) / 137.036 ^ 2) ^ 2 by linear_combination (1 / 137.036 ^ 2) * s.2, sqrt_sq (by have := s.1; positivity)]; /-> ⊢ 2 * (2 + rel (P2 ξ) / 137.036 ^ 2)⁻¹ = 2 * (1 + (1 + rel (P2 ξ) / 137.036 ^ 2))⁻¹ -/ ring
lemma rel_lo (a : Sch u) : ∃ v, Sch v ∧ (∀ ξ, ft v ξ = ml ξ • ft u ξ) ∧ ip v v ≤ ip u u ∧ ∀ R, ∀ z : ℝ, 0 ≤ z → z ≤ 26 → (1 - 8 * z ^ 2 / 36000) / 2 * Tm P2 v v - z * Vc R v ≤ Tr u - z * Vc R u := by
  obtain ⟨v, b, h⟩ := splitS temp_ml (by simp [ml, P2]) a
  --> v : Space → ℝ;  b : Sch v
  --> h : ∀ (ξ : Space), ‖ft v ξ‖ ^ 2 = ml ξ ^ 2 * ‖ft u ξ‖ ^ 2 ∧ ‖ft (fun x => u x - v x) ξ‖ ^ 2 = (1 - ml ξ) ^ 2 * ‖ft u ξ‖ ^ 2 ∧ ft v ξ = ml ξ • ft u ξ
  have rv := b.rapid; have ru := a.rapid; have c := a.sub b
  --> rv : Rapid v;  ru : Rapid u;  c : Sch fun x => u x - v x
  refine ⟨v, b, fun ξ => (h ξ).2.2, ?_, fun R z z0 z1 => ?_⟩
  --> ⊢ ip v v ≤ ip u u
  · rw [ipS a, ipS b]; refine integral_mono ((ft_rap b).pow 2).integrable ((ft_rap a).pow 2).integrable fun ξ => ?_
    --> ξ : Space  ⊢ ‖ft v ξ‖ ^ 2 ≤ ‖ft u ξ‖ ^ 2
    have := (rel_spec (P2_nn ξ)).1
    --> this : 0 ≤ rel (P2 ξ)
    simp only [(h ξ).1, ml]; refine mul_le_of_le_one_left (by positivity) (pow_le_one₀ (by positivity) ?_)
    --> ⊢ 2 * (2 + rel (P2 ξ) / 137.036 ^ 2)⁻¹ ≤ 1
    rw [mul_inv_le_iff₀ (by positivity)]; simp; /-> ⊢ 0 ≤ rel (P2 ξ) / 137.036 ^ 2 -/ positivity
  --> R : Space;  z : ℝ;  z0 : 0 ≤ z;  z1 : z ≤ 26
  have A : ∫ x, z * (1 / ‖x - R‖ * u x ^ 2) ≤ ∫ x, z * (1 / ‖x - R‖ * v x ^ 2) + z * (1 / ‖x - R‖ * (u x - v x) ^ 2) + z ^ 2 / 36000 * (1 / ‖x - R‖ ^ 2 * v x ^ 2) + 36000 * (u x - v x) ^ 2 :=
    integral_mono (by fun_prop) (by fun_prop) fun x => by
      --> x : Space
      --> ⊢ z * (1 / ‖x - R‖ * u x ^ 2) ≤ z * (1 / ‖x - R‖ * v x ^ 2) + z * (1 / ‖x - R‖ * (u x - v x) ^ 2) + z ^ 2 / 36000 * (1 / ‖x - R‖ ^ 2 * v x ^ 2) + 36000 * (u x - v x) ^ 2
      simp only [← one_div_pow]; /-> ⊢ z * (1 / ‖x - R‖ * u x ^ 2) ≤ … + z ^ 2 / 36000 * ((1 / ‖x - R‖) ^ 2 * v x ^ 2) + 36000 * (u x - v x) ^ 2 -/ nlinarith [sq_nonneg (z * (1 / ‖x - R‖) * v x - 36000 * (u x - v x))]
  isplit at A; rw [ip_sq, ipS c] at A
  --> A : z * ∫ (a : Space), 1 / ‖a - R‖ * u a ^ 2 ≤ (((z * ∫ (a : Space), 1 / ‖a - R‖ * v a ^ 2) + z * ∫ (a : Space), 1 / ‖a - R‖ * (u a - v a) ^ 2) + z ^ 2 / 36000 * ∫ (a : Space), 1 / ‖a - R‖ ^ 2 * v a ^ 2) + 36000 * ∫ (ξ : Space), ‖ft (fun x => u x - v x) ξ‖ ^ 2
  have B := kato c R; unfold Vc at *; grw [B, hardyS b R] at A
  --> A : … ≤ (… + z * ∫ (ξ : Space), 2 * √(P2 ξ) * ‖ft (fun x => u x - v x) ξ‖ ^ 2) + z ^ 2 / 36000 * (4 * Tm P2 v v) + …
  --> B : ∫ (x : Space), 1 / ‖x - R‖ * (fun x => u x - v x) x ^ 2 ≤ ∫ (ξ : Space), 2 * √(P2 ξ) * ‖ft (fun x => u x - v x) ξ‖ ^ 2
  --> ⊢ … - z * ∫ (x : Space), 1 / ‖x - R‖ * v x ^ 2 ≤ Tr u - z * ∫ (x : Space), 1 / ‖x - R‖ * u x ^ 2
  have i1 := (tint2 slow_P2 b).const_mul (1 / 2); have i2 := (tint2 (slow_P2.sqrt.const_mul 2) c).const_mul z; have i3 := tint2 (.const 36000) c
  --> i1 : Integrable (fun x => 1 / 2 * (P2 x * ‖ft v x‖ ^ 2)) volume
  --> i2 : Integrable (fun x => z * (2 * √(P2 x) * ‖ft (fun x => u x - v x) x‖ ^ 2)) volume
  --> i3 : Integrable (fun ξ => 36000 * ‖ft (fun x => u x - v x) ξ‖ ^ 2) volume
  have C := integral_mono ((i1.fun_add i2).fun_add i3) (tint2 slow_rel a) fun ξ => by
    --> ξ : Space
    --> ⊢ 1 / 2 * (P2 ξ * ‖ft v ξ‖ ^ 2) + z * (2 * √(P2 ξ) * ‖ft (fun x => u x - v x) ξ‖ ^ 2) + 36000 * ‖ft (fun x => u x - v x) ξ‖ ^ 2 ≤ rel (P2 ξ) * ‖ft u ξ‖ ^ 2
    simp only [(h ξ).1, (h ξ).2.1, ml]
    --> ⊢ 1 / 2 * (P2 ξ * ((2 * (2 + rel (P2 ξ) / 137.036 ^ 2)⁻¹) ^ 2 * ‖ft u ξ‖ ^ 2)) + z * (2 * √(P2 ξ) * ((1 - 2 * (2 + rel (P2 ξ) / 137.036 ^ 2)⁻¹) ^ 2 * ‖ft u ξ‖ ^ 2)) + 36000 * ((1 - 2 * (2 + rel (P2 ξ) / 137.036 ^ 2)⁻¹) ^ 2 * ‖ft u ξ‖ ^ 2) ≤ rel (P2 ξ) * ‖ft u ξ‖ ^ 2
    obtain ⟨s1, s2⟩ := rel_spec (P2_nn ξ); have s3 := sq_sqrt (P2_nn ξ); have s4 := sqrt_nonneg (P2 ξ)
    --> s1 : 0 ≤ rel (P2 ξ);  s2 : P2 ξ = 2 * rel (P2 ξ) + rel (P2 ξ) ^ 2 / 137.036 ^ 2
    --> s3 : √(P2 ξ) ^ 2 = P2 ξ;  s4 : 0 ≤ √(P2 ξ)
    generalize rel (P2 ξ) = T at *; generalize √(P2 ξ) = p at *
    --> T : ℝ;  s1 : 0 ≤ T;  s2 : P2 ξ = 2 * T + T ^ 2 / 137.036 ^ 2;  p : ℝ;  s3 : p ^ 2 = P2 ξ;  s4 : 0 ≤ p
    --> ⊢ 1 / 2 * (P2 ξ * ((2 * (2 + T / 137.036 ^ 2)⁻¹) ^ 2 * ‖ft u ξ‖ ^ 2)) + z * (2 * p * ((1 - 2 * (2 + T / 137.036 ^ 2)⁻¹) ^ 2 * ‖ft u ξ‖ ^ 2)) + 36000 * ((1 - 2 * (2 + T / 137.036 ^ 2)⁻¹) ^ 2 * ‖ft u ξ‖ ^ 2) ≤ T * ‖ft u ξ‖ ^ 2
    have k : z * (2 * p) + 36000 ≤ T + 2 * 137.036 ^ 2 := by
      have : 52 * p ≤ T + 1557 := le_of_sq_le_sq (by rw [mul_pow, s3, s2]; ring_nf; nlinarith [sq_nonneg (T - 1340)]) (by positivity)
      nlinarith
    have e : T = 1 / 2 * P2 ξ * (2 * (2 + T / 137.036 ^ 2)⁻¹) ^ 2 + (T + 2 * 137.036 ^ 2) * (1 - 2 * (2 + T / 137.036 ^ 2)⁻¹) ^ 2 := by rw [s2]; field_simp; /-> ⊢ T * (2 * 137.036 ^ 2 + T) ^ 2 = T * 2 * 137.036 ^ 2 * (2 * 137.036 ^ 2 + T) + (T + 2 * 137.036 ^ 2) * (2 * 137.036 ^ 2 + T - 2 * 137.036 ^ 2) ^ 2 -/ ring
    linear_combination ((1 - 2 * (2 + T / 137.036 ^ 2)⁻¹) ^ 2 * ‖ft u ξ‖ ^ 2) * k - ‖ft u ξ‖ ^ 2 * e
  --> C : ∫ (x : Space), 1 / 2 * (P2 x * ‖ft v x‖ ^ 2) + z * (2 * √(P2 x) * ‖ft (fun x => u x - v x) x‖ ^ 2) + 36000 * ‖ft (fun x => u x - v x) x‖ ^ 2 ≤ ∫ (x : Space), rel (P2 x) * ‖ft u x‖ ^ 2
  rw [integral_add (i1.fun_add i2) i3, integral_add i1 i2] at C; simp only [integral_const_mul] at C
  --> C : ((1 / 2 * ∫ (a : Space), P2 a * ‖ft v a‖ ^ 2) + z * ∫ (a : Space), 2 * √(P2 a) * ‖ft (fun x => u x - v x) a‖ ^ 2) + 36000 * ∫ (a : Space), ‖ft (fun x => u x - v x) a‖ ^ 2 ≤ …
  simp only [Tr, Tm_sq] at *; /-> B : ∫ (x : Space), 1 / ‖x - R‖ * (u x - v x) ^ 2 ≤ ∫ (ξ : Space), 2 * √(P2 ξ) * ‖ft (fun x => u x - v x) ξ‖ ^ 2;  A : … ≤ … + z ^ 2 / 36000 * (4 * ∫ (ξ : Space), P2 ξ * ‖ft v ξ‖ ^ 2) + …  ⊢ ((1 - 8 * z ^ 2 / 36000) / 2 * ∫ (ξ : Space), P2 ξ * ‖ft v ξ‖ ^ 2) - … ≤ (∫ (ξ : Space), rel (P2 ξ) * ‖ft u ξ‖ ^ 2) - … -/ linarith
lemma solve {n : ℕ} (B : ℕ → ℕ → ℝ) (h : ∀ t, (∀ m < n, vm n t B m = 0) → dt n t t ≤ 0) (v : ℕ → ℝ) : ∃ t, ∀ m < n, vm n t B m = v m := by
  let X (t : Fin n → ℝ) (k : ℕ) : ℝ := if h : k < n then t ⟨k, h⟩ else 0
  let L := Matrix.vecMulLinear (Matrix.of fun k m : Fin n => B k m)
  have e (t) (m : Fin n) : vm n (X t) B m = L t m := by simp [vm, sum_range, X, L, Matrix.vecMul, dotProduct]
  obtain ⟨t, ht⟩ := L.surjective_of_injective ((injective_iff_map_eq_zero L).2 fun t z => by
    --> t : Fin n → ℝ;  z : L t = 0  ⊢ t = 0
    have := (h (X t) fun m hm => by rw [e t ⟨m, hm⟩, z]; rfl).antisymm dt_nonneg
    --> this : dt n (X t) (X t) = 0
    exact dotProduct_self_eq_zero.1 (by simpa [dt, sum_range, X, dotProduct] using this)) fun m => v m
  --> t : Fin n → ℝ;  ht : L t = fun m => v ↑m
  exact ⟨X t, fun m hm => by rw [e t ⟨m, hm⟩, ht]⟩
lemma count (R : Space) {z : ℝ} (z0 : 0 < z) (z1 : z ≤ 26) (n k : ℕ) (hk : (hydrogenShells n).card ≤ k) :
    IndexLE Sch (fun u => Tr u - z * Vc R u + z ^ 2 / (2 * (1 - 8 * z ^ 2 / 36000) * (n + 1) ^ 2) * ip u u) k := by
  have X (u : Space → ℝ) : Sch u → _ := rel_lo
  --> X : ∀ (u : Space → ℝ), Sch u → ∃ v, Sch v ∧ (∀ (ξ : Space), ft v ξ = ml ξ • ft u ξ) ∧ ip v v ≤ ip u u ∧ ∀ (R : Space) (z : ℝ), 0 ≤ z → z ≤ 26 → (1 - 8 * z ^ 2 / 36000) / 2 * Tm P2 v v - z * Vc R v ≤ Tr u - z * Vc R u
  choose! lo s e le h using X
  --> lo : (Space → ℝ) → Space → ℝ;  s : ∀ (u : Space → ℝ), Sch u → Sch (lo u)
  --> e : ∀ (u : Space → ℝ), Sch u → ∀ (ξ : Space), ft (lo u) ξ = ml ξ • ft u ξ
  --> le : ∀ (u : Space → ℝ), Sch u → ip (lo u) (lo u) ≤ ip u u
  --> h : ∀ (u : Space → ℝ), Sch u → ∀ (R : Space) (z : ℝ), 0 ≤ z → z ≤ 26 → (1 - 8 * z ^ 2 / 36000) / 2 * Tm P2 (lo u) (lo u) - z * Vc R (lo u) ≤ Tr u - z * Vc R u
  have β0 : 0 < 1 - 8 * z ^ 2 / 36000 := by nlinarith
  have Z0 := div_pos z0 β0
  --> Z0 : 0 < z / (1 - 8 * z ^ 2 / 36000)
  have r (q) (hq : q ∈ hydrogenShells n) : Rapid fun x => hydrogenState (z / (1 - 8 * z ^ 2 / 36000)) q (x - R) := (trial_hydrogenState Z0 hq).rapid.comp (by fun_prop)
  refine .of_conditions ⟨sch_z, sch_cl⟩ (hydrogenShells n) (fun q u => ip (fun x => hydrogenState (z / (1 - 8 * z ^ 2 / 36000)) q (x - R)) (lo u)) (fun q hq t f g a b => ?_) hk fun u a o => ?_
  --> q : ℕ × ℤ × ℕ;  hq : q ∈ hydrogenShells n;  t : ℝ;  f g : Space → ℝ;  a : Sch f;  b : Sch g
  --> ⊢ (fun u => ip (fun x => hydrogenState (z / (1 - 8 * z ^ 2 / 36000)) q (x - R)) (lo u)) (t • f + g) = t * (fun u => ip (fun x => hydrogenState (z / (1 - 8 * z ^ 2 / 36000)) q (x - R)) (lo u)) f + (fun u => ip (fun x => hydrogenState (z / (1 - 8 * z ^ 2 / 36000)) q (x - R)) (lo u)) g
  · have c := sch_cl t f g a b
    --> c : Sch fun x => t * f x + g x
    change ip _ (lo fun x => t * f x + g x) = _
    --> ⊢ ip … (lo fun x => t * f x + g x) = …
    rw [← bip.lin t _ _ _ (s _ a).rapid (s _ b).rapid (r q hq), ← parsS (r q hq) (s _ c), ← parsS (r q hq) (sch_cl t _ _ (s _ a) (s _ b))]
    --> ⊢ ∫ (ξ : Space), inner ℝ (ft … ξ) (ft (lo fun x => t * f x + g x) ξ) = ∫ (ξ : Space), inner ℝ (ft … ξ) (ft (fun x => t * lo f x + lo g x) ξ)
    simp only [e _ c, ft_lin t a b, ft_lin t (s _ a) (s _ b), e _ a, e _ b, smul_add, smul_comm t]
  --> u : Space → ℝ;  a : Sch u
  --> o : ∀ a ∈ hydrogenShells n, ip (fun x => hydrogenState (z / (1 - 8 * z ^ 2 / 36000)) a (x - R)) (lo u) = 0
  --> ⊢ 0 ≤ Tr u - z * Vc R u + z ^ 2 / (2 * (1 - 8 * z ^ 2 / 36000) * (↑n + 1) ^ 2) * ip u u
  have H := (s _ a).trial.le_form₁ (by fun_prop) (fun q hq => (r q hq).weight) fun g hg => hydrogen_shells Z0 R n hg
  --> H : (bohrLevel (z / (1 - 8 * z ^ 2 / 36000)) n * ∫ (x : Space), lo u x ^ 2) - ∑ a ∈ hydrogenShells n, (bohrLevel (z / (1 - 8 * z ^ 2 / 36000)) n - bohrLevel (z / (1 - 8 * z ^ 2 / 36000)) (a.2.2 + a.1)) * (∫ (x : Space), hydrogenState (z / (1 - 8 * z ^ 2 / 36000)) a (x - R) * lo u x) ^ 2 ≤ form₁ (fun x => -(z / (1 - 8 * z ^ 2 / 36000)) / ‖x - R‖) (lo u) (lo u)
  rw [sum_eq_zero fun q hq => by have := o q hq; simp only [ip] at this; simp [this], form₁_self (by fun_prop) (s _ a).trial, Tm_grad (s _ a), ip_sq, bohrLevel] at H
  --> H : -(z / (1 - 8 * z ^ 2 / 36000) / (↑n + 1)) ^ 2 / 2 * ip (lo u) (lo u) - 0 ≤ Tm P2 (lo u) (lo u) / 2 + ∫ (x : Space), … * lo u x ^ 2
  have V (c : ℝ) : ∫ x, c / ‖x - R‖ * lo u x ^ 2 = c * Vc R (lo u) := by rw [Vc, ← integral_const_mul]; congr 1; funext x; /-> x : Space  ⊢ c / ‖x - R‖ * lo u x ^ 2 = c * (1 / ‖x - R‖ * lo u x ^ 2) -/ ring
  rw [V] at H; grw [← h _ a R z z0.le z1, ← le _ a]
  --> H : … ≤ Tm P2 (lo u) (lo u) / 2 + -(z / (1 - 8 * z ^ 2 / 36000)) * Vc R (lo u)
  --> ⊢ 0 ≤ (1 - 8 * z ^ 2 / 36000) / 2 * Tm P2 (lo u) (lo u) - z * Vc R (lo u) + … * ip (lo u) (lo u)
  generalize 1 - 8 * z ^ 2 / 36000 = β at *
  --> β : ℝ;  β0 : 0 < β;  Z0 : 0 < z / β
  --> r : ∀ q ∈ hydrogenShells n, Rapid fun x => hydrogenState (z / β) q (x - R)
  --> o : ∀ a ∈ hydrogenShells n, ip (fun x => hydrogenState (z / β) a (x - R)) (lo u) = 0
  --> H : -(z / β / (↑n + 1)) ^ 2 / 2 * ip (lo u) (lo u) - 0 ≤ Tm P2 (lo u) (lo u) / 2 + -(z / β) * Vc R (lo u)
  --> ⊢ 0 ≤ β / 2 * Tm P2 (lo u) (lo u) - z * Vc R (lo u) + z ^ 2 / (2 * β * (↑n + 1) ^ 2) * ip (lo u) (lo u)
  refine (mul_nonneg β0.le (sub_nonneg.2 H)).trans (le_of_eq ?_); field_simp; /-> ⊢ β * (β * Tm P2 (lo u) (lo u) + -(2 * z * Vc R (lo u))) * (↑n + 1) ^ 2 - (-(z ^ 2 * ip (lo u) (lo u)) - β ^ 2 * 2 * (↑n + 1) ^ 2 * 0) = β * (↑n + 1) ^ 2 * (β * Tm P2 (lo u) (lo u) - 2 * z * Vc R (lo u)) + z ^ 2 * ip (lo u) (lo u) -/ ring
end Z
end
end

-- Module Down
section
noncomputable section
namespace Z
open QM Finset Real Function
section
variable {E F : Type} [NormedAddCommGroup E] [NormedSpace ℝ E] [MeasureSpace E] [BorelSpace E] [FiniteDimensional ℝ E] [(volume : Measure E).IsAddHaarMeasure]
  [NormedAddCommGroup F] [NormedSpace ℝ F] [MeasureSpace F] [BorelSpace F] [FiniteDimensional ℝ F] [(volume : Measure F).IsAddHaarMeasure]
lemma ip_sl (s : Slice E F) {f g : F → ℝ} (a : Rapid f) (b : Rapid g) : Integrable (fun x => ip (fun y => f (s.put x y)) fun y => g (s.put x y)) s.rest ∧ ∫ x, (ip (fun y => f (s.put x y)) fun y => g (s.put x y)) ∂s.rest = ip f g :=
  s.fubini (G := fun x => f x * g x) (by fun_prop)
/-- cross terms between spectators -/
lemma cross {ι : Type} [DecidableEq ι] (J : Finset ι) (hJ : J.card = 5) {B} (b : Bi (E := E) B) (p : ∀ f, Rapid f → 0 ≤ B f f)
    (a c : ι → E → ℝ) (ra : ∀ j, Rapid (a j)) (rc : ∀ j, Rapid (c j)) (Q : ι → (E → ℝ) → E → ℝ) (rq : ∀ j f, Rapid f → Rapid (Q j f))
    (qs : ∀ j ∈ J, ∀ f g, Rapid f → Rapid g → B (Q j f) g = B f (Q j g)) (qa : ∀ j ∈ J, Q j (a j) = a j) (qc : ∀ j ∈ J, Q j (c j) = fun _ => 0)
    (qq : ∀ j ∈ J, ∀ k ∈ J, k ≠ j → Q j (Q k (a j)) = Q k (a j)) :
    B (fun x => ∑ j ∈ J, (a j x + c j x)) (fun x => ∑ j ∈ J, (a j x + c j x)) ≤ ∑ j ∈ J, (1.04 * B (fun x => a j x + c j x) (fun x => a j x + c j x) + 4 * B (c j) (c j) + ∑ k ∈ J.erase j, (B (Q k (a j)) (Q k (a j)) + 100 * B (Q k (c j)) (Q k (c j)))) := by
  have r (j) := (ra j).add (rc j)
  --> r : ∀ (j : ι), Rapid fun x => a j x + c j x
  rw [b.suml J r (b.dsum J r)]; simp only [b.sumr J r (r _)]
  --> ⊢ (∑ x ∈ J, ∑ a_1 ∈ J, B (fun x_1 => a x x_1 + c x x_1) fun x => a a_1 x + c a_1 x) ≤ …
  let T (j k) : ℝ := 0.01 * B (a j) (a j) + B (c j) (c j) + (B (Q k (a j)) (Q k (a j)) + 100 * B (Q k (c j)) (Q k (c j)))
  have m (j) (hj : j ∈ J) (k) : 2 * B (a j) (c k) ≤ 0.01 * B (a j) (a j) + 100 * B (Q j (c k)) (Q j (c k)) := by
    have := b.young p (t := 1 / 100) (by norm_num) (ra j) (rq j _ (rc k))
    --> this : 2 * B (a j) (Q j (c k)) ≤ 1 / 100 * B (a j) (a j) + 1 / (1 / 100) * B (Q j (c k)) (Q j (c k))
    rw [← qs j hj _ _ (ra j) (rc k), qa j hj] at this; norm_num at this ⊢; /-> this : 2 * B (a j) (c k) ≤ 1 / 100 * B (a j) (a j) + 100 * B (Q j (c k)) (Q j (c k))  ⊢ 2 * B (a j) (c k) ≤ 1 / 100 * B (a j) (a j) + 100 * B (Q j (c k)) (Q j (c k)) -/ linarith
  have off : ∀ j ∈ J, ∀ k ∈ J.erase j, B (fun x => a j x + c j x) (fun x => a k x + c k x) ≤ (T j k + T k j) / 2 := fun j hj k hk => by
    --> j : ι;  hj : j ∈ J;  k : ι;  hk : k ∈ J.erase j
    --> ⊢ (B (fun x => a j x + c j x) fun x => a k x + c k x) ≤ (T j k + T k j) / 2
    obtain ⟨n, hk⟩ := mem_erase.1 hk
    --> n : k ≠ j;  hk : k ∈ J
    rw [b.addl (ra j) (rc j) (r k), b.addr (ra k) (rc k) (ra j), b.addr (ra k) (rc k) (rc j), b.symm _ _ (rc j) (ra k)]
    --> ⊢ B (a j) (a k) + B (a j) (c k) + (B (a k) (c j) + B (c j) (c k)) ≤ (T j k + T k j) / 2
    have h1 := b.young p one_pos (rq k _ (ra j)) (rq j _ (ra k))
    --> h1 : 2 * B (Q k (a j)) (Q j (a k)) ≤ 1 * B (Q k (a j)) (Q k (a j)) + 1 / 1 * B (Q j (a k)) (Q j (a k))
    rw [← qs j hj _ _ (rq k _ (ra j)) (ra k), qq j hj k hk n, qs k hk _ (a k) (ra j) (ra k), qa k hk] at h1
    --> h1 : 2 * B (a j) (a k) ≤ 1 * B (Q k (a j)) (Q k (a j)) + 1 / 1 * B (Q j (a k)) (Q j (a k))
    simp only [T]; /-> ⊢ … ≤ (1e-2 * B (a j) (a j) + B (c j) (c j) + (B (Q k (a j)) (Q k (a j)) + 100 * B (Q k (c j)) (Q k (c j))) + (1e-2 * B (a k) (a k) + B (c k) (c k) + (B (Q j (a k)) (Q j (a k)) + 100 * B (Q j (c k)) (Q j (c k))))) / 2 -/ linarith [m j hj k, m k hk j, b.young p one_pos (rc j) (rc k)]
  have sw : ∑ j ∈ J, ∑ k ∈ J.erase j, T k j = ∑ j ∈ J, ∑ k ∈ J.erase j, T j k := sum_comm' (by simp; /-> ⊢ ∀ (x y : ι), x ∈ J ∧ ¬y = x ∧ y ∈ J ↔ (¬x = y ∧ x ∈ J) ∧ y ∈ J -/ grind)
  have o := sum_le_sum fun j hj => sum_le_sum (off j hj)
  --> o : (∑ i ∈ J, ∑ i_1 ∈ J.erase i, B (fun x => a i x + c i x) fun x => a i_1 x + c i_1 x) ≤ ∑ i ∈ J, ∑ i_1 ∈ J.erase i, (T i i_1 + T i_1 i) / 2
  simp only [← sum_div, sum_add_distrib, sw, add_self_div_two] at o
  --> o : … ≤ ∑ x ∈ J, ∑ x_1 ∈ J.erase x, T x x_1
  rw [sum_congr rfl fun j hj => (add_sum_erase J _ hj).symm, sum_add_distrib]; grw [o]; rw [← sum_add_distrib]
  --> ⊢ ∑ x ∈ J, ((B (fun x_1 => a x x_1 + c x x_1) fun x_1 => a x x_1 + c x x_1) + ∑ x_1 ∈ J.erase x, T x x_1) ≤ …
  refine sum_le_sum fun j hj => ?_
  --> j : ι;  hj : j ∈ J
  --> ⊢ (B (fun x => a j x + c j x) fun x => a j x + c j x) + ∑ x ∈ J.erase j, T j x ≤ … + …
  have z := qs j hj _ _ (ra j) (rc j); rw [qa j hj, qc j hj, b.zr (ra j)] at z
  --> z : B (a j) (c j) = 0
  simp only [T]; rw [sum_add_distrib, sum_const, card_erase_of_mem hj, hJ, b.addsq (ra j) (rc j), b.symm _ _ (rc j) (ra j), z]
  --> ⊢ B (a j) (a j) + 2 * 0 + B (c j) (c j) + ((5 - 1) • (1e-2 * B (a j) (a j) + B (c j) (c j)) + ∑ x ∈ J.erase j, (B (Q x (a j)) (Q x (a j)) + 100 * B (Q x (c j)) (Q x (c j)))) ≤ 1.04 * (B (a j) (a j) + 2 * 0 + B (c j) (c j)) + 4 * B (c j) (c j) + …
  simp; /-> ⊢ B (a j) (a j) + B (c j) (c j) + (4 * (1e-2 * B (a j) (a j)) + 4 * B (c j) (c j) + …) ≤ 1.04 * (B (a j) (a j) + B (c j) (c j)) + 4 * B (c j) (c j) + ∑ x ∈ J.erase j, (B (Q x (a j)) (Q x (a j)) + 100 * B (Q x (c j)) (Q x (c j))) -/ linarith [p _ (rc j)]
end
variable {N : ℕ} {O : Op} {i j k : Fin N} {ψ φ : Config N → ℝ}
lemma app_sl (x : Config N) : (fun y => app i O ψ (update x i y)) = O fun y => ψ (update x i y) := by simp [app]
lemma ip_app (g : Good O) (a : Rapid φ) (b : Rapid ψ) : Integrable (fun x => ip (fun y => φ (update x i y)) (O fun y => ψ (update x i y))) (Slice.one i).rest ∧ ∫ x, ip (fun y => φ (update x i y)) (O fun y => ψ (update x i y)) ∂(Slice.one i).rest = ip φ (app i O ψ) := by
  simpa only [Slice.one_put, app_sl] using ip_sl (.one i) a (g.rapN N i ψ b)
lemma lin_app (g : Good O) (l : Lin O) (i : Fin N) : Lin (app i O) := ⟨g.rapN N i, fun t f h a b => funext fun x => congrFun (g.lin t _ _ (rapid_up a x i) (rapid_up b x i)) _, fun f h a b => by
  --> ⊢ ip f (app i O h) = ip h (app i O f)
  rw [← (ip_app g a b).2, ← (ip_app g b a).2]; congr 1; funext x; /-> x : Config N  ⊢ ip (fun y => f (update x i y)) (O fun y => h (update x i y)) = ip (fun y => h (update x i y)) (O fun y => f (update x i y)) -/ exact l.sym _ _ (rapid_up a x i) (rapid_up b x i)⟩
variable {e : ℕ → Space → ℝ} {n : ℕ}
def Pj (n : ℕ) (e : ℕ → Space → ℝ) : Op := fun u => lc n (co e u) e
lemma good_Pj (o : ON n e) : Good (Pj n e) := Good.sum n (O := fun a u x => ip (e a) u * e a x) fun a => good_rank (o.rap a) (o.rap a)
lemma good_res (o : ON n e) : Good (res n e) := by
  have := good_id.add ((good_Pj o).mul (-1)); simp only [neg_mul, one_mul, ← sub_eq_add_neg] at this; /-> this : Good fun u x => u x - Pj n e u x -/ exact this
lemma ip_res (o : ON n e) {f g} (a : Rapid f) (b : Rapid g) : ip f (res n e g) = ip f g - dt n (co e f) (co e g) := by
  unfold res; /-> ⊢ (ip f fun x => g x - lc n (co e g) e x) = ip f g - dt n (co e f) (co e g) -/ rw [bip.subr b (rapid_lc o.rap) a, ip_comm f (lc _ _ _), o.lcl a, dt_comm]
lemma lin_res (o : ON n e) : Lin (res n e) := ⟨(good_res o).rap, (good_res o).lin, fun f g a b => by rw [ip_res o a b, ip_res o b a, ip_comm, dt_comm]⟩
lemma lin_Pj (o : ON n e) : Lin (Pj n e) := ⟨(good_Pj o).rap, (good_Pj o).lin, fun f g a b => by rw [ip_comm f, ip_comm g, Pj, Pj, o.lcl a, o.lcl b, dt_comm]⟩
lemma QQ (o : ON n e) (h : Rapid ψ) : app j (res n e) (app j (res n e) ψ) = app j (res n e) ψ := by
  funext x; rw [app, app_sl]; /-> x : Config N  ⊢ res n e (res n e fun y => ψ (update x j y)) (x j) = app j (res n e) ψ x -/ exact sub_eq_self.2 (sum_eq_zero fun a ha => by rw [co, o.cores (rapid_up h x j) (mem_range.1 ha), zero_mul])
lemma QP (o : ON n e) : app j (res n e) (app j (Pj n e) ψ) = fun _ => 0 := by
  funext x; rw [app, app_sl, res, sub_eq_zero]; unfold Pj; rw [lc, lc]; refine sum_congr rfl fun a ha => ?_; congr 1; /-> x : Config N;  a : ℕ;  ha : a ∈ range n  ⊢ co e (fun y => ψ (update x j y)) a = co e (lc n (co e fun y => ψ (update x j y)) e) a -/ exact (o.colc (mem_range.1 ha)).symm
def ps (h : i ≠ j) : Slice (Config 2) (Config N) := .several ![i, j] (Slice.injective_pair h)
lemma ps_get (h : i ≠ j) (x) : (ps h).get x = ![x i, x j] := by funext a; /-> a : Fin 2  ⊢ (ps h).get x a = ![x i, x j] a -/ fin_cases a <;> rfl
lemma ps_put (h : i ≠ j) (x y) : (ps h).put x y = update (update x i (y 0)) j (y 1) :=
  Slice.several_put_eq _ (fun a => by fin_cases a <;> simp [h]) fun k hk => by have a := hk 0; have b := hk 1; simp at a b; /-> a : ¬k = i;  b : ¬k = j  ⊢ update (update x i (y 0)) j (y 1) k = x k -/ simp [a, b]
lemma rapid_2 {G : Config 2 → ℝ} (h : Rapid G) : Rapid fun p : Space × Space => G ![p.1, p.2] :=
  h.comp (proper_clm (A := fun p : Space × Space => ![p.1, p.2]) (.prod (.proj 0) (.proj 1)) (.pi fun a => by fin_cases a <;> simp <;> fun_prop) 0 (by simp))
lemma app_res (x) : app j (res n e) ψ x = ψ x - lc n (fun a => e a (x j)) (fun a x => ip (e a) fun y => ψ (update x j y)) x := by simp [app, res, lc, co, mul_comm]
lemma Lin.sub {E : Type} [NormedAddCommGroup E] [NormedSpace ℝ E] [MeasureSpace E] [BorelSpace E] [FiniteDimensional ℝ E] [(volume : Measure E).IsAddHaarMeasure] {O} (l : Lin (E := E) O) {f g} (a : Rapid f) (b : Rapid g) : O (fun x => f x - g x) = fun x => O f x - O g x := by simpa [neg_add_eq_sub] using l.lin (-1) g f b a
lemma commQ (o : ON n e) (g : Good O) (l : Lin O) (h : i ≠ j) (r : Rapid ψ) : app i O (app j (res n e) ψ) = app j (res n e) (app i O ψ) := by
  funext x
  --> x : Config N  ⊢ app i O (app j (res n e) ψ) x = app j (res n e) (app i O ψ) x
  have H : Rapid fun p : Space × Space => ψ (update (update x i p.1) j p.2) := by simpa [ps_put] using rapid_2 (rapid_put (ps h) r x)
  have R (a) : Rapid fun y => ∫ z, e a z * ψ (update (update x i y) j z) := rapid_int (H.slow_mul ((o.rap a).slow.comp (.snd .id)))
  rw [app_res, app]; simp only [app_res, update_of_ne h.symm]
  --> ⊢ O (fun y => ψ (update x i y) - lc n (fun a => e a (x j)) (fun a x => ip (e a) fun y => ψ (update x j y)) (update x i y)) (x i) = app i O ψ x - lc n (fun a => e a (x j)) (fun a x => ip (e a) fun y => app i O ψ (update x j y)) x
  refine (congrFun (l.sub (rapid_up r x i) (rapid_lc (n := n) (c := fun a => e a (x j)) R)) _).trans ?_
  --> ⊢ O (fun y => ψ (update x i y)) (x i) - O (lc n (fun a => e a (x j)) fun a y => ∫ (z : Space), e a z * ψ (update (update x i y) j z)) (x i) = …
  rw [l.lc R]; congr 1; refine sum_congr rfl fun a _ => ?_; congr 1
  --> a : ℕ;  x✝ : a ∈ range n  ⊢ (fun a => O fun y => …) a (x i) = … a x
  refine (g.com _ _ (o.rap a) H _).2.trans ?_
  --> ⊢ ∫ (y : Space), e a y * O (fun x_1 => ψ (update (update x i (x_1, y).1) j (x_1, y).2)) (x i) = …
  simp only [ip, app, update_of_ne h, update_comm h]
def Bop (h : i ≠ j) (A c : ℕ → Config 2 → ℝ) (ψ : Config N → ℝ) (x : Config N) : ℝ := lc 25 (co c fun y => ψ ((ps h).put x y)) A ((ps h).get x)
variable {A A' c : ℕ → Config 2 → ℝ}
lemma rapid_Bop (h : i ≠ j) (a : ∀ I, Rapid (A I)) (b : ∀ I, Rapid (c I)) (r : Rapid ψ) : Rapid (Bop h A c ψ) :=
  rcg (Rapid.sum (range 25) fun I _ => rapid_shop (ps h) (a I) (b I) r) (by funext x; /-> x : Config N  ⊢ Bop h A c ψ x = ∑ i_1 ∈ range 25, shop (ps h) (A i_1) (c i_1) ψ x -/ simp [Bop, lc, co, shop, mul_comm])
lemma Bop_sl (h : i ≠ j) (x) : (fun y => Bop h A c ψ ((ps h).put x y)) = lc 25 (co c fun y => ψ ((ps h).put x y)) A := by simp [Bop]
lemma up0 (y : Config 2) (z) : update y 0 z = ![z, y 1] := by funext a; fin_cases a <;> rfl
lemma up1 (y : Config 2) (z) : update y 1 z = ![y 0, z] := by funext a; fin_cases a <;> rfl
lemma app_Bop0 (g : Good O) (l : Lin O) (h : i ≠ j) (a : ∀ I, Rapid (A I)) : app i O (Bop h A c ψ) = Bop h (fun I => app 0 O (A I)) c ψ := by
  funext x; rw [Bop, ← (lin_app g l 0).lc a]; /-> x : Config N  ⊢ app i O (Bop h A c ψ) x = app 0 O (lc 25 (co c fun y => ψ ((ps h).put x y)) A) ((ps h).get x) -/ simp [app, Bop, ps_put, ps_get, up0, h.symm]
lemma app_Bop1 (g : Good O) (l : Lin O) (h : i ≠ j) (a : ∀ I, Rapid (A I)) : app j O (Bop h A c ψ) = Bop h (fun I => app 1 O (A I)) c ψ := by
  funext x; rw [Bop, ← (lin_app g l 1).lc a]; /-> x : Config N  ⊢ app j O (Bop h A c ψ) x = app 1 O (lc 25 (co c fun y => ψ ((ps h).put x y)) A) ((ps h).get x) -/ simp [app, Bop, ps_put, ps_get, up1, h, update_comm h]
lemma Q_Bop (o : ON n e) (h : i ≠ j) (hi : i ≠ k) (hj : j ≠ k) (b : ∀ I, Rapid (c I)) (r : Rapid ψ) : app k (res n e) (Bop h A c ψ) = Bop h A c (app k (res n e) ψ) := by
  funext x
  --> x : Config N  ⊢ app k (res n e) (Bop h A c ψ) x = Bop h A c (app k (res n e) ψ) x
  have cm (y z) : (ps h).put (update x k z) y = update ((ps h).put x y) k z := by simp only [ps_put, update_comm hi, update_comm hj]
  have H : Slow fun p : Config 2 × Space => ψ (update ((ps h).put x p.1) k p.2) := by
    simpa using r.slow.comp ((tput (Slice.one k)).comp (.prodMk ((tput (ps h)).comp (.prodMk (.const x) (.fst .id))) (.snd .id)))
  have J (I a) := rint (((b I).tensor (o.rap a)).mul_slow H)
  --> J : ∀ (I a : ℕ), Integrable (fun x_1 => c I x_1.1 * e a x_1.2 * ψ (update ((ps h).put x x_1.1) k x_1.2)) (volume.prod volume)
  have j1 (I a) : Integrable fun y => c I y * ∫ z, e a z * ψ (update ((ps h).put x y) k z) := by simpa [← integral_const_mul, mul_assoc] using (J I a).integral_prod_left
  have j2 (I a) : Integrable fun z => e a z * ∫ y, c I y * ψ (update ((ps h).put x y) k z) := by simpa [← integral_const_mul, mul_assoc, mul_left_comm] using (J I a).integral_prod_right
  have pk (y) : (ps h).put x y k = x k := by simp [ps_put, hi.symm, hj.symm]
  simp only [Bop, app_res, lc, co, ip, cm, pk, ps_get, update_of_ne hi, update_of_ne hj, mul_sub, mul_sum, mul_left_comm (c _ _)]
  simp only [← mul_assoc (e _ _) (∫ _, _)]
  simp only [fun a => integral_finsetSum (range 25) fun I _ => (j2 I a).mul_const (A I ![x i, x j]), integral_mul_const,
    fun I => integral_sub ((b I).mul_slow (rapid_put (ps h) r x).slow).integrable (integrable_finsetSum (range n) fun a _ => (j1 I a).const_mul (e a (x k))),
    fun I => integral_finsetSum (range n) fun a _ => (j1 I a).const_mul (e a (x k)), integral_const_mul, sub_mul, sum_sub_distrib, sum_mul, mul_sum]
  congr 1; rw [sum_comm]; sc; /-> x✝² : x✝³ ∈ range 25;  x✝ : x✝¹ ∈ range n  ⊢ e x✝¹ (x k) * ((∫ (a : Space), e x✝¹ a * ∫ (y : Config 2), c x✝³ y * ψ (update ((ps h).put x y) k a)) * A x✝³ ![x i, x j]) = (e x✝¹ (x k) * ∫ (a : Config 2), c x✝³ a * ∫ (z : Space), e x✝¹ z * ψ (update ((ps h).put x a) k z)) * A x✝³ ![x i, x j] -/ rw [swap_bdd (b _) (o.rap _) H, mul_assoc]
/-- the mean of a function of a pair's wave function -/
def PL (h : i ≠ j) (ψ : Config N → ℝ) (q : (Config 2 → ℝ) → ℝ) : ℝ := ∫ x, (q fun y => ψ ((ps h).put x y)) ∂(ps h).rest
lemma lifts_B (g : Good O) (l : Lin O) (h : i ≠ j) (a : ∀ I, Rapid (A I)) (b : ∀ I, Rapid (c I)) (r : Rapid ψ) :
    (ps h).Lifts ψ (fun u => ip (lc 25 (co c u) A) (app 0 O (lc 25 (co c u) A))) (ip (Bop h A c ψ) (app i O (Bop h A c ψ))) := by
  simpa only [Slice.Lifts, Bop_sl, app_Bop0 g l h a, (lin_app g l 0).lc a] using ip_sl (ps h) (rapid_Bop h a b r) (rapid_Bop h (fun I => g.rapN 2 0 _ (a I)) b r)
lemma down (o : ON n e) (g : Good O) (l : Lin O) (pos : ∀ f, Rapid f → 0 ≤ ip f (O f)) (a : ∀ I, Rapid (A I)) (b : ∀ I, Rapid (c I))
    {X : ℕ → ℕ → ℝ} {C : ℝ}
    (h1 : ∀ t, 1.04 * ip (lc 25 t A) (app 0 O (lc 25 t A)) + 4 * ip (app 1 (Pj n e) (lc 25 t A)) (app 0 O (app 1 (Pj n e) (lc 25 t A))) ≤ bil 25 X t t)
    (h2 : ∀ u, Rapid u → ip (lc 25 (co c u) A) (app 0 O (lc 25 (co c u) A)) + 100 * ip (app 1 (Pj n e) (lc 25 (co c u) A)) (app 0 O (app 1 (Pj n e) (lc 25 (co c u) A))) ≤ C * ip u u)
    {ψ : Config 6 → ℝ} (r : Rapid ψ) (i : Fin 6) : ∃ Ξ, Rapid Ξ ∧ 2 * ip Ξ ψ + ip Ξ (app i O Ξ) ≤
    ∑ j ∈ univ.erase i, (2 * ∑ I ∈ range 25, rdm₂ ψ i j (c I) (A I) + ∑ I ∈ range 25, ∑ J ∈ range 25, X I J * rdm₂ ψ i j (c I) (c J) + ∑ k ∈ (univ.erase i).erase j, C * ip ψ (app k (res n e) ψ)) := by
  let f (j) : Config 6 → ℝ := if h : i ≠ j then Bop h A c ψ else fun _ => 0
  have rf (j) : Rapid (f j) := by unfold f; split; exact rapid_Bop _ a b r; /-> h✝ : ¬i ≠ j  ⊢ Rapid fun x => 0 -/ exact .zero
  have LQ {N} (j : Fin N) := lin_app (good_res o) (lin_res o) j
  --> LQ : ∀ {N : ℕ} (j : Fin N), Lin (app j (res n e))
  have LP {N} (j : Fin N) := lin_app (good_Pj o) (lin_Pj o) j
  --> LP : ∀ {N : ℕ} (j : Fin N), Lin (app j (Pj n e))
  have L {N} (j : Fin N) := lin_app g l j
  --> L : ∀ {N : ℕ} (j : Fin N), Lin (app j O)
  have P {N} (i : Fin N) (f) (h : Rapid f) : 0 ≤ ip f (app i O f) := by rw [← (ip_app g h h).2]; /-> ⊢ 0 ≤ ∫ (x : Config N), ip (fun y => f (update x i y)) (O fun y => f (update x i y)) ∂(Slice.one i).rest -/ exact integral_nonneg fun x => pos _ (rapid_up h x i)
  have qs {N} {i j : Fin N} (h : i ≠ j) (f k) (x : Rapid f) (y : Rapid k) : ip (app j (res n e) f) (app i O k) = ip f (app i O (app j (res n e) k)) := by
    rw [commQ o g l h y, (LQ j).sym _ _ x ((L i).rap _ y), ip_comm]
  have sp {N} (j : Fin N) (f x) : app j (res n e) f x + app j (Pj n e) f x = f x := by simp [app, res, Pj]
  have K := cross (univ.erase i) (by simp) (L i).bi (P i) (fun j => app j (res n e) (f j)) (fun j => app j (Pj n e) (f j)) (fun j => (LQ j).rap _ (rf j)) (fun j => (LP j).rap _ (rf j))
    (fun j => app j (res n e)) (fun j => (LQ j).rap) (fun j hj => qs (ne_of_mem_erase hj).symm) (fun j _ => QQ o (rf j)) (fun j _ => QP o)
    (fun j _ k _ h => by beta_reduce; /-> j : Fin 6;  x✝¹ : j ∈ univ.erase i;  k : Fin 6;  x✝ : k ∈ univ.erase i;  h : k ≠ j  ⊢ app j (res n e) (app k (res n e) (app j (res n e) (f j))) = app k (res n e) (app j (res n e) (f j)) -/ rw [← commQ o (good_res o) (lin_res o) h ((LQ j).rap _ (rf j)), QQ o (rf j)])
  simp only [sp] at K
  refine ⟨_, bip.dsum (univ.erase i) rf, ?_⟩
  --> ⊢ 2 * ip (fun x => ∑ a ∈ univ.erase i, f a x) ψ + ip (fun x => ∑ a ∈ univ.erase i, f a x) (app i O fun x => ∑ a ∈ univ.erase i, f a x) ≤ …
  grw [K]; rw [bip.suml _ rf r, mul_sum, ← sum_add_distrib]; refine sum_le_sum fun j hj => ?_
  --> j : Fin 6;  hj : j ∈ univ.erase i
  --> ⊢ 2 * ip (f j) ψ + (1.04 * ip (fun x => f j x) (app i O fun x => f j x) + 4 * ip (app j (Pj n e) (f j)) (app i O (app j (Pj n e) (f j))) + ∑ k ∈ (univ.erase i).erase j, (ip (app k (res n e) (app j (res n e) (f j))) (app i O (app k (res n e) (app j (res n e) (f j)))) + 100 * ip (app k (res n e) (app j (Pj n e) (f j))) (app i O (app k (res n e) (app j (Pj n e) (f j)))))) ≤ … + …
  have h := (ne_of_mem_erase hj).symm
  --> h : i ≠ j
  have aP (I) := (LP 1).rap _ (a I); have aQ (I) := (LQ 1).rap _ (a I)
  --> aP : ∀ (I : ℕ), Rapid (app 1 (Pj n e) (A I));  aQ : ∀ (I : ℕ), Rapid (app 1 (res n e) (A I))
  rw [show f j = Bop h A c ψ from dif_pos h, app_Bop1 (good_res o) (lin_res o) h a, app_Bop1 (good_Pj o) (lin_Pj o) h a, ← add_assoc]
  have ov {f g : Config 2 → ℝ} (x : Rapid f) (y : Rapid g) : (ps h).Lifts ψ (fun u => ip f u * ip g u) (rdm₂ ψ i j f g) := by
    rw [← Slice.pair_rdm (Slice.injective_pair h)]; /-> ⊢ (ps h).Lifts ψ (fun u => ip f u * ip g u) ((Slice.several ![i, j] ⋯).rdm ψ f g) -/ exact (ps h).lifts_overlaps r x.weight y.weight
  refine add_le_add (add_le_add (le_of_eq ?_) ?_) (sum_le_sum fun k hk => ?_)
  --> ⊢ 2 * ip (Bop h A c ψ) ψ = 2 * ∑ I ∈ range 25, rdm₂ ψ i j (c I) (A I)
  · rw [← (ip_sl (ps h) (rapid_Bop h a b r) r).2, ← (Slice.Lifts.sum (range 25) fun I _ => ov (b I) (a I)).2]
    --> ⊢ 2 * ∫ (x : Config 6), ip (fun y => Bop h A c ψ ((ps h).put x y)) fun y => ψ ((ps h).put x y) ∂(ps h).rest = 2 * ∫ (x : Config 6), (fun u => ∑ a ∈ range 25, ip (c a) u * ip (A a) u) fun y => ψ ((ps h).put x y) ∂(ps h).rest
    simp only [Bop_sl, bip.lcl a (rapid_put _ r _)]; /-> ⊢ 2 * ∫ (x : Config 6), dt 25 (co c fun y => ψ ((ps h).put x y)) fun a => ip (A a) fun y => ψ ((ps h).put x y) ∂(ps h).rest = 2 * ∫ (x : Config 6), ∑ a ∈ range 25, (ip (c a) fun y => ψ ((ps h).put x y)) * ip (A a) fun y => ψ ((ps h).put x y) ∂(ps h).rest -/ rfl
  --> ⊢ 1.04 * ip (fun x => Bop h A c ψ x) (app i O fun x => Bop h A c ψ x) + 4 * ip (Bop h (fun I => app 1 (Pj n e) (A I)) c ψ) (app i O (Bop h (fun I => app 1 (Pj n e) (A I)) c ψ)) ≤ …
  · refine (((lifts_B g l h a b r).const_mul 1.04).add ((lifts_B g l h aP b r).const_mul 4)).le (.sum _ fun I _ => .sum _ fun J _ => (ov (b I) (b J)).const_mul _) fun x => ?_
    --> x : Config 6
    --> ⊢ 1.04 * ip (lc 25 (co c fun y => ψ ((ps h).put x y)) A) (app 0 O (lc 25 (co c fun y => ψ ((ps h).put x y)) A)) + 4 * ip (lc 25 (co c fun y => ψ ((ps h).put x y)) fun I => app 1 (Pj n e) (A I)) (app 0 O (lc 25 (co c fun y => ψ ((ps h).put x y)) fun I => app 1 (Pj n e) (A I))) ≤ ∑ a ∈ range 25, ∑ a_1 ∈ range 25, X a a_1 * ((ip (c a) fun y => ψ ((ps h).put x y)) * ip (c a_1) fun y => ψ ((ps h).put x y))
    simp only [← (LP 1).lc a]; refine (h1 _).trans (le_of_eq ?_); unfold bil co; sc; /-> x✝² : x✝³ ∈ range 25;  x✝ : x✝¹ ∈ range 25  ⊢ ((ip (c x✝³) fun y => ψ ((ps h).put x y)) * X x✝³ x✝¹ * ip (c x✝¹) fun y => ψ ((ps h).put x y)) = X x✝³ x✝¹ * ((ip (c x✝³) fun y => ψ ((ps h).put x y)) * ip (c x✝¹) fun y => ψ ((ps h).put x y)) -/ ring
  --> k : Fin 6;  hk : k ∈ (univ.erase i).erase j
  --> ⊢ ip (app k (res n e) (Bop h (fun I => app 1 (res n e) (A I)) c ψ)) (app i O (app k (res n e) (Bop h (fun I => app 1 (res n e) (A I)) c ψ))) + 100 * ip (app k (res n e) (Bop h (fun I => app 1 (Pj n e) (A I)) c ψ)) (app i O (app k (res n e) (Bop h (fun I => app 1 (Pj n e) (A I)) c ψ))) ≤ C * ip ψ (app k (res n e) ψ)
  have kj := (ne_of_mem_erase hk).symm; have ki := (ne_of_mem_erase (mem_of_mem_erase hk)).symm
  --> kj : j ≠ k;  ki : i ≠ k
  have r' := (LQ k).rap _ r
  --> r' : Rapid (app k (res n e) ψ)
  rw [Q_Bop o h ki kj b r, Q_Bop o h ki kj b r]
  --> ⊢ ip (Bop h (fun I => app 1 (res n e) (A I)) c (app k (res n e) ψ)) (app i O (Bop h (fun I => app 1 (res n e) (A I)) c (app k (res n e) ψ))) + 100 * ip (Bop h (fun I => app 1 (Pj n e) (A I)) c (app k (res n e) ψ)) (app i O (Bop h (fun I => app 1 (Pj n e) (A I)) c (app k (res n e) ψ))) ≤ C * ip ψ (app k (res n e) ψ)
  refine (((lifts_B g l h aQ b r').add ((lifts_B g l h aP b r').const_mul 100)).le (((ps h).lifts_sq r').const_mul C) fun x => ?_).trans (le_of_eq ?_)
  --> x : Config 6  ⊢ (long)
  · simp only [← (LP 1).lc a, ← (LQ 1).lc a, ip_sq]; refine le_trans (add_le_add_left ?_ _) (h2 _ (rapid_put _ r' x))
    --> ⊢ ip (app 1 (res n e) (lc 25 (co c fun y => app k (res n e) ψ ((ps h).put x y)) A)) (app 0 O (app 1 (res n e) (lc 25 (co c fun y => app k (res n e) ψ ((ps h).put x y)) A))) ≤ ip (lc 25 (co c fun y => app k (res n e) ψ ((ps h).put x y)) A) (app 0 O (lc 25 (co c fun y => app k (res n e) ψ ((ps h).put x y)) A))
    generalize co c _ = t; have z : Rapid (lc 25 t A) := rapid_lc a
    --> t : ℕ → ℝ
    --> ⊢ ip (app 1 (res n e) (lc 25 t A)) (app 0 O (app 1 (res n e) (lc 25 t A))) ≤ ip (lc 25 t A) (app 0 O (lc 25 t A))
    have E := (L 0).bi.addsq ((LP 1).rap _ z) ((LQ 1).rap _ z)
    --> E : ip (fun x => app 1 (Pj n e) (lc 25 t A) x + app 1 (res n e) (lc 25 t A) x) (app 0 O fun x => app 1 (Pj n e) (lc 25 t A) x + app 1 (res n e) (lc 25 t A) x) = ip (app 1 (Pj n e) (lc 25 t A)) (app 0 O (app 1 (Pj n e) (lc 25 t A))) + 2 * ip (app 1 (res n e) (lc 25 t A)) (app 0 O (app 1 (Pj n e) (lc 25 t A))) + ip (app 1 (res n e) (lc 25 t A)) (app 0 O (app 1 (res n e) (lc 25 t A)))
    simp only [add_comm (app _ (Pj n e) _ _), sp] at E
    --> E : ip (fun x => lc 25 t A x) (app 0 O fun x => lc 25 t A x) = …
    rw [qs (by decide) _ _ z ((LP 1).rap _ z), QP o, (L 0).zero, bip.zr z] at E
    --> E : … = … + 2 * 0 + …
    linarith [P 0 _ ((LP 1).rap _ z)]
  --> ⊢ C * ∫ (x : Config 6), app k (res n e) ψ x ^ 2 = C * ip ψ (app k (res n e) ψ)
  · rw [ip_sq, (LQ k).sym _ _ r' r, QQ o r]
end Z
end
end

-- Module Num
def Num.Facts : Prop :=
  (((5 : ℕ) ≤ Numerics.«nM») ∧ ((Numerics.«nM» ≤ Numerics.«nU») ∧ ((Numerics.«nU» ≤ Numerics.«nN») ∧ ((Numerics.«nM» ≤ Numerics.«nS») ∧ ((Numerics.«nS» ≤ Numerics.«nN») ∧ (Numerics.«nU» ≤ (256 : ℕ))))))) ∧
  (∀ «k» : ℕ, «k» < (Numerics.«gn» (6 : ℕ)) → (((0 : ℝ) < … (the rest restates the numerics in Lean)
section
namespace Z
class Ok : Prop where
  h : Num.Facts

-- Left out here: 25 repetitive declarations (f_dims, f_gw6, f_gw, …, f_cellz).
theorem f_endz [o : Ok] : (((-(0.001 : ℝ)) ≤ (Numerics.«ghead» (0 : ℕ) (1 : ℝ))) ∧ ((-(0.001 : ℝ)) ≤ (Numerics.«gtail» (0 : ℕ) (1 : ℝ))))  := o.h.2.2.2.2.2.2.2.2.2.2.2.2.2.2.2.2.2.2.2.2.2.2.2.2.2.1

-- Left out here: 32 repetitive declarations (f_min2, f_min4, f_ydeg, …, f_detU).
theorem f_upper [o : Ok] : (((Numerics.«upper»)) < (0 : ℝ))  := o.h.2.2.2.2.2.2.2.2.2.2.2.2.2.2.2.2.2.2.2.2.2.2.2.2.2.2.2.2.2.2.2.2.2.2.2.2.2.2.2.2.2.2.2.2.2.2.2.2.2.2.2.2.2.2.2.2.2.2.1

-- Left out here: 7 repetitive declarations (f_fl, f_fe, f_patE, …, f_kap).
theorem f_lk [o : Ok] : (((0 : ℝ) ≤ Numerics.«lamX») ∧ ((0 : ℝ) < Numerics.«kap»))  := o.h.2.2.2.2.2.2.2.2.2.2.2.2.2.2.2.2.2.2.2.2.2.2.2.2.2.2.2.2.2.2.2.2.2.2.2.2.2.2.2.2.2.2.2.2.2.2.2.2.2.2.2.2.2.2.2.2.2.2.2.2.2.2.2.2.2.2.1

-- Left out here: 9 repetitive declarations (f_Csym, f_pb1, f_pb2, …, f_crude1).
theorem f_E0 [o : Ok] : (Numerics.«E0» ≤ (0 : ℝ))  := o.h.2.2.2.2.2.2.2.2.2.2.2.2.2.2.2.2.2.2.2.2.2.2.2.2.2.2.2.2.2.2.2.2.2.2.2.2.2.2.2.2.2.2.2.2.2.2.2.2.2.2.2.2.2.2.2.2.2.2.2.2.2.2.2.2.2.2.2.2.2.2.2.2.2.2.2.2.1

-- Left out here: 12 repetitive declarations (f_symh, f_symW, f_ekb, …, f_fesh).
end Z
noncomputable section
namespace Z
open QM Finset Real Function
abbrev mom := Numerics.mom
@[simp] lemma mom0 : mom 0 = 1 := by rw [mom, Numerics.mom]; /-> ⊢ (if 0 = 0 then 1 else if 0 = 1 then 0 else ↑(0 - 1) * Numerics.mom (0 - 2)) = 1 -/ simp
@[simp] lemma mom1 : mom 1 = 0 := by rw [mom, Numerics.mom]; simp
lemma mom2 (n : ℕ) : mom (n + 2) = (n + 1) * mom n := by rw [mom, Numerics.mom]; /-> ⊢ (if n + 2 = 0 then 1 else if n + 2 = 1 then 0 else ↑(n + 2 - 1) * Numerics.mom (n + 2 - 2)) = (↑n + 1) * Numerics.mom n -/ simp
lemma mom_odd : ∀ n, n % 2 = 1 → mom n = 0 | 0, h => by omega | 1, _ => mom1 | n + 2, h => by rw [mom2, mom_odd n (by omega), mul_zero]
def hcf (a j : ℕ) : ℝ := (a.choose (2 * j) : ℝ) * mom (2 * j)
def gm (n : ℕ) (p : ℝ) : ℝ := if n % 2 = 1 then 0 else √π ^ 3 / ((2 ^ (n / 2) : ℕ) : ℝ) / (√p * p ^ (n / 2 + 1))
variable {p q : ℝ}
lemma gm_even (h : 0 < p) (j) : gm (2 * j) p = √(π / p) ^ 3 / (2 * p) ^ j := by
  obtain ⟨s, s0, rfl⟩ : ∃ s > 0, p = s ^ 2 := ⟨√p, by positivity, (sq_sqrt h.le).symm⟩
  --> ⊢ gm (2 * j) (s ^ 2) = √(π / s ^ 2) ^ 3 / (2 * s ^ 2) ^ j
  simp [gm, sqrt_sq s0.le, sqrt_div pi_pos.le, mul_pow]; field_simp; /-> ⊢ s ^ 2 * (s ^ 2) ^ j = (s ^ 2) ^ (j + 1) -/ ring
lemma i1 (h : 0 < p) (n : ℕ) : Integrable fun x : ℝ => x ^ n * exp (-p * x ^ 2) := …  -- left out, as it's much like another proof
lemma m1 (h : 0 < p) (n : ℕ) : ∫ x : ℝ, x ^ n * exp (-p * x ^ 2) = mom n * √(π / p) / (2 * p) ^ (n / 2) := by
  have k (n : ℕ) : ∫ x : ℝ, x ^ (n + 1) * exp (-p * x ^ 2) = n * (∫ x : ℝ, x ^ (n - 1) * exp (-p * x ^ 2)) / (2 * p) := by
    have a := (i1 h (n - 1)).const_mul n; have b := (i1 h (n + 1)).const_mul (2 * p)
    --> a : Integrable (fun x => ↑n * (x ^ (n - 1) * rexp (-p * x ^ 2))) volume
    --> b : Integrable (fun x => 2 * p * (x ^ (n + 1) * rexp (-p * x ^ 2))) volume
    have := integral_eq_zero_of_hasDerivAt_of_integrable (fun x => ((hasDerivAt_pow n x).fun_mul ((hasDerivAt_pow 2 x).const_mul (-p)).exp).congr_deriv (by simp; ring)) (a.sub b) (i1 h n)
    --> this : ∫ (x : ℝ), ((fun x => ↑n * (x ^ (n - 1) * rexp (-p * x ^ 2))) - fun x => 2 * p * (x ^ (n + 1) * rexp (-p * x ^ 2))) x = 0
    rw [integral_sub' a b, integral_const_mul, integral_const_mul] at this; rw [eq_div_iff (by positivity)]; /-> this : (↑n * ∫ (a : ℝ), a ^ (n - 1) * rexp (-p * a ^ 2)) - 2 * p * ∫ (a : ℝ), a ^ (n + 1) * rexp (-p * a ^ 2) = 0  ⊢ (∫ (x : ℝ), x ^ (n + 1) * rexp (-p * x ^ 2)) * (2 * p) = ↑n * ∫ (x : ℝ), x ^ (n - 1) * rexp (-p * x ^ 2) -/ linarith
  induction n using Nat.twoStepInduction with
  --> ⊢ ∫ (x : ℝ), x ^ 0 * rexp (-p * x ^ 2) = mom 0 * √(π / p) / (2 * p) ^ (0 / 2)
  | zero => simpa using integral_gaussian p
  --> ⊢ ∫ (x : ℝ), x ^ 1 * rexp (-p * x ^ 2) = mom 1 * √(π / p) / (2 * p) ^ (1 / 2)
  | one => simpa using k 0
  --> a : ∫ (x : ℝ), x ^ n * rexp (-p * x ^ 2) = mom n * √(π / p) / (2 * p) ^ (n / 2)
  --> a✝ : ∫ (x : ℝ), x ^ (n + 1) * rexp (-p * x ^ 2) = mom (n + 1) * √(π / p) / (2 * p) ^ ((n + 1) / 2)
  --> ⊢ ∫ (x : ℝ), x ^ (n + 2) * rexp (-p * x ^ 2) = mom (n + 2) * √(π / p) / (2 * p) ^ ((n + 2) / 2)
  | more n a _ => rw [k, Nat.add_sub_cancel, a, mom2, Nat.add_div_right _ two_pos]; push_cast; field_simp; /-> ⊢ mom n * (p * 2) ^ (n / 2 + 1) = mom n * p * 2 * (p * 2) ^ (n / 2) -/ ring
lemma sm1 (h : 0 < p) (n : ℕ) (z : ℝ) : ∫ x : ℝ, (x + z) ^ n * exp (-p * x ^ 2) = ∑ j ∈ range (n / 2 + 1), hcf n j * z ^ (n - 2 * j) * (√(π / p) / (2 * p) ^ j) := by
  simp only [add_pow, sum_mul, mul_right_comm _ _ (exp _)]
  --> ⊢ ∫ (x : ℝ), ∑ x_1 ∈ range (n + 1), x ^ x_1 * rexp (-p * x ^ 2) * z ^ (n - x_1) * ↑(n.choose x_1) = …
  rw [integral_finsetSum _ fun i _ => ((i1 h i).mul_const _).mul_const _]; simp only [integral_mul_const, m1 h]; symm
  --> ⊢ … = ∑ x ∈ range (n + 1), mom x * √(π / p) / (2 * p) ^ (x / 2) * z ^ (n - x) * ↑(n.choose x)
  refine sum_of_injOn (2 * ·) (fun _ _ _ _ => by simp) (fun j => by simp; omega) (fun i a b => ?_) fun j _ => by simp [hcf]; /-> j : ℕ;  x✝ : j ∈ range (n / 2 + 1)  ⊢ ↑(n.choose (2 * j)) * mom (2 * j) * z ^ (n - 2 * j) * (√(π / p) / (2 * p) ^ j) = mom (2 * j) * √(π / p) / (2 * p) ^ j * z ^ (n - 2 * j) * ↑(n.choose (2 * j)) -/ ring
  --> i : ℕ;  a : i ∈ range (n + 1);  b : i ∉ (fun x => 2 * x) '' ↑(range (n / 2 + 1))
  --> ⊢ mom i * √(π / p) / (2 * p) ^ (i / 2) * z ^ (n - i) * ↑(n.choose i) = 0
  rw [mom_odd]; simp; simp at a b; have := b (i / 2); /-> a : i ≤ n;  b : ∀ x ≤ n / 2, ¬2 * x = i;  this : i / 2 ≤ n / 2 → ¬2 * (i / 2) = i  ⊢ i % 2 = 1 -/ omega
abbrev I3 := ℕ × ℕ × ℕ
abbrev Pl := (I3 → ℝ) → ℝ
abbrev Pol (L : ℕ) (P : Pl) := Comb (fun a : I3 => a.1 + a.2.1 + a.2.2 = L) P
abbrev Rad (R : Fn) := Comb (fun e : ℝ => 0 < e) R
def mn (x : Space) (a : I3) : ℝ := x 0 ^ a.1 * x 1 ^ a.2.1 * x 2 ^ a.2.2
def m3 (a : I3) : ℝ := mom a.1 * mom a.2.1 * mom a.2.2
def PM (P Q : Pl) : Pl := fun f => P fun a => Q fun b => f (a.1 + b.1, a.2.1 + b.2.1, a.2.2 + b.2.2)
def KK (P Q : Fn) : Fn := fun f => P fun a => Q fun b => f (a + b)
def Sm (j : ℕ) (P : Pl) : Pl := fun f => P fun a => ∑ x ∈ range (a.1 / 2 + 1), ∑ y ∈ range (a.2.1 / 2 + 1), ∑ z ∈ range (a.2.2 / 2 + 1),
  if x + y + z = j then hcf a.1 x * hcf a.2.1 y * hcf a.2.2 z * f (a.1 - 2 * x, a.2.1 - 2 * y, a.2.2 - 2 * z) else 0
variable {L L' : ℕ} {P Q : Pl} {R R' K K' : Fn}
lemma pPM (a : Pol L P) (b : Pol L' Q) : Pol (L + L') (PM P Q) := a.bind fun _ _ => b.bind fun _ _ => .pt (by simp only; /-> ⊢ x✝³.1 + x✝¹.1 + (x✝³.2.1 + x✝¹.2.1) + (x✝³.2.2 + x✝¹.2.2) = L + L' -/ omega)
lemma pSm (a : Pol L P) (j) : Pol (L - 2 * j) (Sm j P) := a.bind fun _ _ => .sum _ fun x _ => .sum _ fun y _ => .sum _ fun z _ => by
  --> ⊢ Comb (fun a => a.1 + a.2.1 + a.2.2 = L - 2 * j) fun f => if x + y + z = j then hcf x✝⁴.1 x * hcf x✝⁴.2.1 y * hcf x✝⁴.2.2 z * f (x✝⁴.1 - 2 * x, x✝⁴.2.1 - 2 * y, x✝⁴.2.2 - 2 * z) else 0
  by_cases h : x + y + z = j <;> simp only [h, if_true, if_false]
  --> h : x + y + z = j  ⊢ Comb … fun f => …
  exacts [.mul _ (.pt (by simp only; omega)), .zero]
lemma kKK (a : Ker K) (b : Ker K') : Ker (KK K K') := a.bind fun _ _ => b.bind fun _ _ => .pt (by positivity)
lemma rk (a : Rad R) : Ker R := a.mono fun _ h => h.le
lemma rKK (a : Rad R) (b : Ker K) : Rad (KK R K) := a.bind fun _ _ => b.bind fun _ _ => .pt (by positivity)
lemma rKK' (a : Ker K) (b : Rad R) : Rad (KK K R) := a.bind fun _ _ => b.bind fun _ _ => .pt (by positivity)
lemma PM_mn (a : Pol L P) (b : Pol L' Q) (x) : PM P Q (mn x) = P (mn x) * Q (mn x) := by
  rw [← a.mr]; simp only [← b.ml, PM]; congr 1; funext a; congr 1; funext b; simp only [mn]; /-> a b : I3  ⊢ x.ofLp 0 ^ (a.1 + b.1) * x.ofLp 1 ^ (a.2.1 + b.2.1) * x.ofLp 2 ^ (a.2.2 + b.2.2) = x.ofLp 0 ^ a.1 * x.ofLp 1 ^ a.2.1 * x.ofLp 2 ^ a.2.2 * (x.ofLp 0 ^ b.1 * x.ofLp 1 ^ b.2.1 * x.ofLp 2 ^ b.2.2) -/ ring
lemma gs_KK (a : Ker K) (b : Ker K') (x) : gs (KK K K') x = gs K x * gs K' x := by
  simp only [gs, KK, neg_add, add_mul, exp_add, b.ml, a.mr]
lemma pol_smul (a : Pol L P) (c : ℝ) (x) : P (mn (c • x)) = c ^ L * P (mn x) := by
  rw [← a.ml]; /-> ⊢ P (mn (c • x)) = P fun a => c ^ L * mn x a -/ exact a.cg fun k h => by simp [mn, ← h]; /-> k : I3;  h : k.1 + k.2.1 + k.2.2 = L  ⊢ (c * x.ofLp 0) ^ k.1 * (c * x.ofLp 1) ^ k.2.1 * (c * x.ofLp 2) ^ k.2.2 = c ^ (k.1 + k.2.1 + k.2.2) * (x.ofLp 0 ^ k.1 * x.ofLp 1 ^ k.2.1 * x.ofLp 2 ^ k.2.2) -/ ring
def fn (P : Pl) (R : Fn) (x : Space) : ℝ := P (mn x) * gs R (‖x‖ ^ 2)
def pr (P : Pl) (e : ℝ) (x : Space) : ℝ := P (mn x) * exp (-e * ‖x‖ ^ 2)
lemma fn_eq (r : Rad R) : fn P R = fun x => R fun e => pr P e x := by funext x; simp only [pr, r.ml]; /-> x : Space  ⊢ fn P R x = P (mn x) * R fun a => rexp (-a * ‖x‖ ^ 2) -/ rfl
lemma fn_mul (a : Pol L P) (b : Pol L' Q) (r : Ker R) (s : Ker R') (x) : fn P R x * fn Q R' x = fn (PM P Q) (KK R R') x := by
  simp only [fn, PM_mn a b, gs_KK r s]; /-> ⊢ P (mn x) * gs R (‖x‖ ^ 2) * (Q (mn x) * gs R' (‖x‖ ^ 2)) = P (mn x) * Q (mn x) * (gs R (‖x‖ ^ 2) * gs R' (‖x‖ ^ 2)) -/ ring
lemma sch_pr (a : Pol L P) (h : 0 < p) : Sch (pr P p) := (sch_gauss h).mul <| a.closed HasTemperateGrowth (.const 0) (fun _ _ _ _ _ => by fun_prop) (F := fun a x => mn x a) fun _ _ =>
  have k (i : Fin 3) : HasTemperateGrowth fun x : Space => x i := (EuclideanSpace.proj i : Space →L[ℝ] ℝ).hasTemperateGrowth
  (((k 0).pow _).mul ((k 1).pow _)).mul ((k 2).pow _)
lemma sch_fn (a : Pol L P) (r : Rad R) : Sch (fn P R) := fn_eq r ▸ r.closed Sch sch_z sch_cl fun _ => sch_pr a
lemma int3 (p : ℝ) (z : Space) (a : I3) : ∫ x, mn (x + z) a * exp (-p * ‖x‖ ^ 2) = (∫ x : ℝ, (x + z 0) ^ a.1 * exp (-p * x ^ 2)) * (∫ x : ℝ, (x + z 1) ^ a.2.1 * exp (-p * x ^ 2)) * ∫ x : ℝ, (x + z 2) ^ a.2.2 * exp (-p * x ^ 2) := by
  have := integral_fintype_prod_volume_eq_prod fun (i : Fin 3) (x : ℝ) => (x + z i) ^ ![a.1, a.2.1, a.2.2] i * exp (-p * x ^ 2)
  --> this : ∫ (x : Fin 3 → ℝ), ∏ i, (x i + z.ofLp i) ^ ![a.1, a.2.1, a.2.2] i * rexp (-p * x i ^ 2) = ∏ i, ∫ (x : ℝ), (x + z.ofLp i) ^ ![a.1, a.2.1, a.2.2] i * rexp (-p * x ^ 2)
  simp only [Fin.prod_univ_three] at this; refine .trans ?_ this
  --> ⊢ … = ∫ (x : Fin 3 → ℝ), (x 0 + z.ofLp 0) ^ ![a.1, a.2.1, a.2.2] 0 * rexp (-p * x 0 ^ 2) * ((x 1 + z.ofLp 1) ^ ![a.1, a.2.1, a.2.2] 1 * rexp (-p * x 1 ^ 2)) * ((x 2 + z.ofLp 2) ^ ![a.1, a.2.1, a.2.2] 2 * rexp (-p * x 2 ^ 2))
  rw [← (PiLp.volume_preserving_toLp (Fin 3)).integral_comp (MeasurableEquiv.toLp 2 _).measurableEmbedding]
  --> ⊢ ∫ (x : Fin 3 → ℝ), mn (WithLp.toLp 2 x + z) a * rexp (-p * ‖WithLp.toLp 2 x‖ ^ 2) ∂volume = …
  congr 1; funext x; simp [mn, EuclideanSpace.norm_sq_eq, Fin.sum_univ_three, mul_add, exp_add]; /-> x : Fin 3 → ℝ  ⊢ (x 0 + z.ofLp 0) ^ a.1 * (x 1 + z.ofLp 1) ^ a.2.1 * (x 2 + z.ofLp 2) ^ a.2.2 * (rexp (-(p * x 0 ^ 2)) * rexp (-(p * x 1 ^ 2)) * rexp (-(p * x 2 ^ 2))) = (x 0 + z.ofLp 0) ^ a.1 * rexp (-(p * x 0 ^ 2)) * ((x 1 + z.ofLp 1) ^ a.2.1 * rexp (-(p * x 1 ^ 2))) * ((x 2 + z.ofLp 2) ^ a.2.2 * rexp (-(p * x 2 ^ 2))) -/ ring
lemma intP (a : Pol L P) (h : 0 < p) (z) : ∫ x, P (mn (x + z)) * exp (-p * ‖x‖ ^ 2) = P fun a => ∫ x, mn (x + z) a * exp (-p * ‖x‖ ^ 2) := by
  simp only [← a.mr]; /-> ⊢ (∫ (x : Space), P fun a => mn (x + z) a * rexp (-p * ‖x‖ ^ 2)) = … -/ exact a.integral fun _ _ => ((sch_gauss h).rapid.slow_mul (by unfold mn; fun_prop)).integrable
lemma int_pr (a : Pol L P) (h : 0 < p) : ∫ x, pr P p x = P m3 * gm L p := by
  have := intP a h 0; simp only [int3] at this; simp only [add_zero, PiLp.zero_apply, m1 h] at this
  --> this : ∫ (x : Space), P (mn x) * rexp (-p * ‖x‖ ^ 2) = P fun a => mom a.1 * √(π / p) / (2 * p) ^ (a.1 / 2) * (mom a.2.1 * √(π / p) / (2 * p) ^ (a.2.1 / 2)) * (mom a.2.2 * √(π / p) / (2 * p) ^ (a.2.2 / 2))
  refine this.trans ?_; rw [← a.mr]; refine a.cg ?_; rintro ⟨x, y, z⟩ rfl; simp only [m3]
  --> x y z : ℕ;  a : Pol ((x, y, z).1 + (x, y, z).2.1 + (x, y, z).2.2) P
  --> ⊢ mom x * √(π / p) / (2 * p) ^ (x / 2) * (mom y * √(π / p) / (2 * p) ^ (y / 2)) * (mom z * √(π / p) / (2 * p) ^ (z / 2)) = mom x * mom y * mom z * gm (x + y + z) p
  by_cases o : x % 2 = 1 ∨ y % 2 = 1 ∨ z % 2 = 1
  --> o : x % 2 = 1 ∨ y % 2 = 1 ∨ z % 2 = 1
  · rcases o with o | o | o <;> simp [mom_odd _ o]
  --> o : ¬(x % 2 = 1 ∨ y % 2 = 1 ∨ z % 2 = 1)
  rw [show x + y + z = 2 * (x / 2 + y / 2 + z / 2) by omega, gm_even h, pow_add, pow_add]; /-> ⊢ … = mom x * mom y * mom z * (√(π / p) ^ 3 / ((2 * p) ^ (x / 2) * (2 * p) ^ (y / 2) * (2 * p) ^ (z / 2))) -/ ring
lemma int_fn (a : Pol L P) (r : Rad R) : ∫ x, fn P R x = P m3 * R (gm L) := by
  rw [fn_eq r, r.integral fun _ h => (sch_pr a h).rapid.integrable, ← r.ml]; /-> ⊢ (R fun a => ∫ (x : Space), pr P a x) = R fun a => P m3 * gm L a -/ exact r.cg fun _ => int_pr a
lemma smooth0 (a : Pol L P) (h : 0 < p) (z) : ∫ x, P (mn (x + z)) * exp (-p * ‖x‖ ^ 2) = ∑ j ∈ range (L / 2 + 1), Sm j P (mn z) * gm (2 * j) p := by
  rw [intP a h]; simp only [Sm, ← a.mr, ← a.sm, int3, sm1 h]; refine a.cg fun k hk => ?_
  --> k : I3;  hk : k.1 + k.2.1 + k.2.2 = L  ⊢ (long)
  rw [mul_assoc, sum_mul_sum, sum_mul]; simp only [sum_mul, mul_sum]; symm
  rw [sum_comm]; refine sum_congr rfl fun x hx => ?_
  --> x : ℕ;  hx : x ∈ range (k.1 / 2 + 1)  ⊢ (long)
  rw [sum_comm]; refine sum_congr rfl fun y hy => ?_
  --> y : ℕ;  hy : y ∈ range (k.2.1 / 2 + 1)  ⊢ (long)
  rw [sum_comm]; refine sum_congr rfl fun w hw => ?_
  --> w : ℕ;  hw : w ∈ range (k.2.2 / 2 + 1)
  --> ⊢ ∑ x_1 ∈ range (L / 2 + 1), (if x + y + w = x_1 then hcf k.1 x * hcf k.2.1 y * hcf k.2.2 w * mn z (k.1 - 2 * x, k.2.1 - 2 * y, k.2.2 - 2 * w) else 0) * gm (2 * x_1) p = hcf k.1 x * z.ofLp 0 ^ (k.1 - 2 * x) * (√(π / p) / (2 * p) ^ x) * (hcf k.2.1 y * z.ofLp 1 ^ (k.2.1 - 2 * y) * (√(π / p) / (2 * p) ^ y) * (hcf k.2.2 w * z.ofLp 2 ^ (k.2.2 - 2 * w) * (√(π / p) / (2 * p) ^ w)))
  simp only [mem_range, ite_mul, zero_mul, sum_ite_eq] at *; rw [if_pos (by omega), gm_even h, mn, pow_add, pow_add]; /-> hx : x < k.1 / 2 + 1;  hy : y < k.2.1 / 2 + 1;  hw : w < k.2.2 / 2 + 1  ⊢ … * (z.ofLp 0 ^ ….1 * z.ofLp 1 ^ (k.1 - 2 * x, k.2.1 - 2 * y, k.2.2 - 2 * w).2.1 * z.ofLp 2 ^ (k.1 - 2 * x, k.2.1 - 2 * y, k.2.2 - 2 * w).2.2) * (√(π / p) ^ 3 / ((2 * p) ^ x * (2 * p) ^ y * (2 * p) ^ w)) = … -/ ring
def cf (n j : ℕ) (q g : ℝ) : ℝ := gm (2 * j) (q + g) * (g / (q + g)) ^ (n - 2 * j)
def bet (q g : ℝ) : ℝ := q * g / (q + g)
lemma nsq (x : Space) : ‖x‖ ^ 2 = x 0 ^ 2 + x 1 ^ 2 + x 2 ^ 2 := by simp [EuclideanSpace.norm_sq_eq, Fin.sum_univ_three]
def Xs (L j : ℕ) (R K : Fn) : Fn := fun f => R fun q => K fun g => cf L j q g * f (bet q g)
lemma kXs (r : Rad R) (k : Ker K) (L j) : Ker (Xs L j R K) := r.bind fun _ _ => k.bind fun _ _ => .mul _ (.pt (by unfold bet; /-> ⊢ 0 ≤ x✝³ * x✝¹ / (x✝³ + x✝¹) -/ positivity))
lemma smooth (a : Pol L P) (r : Rad R) (k : Ker K) (x) : ∫ y, fn P R y * gs K (‖x - y‖ ^ 2) = ∑ j ∈ range (L / 2 + 1), fn (Sm j P) (Xs L j R K) x := by
  simp only [fn_eq (P := P) r, ← r.mr]; rw [r.integral fun _ h => ((sch_pr a h).rapid.mul_slow (slow_gs k (by fun_prop))).integrable]
  --> ⊢ (R fun a => ∫ (x_1 : Space), pr P a x_1 * gs K (‖x - x_1‖ ^ 2)) = …
  simp only [fn, gs, Xs, ← r.ml, ← r.sm, ← k.ml, ← k.sm]; refine r.cg fun q h => ?_
  --> q : ℝ;  h : 0 < q
  --> ⊢ (∫ (x_1 : Space), K fun a => pr P q x_1 * rexp (-a * ‖x - x_1‖ ^ 2)) = K fun a => ∑ i ∈ range (L / 2 + 1), Sm i P (mn x) * (cf L i q a * rexp (-bet q a * ‖x‖ ^ 2))
  rw [k.integral fun _ s => ((sch_pr a h).rapid.mul_slow (Tempered.gaussian (by fun_prop) s).slow).integrable]; refine k.cg fun g s => ?_
  --> g : ℝ;  s : 0 ≤ g
  --> ⊢ ∫ (x_1 : Space), pr P q x_1 * rexp (-g * ‖x - x_1‖ ^ 2) = ∑ i ∈ range (L / 2 + 1), Sm i P (mn x) * (cf L i q g * rexp (-bet q g * ‖x‖ ^ 2))
  have p : 0 < q + g := by positivity
  rw [← integral_add_right_eq_self _ ((g / (q + g)) • x)]
  --> ⊢ ∫ (x_1 : Space), pr P q (x_1 + (g / (q + g)) • x) * rexp (-g * ‖x - (x_1 + (g / (q + g)) • x)‖ ^ 2) ∂volume = …
  have e (y : Space) : -q * ‖y + (g / (q + g)) • x‖ ^ 2 + -g * ‖x - (y + (g / (q + g)) • x)‖ ^ 2 = -(q + g) * ‖y‖ ^ 2 + -bet q g * ‖x‖ ^ 2 := by
    simp [nsq, bet]; field_simp; ring
  simp only [pr, mul_assoc, ← exp_add, e]; simp only [exp_add, ← mul_assoc, integral_mul_const, smooth0 a p, sum_mul]; sc
  --> x✝ : x✝¹ ∈ range (L / 2 + 1)
  --> ⊢ Sm x✝¹ P (mn ((g / (q + g)) • x)) * gm (2 * x✝¹) (q + g) * rexp (-bet q g * ‖x‖ ^ 2) = Sm x✝¹ P (mn x) * cf L x✝¹ q g * rexp (-bet q g * ‖x‖ ^ 2)
  rw [pol_smul (pSm a _), cf]; /-> ⊢ (g / (q + g)) ^ (L - 2 * x✝¹) * Sm x✝¹ P (mn x) * gm (2 * x✝¹) (q + g) * rexp (-bet q g * ‖x‖ ^ 2) = Sm x✝¹ P (mn x) * (gm (2 * x✝¹) (q + g) * (g / (q + g)) ^ (L - 2 * x✝¹)) * rexp (-bet q g * ‖x‖ ^ 2) -/ ring
def rad (m n j : ℕ) (p q g : ℝ) : ℝ := if (m + (n - 2 * j)) % 2 = 1 then 0 else cf n j q g * gm (m + (n - 2 * j)) (p + bet q g)
lemma rad_eq (m n j p q g) : rad m n j p q g = cf n j q g * gm (m + (n - 2 * j)) (p + bet q g) := by unfold rad; /-> ⊢ (if (m + (n - 2 * j)) % 2 = 1 then 0 else …) = cf n j q g * gm (m + (n - 2 * j)) (p + bet q g) -/ split_ifs with h <;> simp [gm, h]
def gem (f g : Space → ℝ) (K : Fn) (x : Config 2) : ℝ := f (x 0) * g (x 1) * gs K (‖x 0 - x 1‖ ^ 2)
lemma rapid_gem {f g} (a : Rapid f) (b : Rapid g) (k : Ker K) : Rapid (gem f g K) := (a.pair b).mul_slow (slow_gs k (by fun_prop))
lemma int_gem (a : Pol L P) (b : Pol L' Q) (r : Rad R) (s : Rad R') (k : Ker K) : ∫ x, gem (fn P R) (fn Q R') K x =
    ∑ j ∈ range (L' / 2 + 1), PM (Sm j Q) P m3 * R fun p => R' fun q => K fun g => rad L L' j p q g := by
  rw [(integral_two_particles (rapid_gem (sch_fn a r).rapid (sch_fn b s).rapid k).integrable).1]
  --> ⊢ ∫ (y : Space) (z : Space), gem (fn P R) (fn Q R') K ![y, z] = …
  simp only [gem, Matrix.cons_val_zero, Matrix.cons_val_one, mul_assoc, integral_const_mul, smooth b s k, mul_sum]
  --> ⊢ ∫ (y : Space), ∑ i ∈ range (L' / 2 + 1), fn P R y * fn (Sm i Q) (Xs L' i R' K) y = …
  simp only [fun j => fn_mul a (pSm b j) (rk r) (kXs s k L' j)]
  --> ⊢ ∫ (y : Space), ∑ x ∈ range (L' / 2 + 1), fn (PM P (Sm x Q)) (KK R (Xs L' x R' K)) y = …
  rw [integral_finsetSum _ fun j _ => (sch_fn (pPM a (pSm b j)) (rKK r (kXs s k _ _))).rapid.integrable]; sc
  --> x✝ : x✝¹ ∈ range (L' / 2 + 1)
  --> ⊢ ∫ (a : Space), fn (PM P (Sm x✝¹ Q)) (KK R (Xs L' x✝¹ R' K)) a = PM (Sm x✝¹ Q) P m3 * R fun p => R' fun q => K fun g => rad L L' x✝¹ p q g
  rw [int_fn (pPM a (pSm b _)) (rKK r (kXs s k _ _))]; simp only [rad_eq]; congr 1
  --> ⊢ PM P (Sm x✝¹ Q) m3 = PM (Sm x✝¹ Q) P m3
  unfold PM; rw [a.swap (pSm b _)]; /-> ⊢ (Sm x✝¹ Q fun b => P fun a => m3 (a.1 + b.1, a.2.1 + b.2.1, a.2.2 + b.2.2)) = Sm x✝¹ Q fun a => P fun b => m3 (a.1 + b.1, a.2.1 + b.2.1, a.2.2 + b.2.2) -/ simp only [add_comm]
def Harm (L : ℕ) (P : Pl) : Prop := Pol L P ∧ ∀ j < L / 2, ∀ f, Sm (j + 1) P f = 0
lemma pol_zero (a : Pol L P) (l : L < 8) (h : ∀ x < 8, ∀ y < 8, ∀ z < 8, P (fun b => if b.1 = x ∧ b.2.1 = y ∧ b.2.2 = z then 1 else 0) = 0) (f) : P f = 0 := by
  rw [a.cg (g := fun b => ∑ k ∈ range 8 ×ˢ range 8 ×ˢ range 8, (if b = k then 1 else 0) * f k) fun b hb => by
    --> b : I3;  hb : b.1 + b.2.1 + b.2.2 = L
    --> ⊢ f b = ∑ k ∈ range 8 ×ˢ range 8 ×ˢ range 8, (if b = k then 1 else 0) * f k
    simp only [ite_mul, one_mul, zero_mul, sum_ite_eq]; rw [if_pos (by simp; omega)], a.sm]
  --> ⊢ (∑ i ∈ range 8 ×ˢ range 8 ×ˢ range 8, P fun b => (if b = i then 1 else 0) * f i) = 0
  refine sum_eq_zero fun k hk => ?_; simp only [mem_product, mem_range] at hk
  --> k : ℕ × ℕ × ℕ;  hk : k.1 < 8 ∧ k.2.1 < 8 ∧ k.2.2 < 8
  --> ⊢ (P fun b => (if b = k then 1 else 0) * f k) = 0
  simp only [a.mr, Prod.ext_iff, h _ hk.1 _ hk.2.1 _ hk.2.2, zero_mul]
def hdD (l : ℕ) (e t : ℝ) : ℝ := 1 / (√(1 + 4 * t * e) ^ 3 * (1 + 4 * t * e) ^ l)
lemma hecke (H : Harm L P) {a g t : ℝ} (ha : 0 < a) (hg : 0 ≤ g) (ht : 0 ≤ t) (x y : Space) : heat t (fun x => pr P a x * exp (-g * ‖x - y‖ ^ 2)) x =
    hdD L (a + g) t * P (mn (x + (4 * t * g) • y)) * exp (-(a * ‖x‖ ^ 2 + 4 * t * a * g * ‖y‖ ^ 2 + g * ‖x - y‖ ^ 2) / (1 + 4 * t * (a + g))) := by
  rcases ht.eq_or_lt with rfl | h
  --> ht : 0 ≤ 0
  --> ⊢ heat 0 … x = hdD L (a + g) 0 * P (mn (x + (4 * 0 * g) • y)) * rexp (-(a * ‖x‖ ^ 2 + 4 * 0 * a * g * ‖y‖ ^ 2 + g * ‖x - y‖ ^ 2) / (1 + 4 * 0 * (a + g)))
  · simp [heat_zero, hdD, pr, exp_add]; /-> ⊢ P (mn x) * rexp (-(a * ‖x‖ ^ 2)) * rexp (-(g * ‖x - y‖ ^ 2)) = P (mn x) * (rexp (-(g * ‖x - y‖ ^ 2)) * rexp (-(a * ‖x‖ ^ 2))) -/ ring
  --> h : 0 < t
  obtain ⟨s, s0, rfl⟩ : ∃ s > 0, t = s ^ 2 := ⟨√t, by positivity, (sq_sqrt ht).symm⟩
  --> ⊢ heat (s ^ 2) … x = hdD L (a + g) (s ^ 2) * P (mn (x + (4 * s ^ 2 * g) • y)) * rexp (-(a * ‖x‖ ^ 2 + 4 * s ^ 2 * a * g * ‖y‖ ^ 2 + g * ‖x - y‖ ^ 2) / (1 + 4 * s ^ 2 * (a + g)))
  rw [heat, sqrt_sq s0.le, hdD]
  --> ⊢ ∫ (v : Space), ga v * (pr P a (x + (2 * s) • v) * rexp (-g * ‖x + (2 * s) • v - y‖ ^ 2)) = 1 / (√(1 + 4 * s ^ 2 * (a + g)) ^ 3 * (1 + 4 * s ^ 2 * (a + g)) ^ L) * P (mn (x + (4 * s ^ 2 * g) • y)) * …
  have D0 : 0 < 1 + 4 * s ^ 2 * (a + g) := by positivity
  generalize hD : 1 + 4 * s ^ 2 * (a + g) = D at *
  --> D : ℝ;  hD : 1 + 4 * s ^ 2 * (a + g) = D;  D0 : 0 < D
  --> ⊢ … = 1 / (√D ^ 3 * D ^ L) * P (mn (x + (4 * s ^ 2 * g) • y)) * rexp (… / D)
  rw [← integral_add_right_eq_self _ ((2 * s / D) • (g • y - (a + g) • x))]
  --> ⊢ ∫ (x_1 : Space), ga (x_1 + (2 * s / D) • (g • y - (a + g) • x)) * (pr P a (x + (2 * s) • (x_1 + (2 * s / D) • (g • y - (a + g) • x))) * rexp (-g * ‖x + (2 * s) • (x_1 + (2 * s / D) • (g • y - (a + g) • x)) - y‖ ^ 2)) ∂volume = …
  trans ∫ v, P (mn (v + (2 * s * D)⁻¹ • (x + (4 * s ^ 2 * g) • y))) * exp (-D * ‖v‖ ^ 2) * ((2 * s) ^ L / √π ^ 3 * exp (-(a * ‖x‖ ^ 2 + 4 * s ^ 2 * a * g * ‖y‖ ^ 2 + g * ‖x - y‖ ^ 2) / D))
  --> ⊢ … = ∫ (v : Space), P (mn (v + (2 * s * D)⁻¹ • (x + (4 * s ^ 2 * g) • y))) * rexp (-D * ‖v‖ ^ 2) * ((2 * s) ^ L / √π ^ 3 * …)
  · congr 1; funext v
    --> v : Space
    --> ⊢ ga (v + (2 * s / D) • (g • y - (a + g) • x)) * (pr P a (x + (2 * s) • (v + (2 * s / D) • (g • y - (a + g) • x))) * rexp (-g * ‖x + (2 * s) • (v + (2 * s / D) • (g • y - (a + g) • x)) - y‖ ^ 2)) = …
    have k (A B C E F : ℝ) (h : A + B + C = E + F) (u w : ℝ) (e : u = (2 * s) ^ L * w) : exp A / √π ^ 3 * (u * exp B * exp C) = w * exp E * ((2 * s) ^ L / √π ^ 3 * exp F) := by
      have := congrArg exp h; simp only [exp_add] at this; rw [e]; /-> this : rexp A * rexp B * rexp C = rexp E * rexp F  ⊢ rexp A / √π ^ 3 * ((2 * s) ^ L * w * rexp B * rexp C) = w * rexp E * ((2 * s) ^ L / √π ^ 3 * rexp F) -/ linear_combination (2 * s) ^ L * w / √π ^ 3 * this
    refine k _ _ _ _ _ ?_ _ _ ?_
    --> ⊢ -1 * ‖v + (2 * s / D) • (g • y - (a + g) • x)‖ ^ 2 + -a * ‖…‖ ^ 2 + -g * ‖x + (2 * s) • (v + (2 * s / D) • (g • y - (a + g) • x)) - y‖ ^ 2 = -D * ‖v‖ ^ 2 + … / D
    · simp only [nsq, PiLp.add_apply, PiLp.sub_apply, PiLp.smul_apply, smul_eq_mul]; field_simp; subst hD; /-> D0 : 0 < 1 + 4 * s ^ 2 * (a + g)  ⊢ (long) -/ ring
    --> ⊢ P (mn …) = (2 * s) ^ L * …
    · rw [← pol_smul H.1]; congr 2; /-> ⊢ x + … = (2 * s) • … -/ match_scalars <;> field_simp <;> (subst hD; ring)
  --> ⊢ ∫ (v : Space), P (mn (v + (2 * s * D)⁻¹ • (x + (4 * s ^ 2 * g) • y))) * rexp (-D * ‖v‖ ^ 2) * ((2 * s) ^ L / √π ^ 3 * …) = 1 / (√D ^ 3 * D ^ L) * P (mn (x + (4 * s ^ 2 * g) • y)) * rexp (-(a * ‖x‖ ^ 2 + 4 * s ^ 2 * a * g * ‖y‖ ^ 2 + g * ‖x - y‖ ^ 2) / D)
  rw [integral_mul_const, smooth0 H.1 D0, sum_range_succ', sum_eq_zero fun j hj => by rw [H.2 j (mem_range.1 hj), zero_mul],
    show Sm 0 P = P by funext f; simp [Sm, ite_and, hcf], pol_smul H.1, gm_even D0, sqrt_div pi_pos.le]
  --> ⊢ (0 + (2 * s * D)⁻¹ ^ L * P (mn (x + (4 * s ^ 2 * g) • y)) * ((√π / √D) ^ 3 / (2 * D) ^ 0)) * … = …
  simp only [inv_pow, mul_pow, zero_add]; generalize exp _ = E; generalize P _ = w; /-> E w : ℝ  ⊢ (2 ^ L * s ^ L * D ^ L)⁻¹ * w * ((√π / √D) ^ 3 / (2 ^ 0 * D ^ 0)) * (2 ^ L * s ^ L / √π ^ 3 * E) = 1 / (√D ^ 3 * D ^ L) * w * E -/ field_simp
lemma heat_pr (H : Harm L P) (h : 0 < p) {t} (ht : 0 ≤ t) : heat t (pr P p) = fun x => hdD L p t * pr P (p / (1 + 4 * t * p)) x := by
  funext x; have := hecke H h le_rfl ht x 0; simp only [neg_zero, zero_mul, exp_zero, mul_one, add_zero, smul_zero, mul_zero] at this
  --> x : Space
  --> this : heat t (fun x => pr P p x) x = hdD L p t * P (mn x) * rexp (-(p * ‖x‖ ^ 2) / (1 + 4 * t * p))
  --> ⊢ heat t (pr P p) x = hdD L p t * pr P (p / (1 + 4 * t * p)) x
  rw [this, pr, mul_assoc]; congr 3; /-> ⊢ -(p * ‖x‖ ^ 2) / (1 + 4 * t * p) = -(p / (1 + 4 * t * p)) * ‖x‖ ^ 2 -/ ring
lemma ip_fn (a : Pol L P) (b : Pol L' Q) (r : Rad R) (s : Rad R') : ip (fn P R) (fn Q R') = PM P Q m3 * KK R R' (gm (L + L')) := by
  simp only [ip, fn_mul a b (rk r) (rk s), int_fn (pPM a b) (rKK r (rk s))]
def Hs (L : ℕ) (R K : Fn) : Fn := fun f => R fun e => K fun t => hdD L e t * f (e / (1 + 4 * t * e))
lemma rHs (r : Rad R) (k : Ker K) (L) : Rad (Hs L R K) := r.bind fun _ _ => k.bind fun _ _ => .mul _ (.pt (by positivity))
lemma hK_fn (H : Harm L P) (r : Rad R) (k : Ker K) : hK K (fn P R) = fn P (Hs L R K) := by
  rw [fn_eq r, fn_eq (rHs r k L), r.op (lin_hK k) fun _ h => (sch_pr H.1 h).rapid]; funext x
  --> x : Space  ⊢ (R fun a => hK K (pr P a) x) = Hs L R K fun e => pr P e x
  exact r.cg fun e h => k.cg fun t s => by rw [heat_pr H h s]
lemma kin_fn (a : Pol L P) (H : Harm L' Q) (z : L ≠ L' → PM P Q m3 = 0) (r : Rad R) (s : Rad R') : Tm P2 (fn P R) (fn Q R') = PM P Q m3 * R fun a => R' fun b => (2 * (L : ℝ) + 3) * 2 * a * b / (a + b) * gm (L + L) (a + b) := by
  rw [fn_eq r, r.bil (bTm slow_P2) (fun _ => sch_pr a) (sch_fn H.1 s), ← r.ml]; refine r.cg fun p hp => ?_
  --> p : ℝ;  hp : 0 < p
  --> ⊢ Tm P2 (pr P p) (fn Q R') = PM P Q m3 * R' fun b => (2 * ↑L + 3) * 2 * p * b / (p + b) * gm (L + L) (p + b)
  rw [fn_eq s, s.bir (bTm slow_P2) (fun _ => sch_pr H.1) (sch_pr a hp), ← s.ml]; refine s.cg fun q hq => ?_
  --> q : ℝ;  hq : 0 < q
  --> ⊢ Tm P2 (pr P p) (pr Q q) = PM P Q m3 * ((2 * ↑L + 3) * 2 * p * q / (p + q) * gm (L + L) (p + q))
  have pq : 0 < p + q := by positivity
  have G {x : ℝ} (h : 0 < x) : gm (L + L) x = √π ^ 3 / 2 ^ L * x ^ (-(L + 3 / 2) : ℝ) := by
    rw [gm, Nat.cast_pow, Nat.cast_ofNat, if_neg (by omega), show (L + L) / 2 = L by omega, rpow_neg h.le, sqrt_eq_rpow x, ← rpow_natCast x, ← rpow_add h, div_eq_mul_inv]; congr 3; push_cast; /-> ⊢ 1 / 2 + (↑L + 1) = ↑L + 3 / 2 -/ ring
  rw [Tm_deriv (sch_pr a hp) (sch_pr H.1 hq) (fun t ht => ?_) (((((hasDerivAt_id' (0 : ℝ)).const_mul (4 * p * q)).const_add (p + q)).rpow_const (p := -(L + 3 / 2)) (.inl (by positivity))).const_mul (PM P Q m3 * (√π ^ 3 / 2 ^ L)))]
  --> ⊢ -(PM P Q m3 * (√π ^ 3 / 2 ^ L) * (4 * p * q * 1 * -(↑L + 3 / 2) * (p + q + 4 * p * q * 0) ^ (-(↑L + 3 / 2) - 1))) = …
  · rw [G pq, mul_zero, add_zero, rpow_sub_one pq.ne']; /-> ⊢ -(PM P Q m3 * (√π ^ 3 / 2 ^ L) * (4 * p * q * 1 * -(↑L + 3 / 2) * ((p + q) ^ (-(↑L + 3 / 2)) / (p + q)))) = PM P Q m3 * ((2 * ↑L + 3) * 2 * p * q / (p + q) * (√π ^ 3 / 2 ^ L * (p + q) ^ (-(↑L + 3 / 2)))) -/ ring
  --> t : ℝ;  ht : t ≥ 0
  --> ⊢ ip (pr P p) (heat t (pr Q q)) = PM P Q m3 * (√π ^ 3 / 2 ^ L) * (p + q + 4 * p * q * t) ^ (-(↑L + 3 / 2))
  have D : 0 < 1 + 4 * t * q := by positivity
  have e := div_pos hq D
  --> e : 0 < q / (1 + 4 * t * q)
  rw [heat_pr H hq ht, bip.mulr _ (sch_pr H.1 e).rapid (sch_pr a hp).rapid, show ip (pr P p) (pr Q _) = _ from ip_fn a H.1 (.pt hp) (.pt e)]
  --> ⊢ hdD L' q t * (PM P Q m3 * KK (fun f => f p) (fun f => f (q / (1 + 4 * t * q))) (gm (L + L'))) = …
  by_cases l : L = L'; swap; /-> l : ¬L = L' -/ simp [z l]
  --> l : L = L'
  subst l; simp only [KK]; rw [G (by positivity), show p + q + 4 * p * q * t = (1 + 4 * t * q) * (p + q / (1 + 4 * t * q)) by field_simp; ring, mul_rpow D.le (by positivity), rpow_neg D.le, rpow_add D, rpow_div_two_eq_sqrt _ D.le, hdD]
  --> H : Harm L Q;  z : L ≠ L → PM P Q m3 = 0
  --> ⊢ 1 / (√(1 + 4 * t * q) ^ 3 * (1 + 4 * t * q) ^ L) * (PM P Q m3 * (√π ^ 3 / 2 ^ L * (p + q / (1 + 4 * t * q)) ^ (-(↑L + 3 / 2)))) = PM P Q m3 * (√π ^ 3 / 2 ^ L) * (((1 + 4 * t * q) ^ ↑L * √(1 + 4 * t * q) ^ 3)⁻¹ * (p + q / (1 + 4 * t * q)) ^ (-(↑L + 3 / 2)))
  simp only [rpow_natCast, rpow_ofNat]; /-> ⊢ … = PM P Q m3 * (√π ^ 3 / 2 ^ L) * (((1 + 4 * t * q) ^ L * √(1 + 4 * t * q) ^ 3)⁻¹ * …) -/ ring
lemma pol_lin (a : Pol L P) (l : L ≤ 1) (c : ℝ) (x y) : P (mn (x + c • y)) = P (mn x) + L * c * P (mn y) := by
  rw [← a.ml, ← a.ad]; refine a.cg ?_; rintro ⟨i, j, k⟩ rfl; simp only at l
  --> i j k : ℕ;  a : Pol ((i, j, k).1 + (i, j, k).2.1 + (i, j, k).2.2) P;  l : i + j + k ≤ 1
  --> ⊢ mn (x + c • y) (i, j, k) = mn x (i, j, k) + ↑((i, j, k).1 + (i, j, k).2.1 + (i, j, k).2.2) * c * mn y (i, j, k)
  obtain ⟨rfl, rfl, rfl⟩ | ⟨rfl, rfl, rfl⟩ | ⟨rfl, rfl, rfl⟩ | ⟨rfl, rfl, rfl⟩ : (i = 0 ∧ j = 0 ∧ k = 0) ∨ (i = 1 ∧ j = 0 ∧ k = 0) ∨ (i = 0 ∧ j = 1 ∧ k = 0) ∨ (i = 0 ∧ j = 0 ∧ k = 1) := by omega
  --> ⊢ mn (x + c • y) (0, 0, 0) = mn x (0, 0, 0) + ↑((0, 0, 0).1 + (0, 0, 0).2.1 + (0, 0, 0).2.2) * c * mn y (0, 0, 0)
  all_goals simp [mn]
end Z
end
end

-- Module Kin
section
noncomputable section
namespace Z
open QM Finset Real Function FourierTransform
open scoped ENNReal
variable {n : ℕ}
def ee (t : ℝ) : ℂ := Complex.exp ((-2 * π * t : ℝ) * Complex.I)
def FT (ψ : Config n → ℂ) (p : Config n) : ℂ := ∫ x, ee (∑ i, inner ℝ (x i) (p i)) * ψ x
def CT (ψ : Config n → ℂ) : Prop := ∃ a b, Test a ∧ Test b ∧ ψ = fun x => (a x : ℂ) + b x * Complex.I
lemma ee_int {X : Type} [MeasureSpace X] {t : X → ℝ} {f : X → ℂ} (h : Measurable t) (i : Integrable f) : Integrable fun x => ee (t x) * f x :=
  i.bdd_mul (c := 1) (Measurable.aestronglyMeasurable (by unfold ee; fun_prop)) (.of_forall fun _ => (Complex.norm_exp_ofReal_mul_I _).le)
lemma CT.cont {ψ : Config n → ℂ} (h : CT ψ) : Continuous ψ := by obtain ⟨a, b, ha, hb, rfl⟩ := h; have := ha.continuous; have := hb.continuous; /-> a b : Config n → ℝ;  ha : Test a;  hb : Test b;  this✝ : Continuous a;  this : Continuous b  ⊢ Continuous fun x => ↑(a x) + ↑(b x) * Complex.I -/ fun_prop
lemma CT.int {ψ : Config n → ℂ} (h : CT ψ) : Integrable ψ := by obtain ⟨a, b, ha, hb, rfl⟩ := h; /-> a b : Config n → ℝ;  ha : Test a;  hb : Test b  ⊢ Integrable (fun x => ↑(a x) + ↑(b x) * Complex.I) volume -/ exact ha.integrable.ofReal.add (hb.integrable.ofReal.mul_const _)
lemma meas_FT {ψ : Config n → ℂ} (h : CT ψ) : Measurable (FT ψ) := by
  have := h.cont
  --> this : Continuous ψ
  exact (Continuous.stronglyMeasurable (f := fun q : Config n × Config n => ee (∑ i, inner ℝ (q.2 i) (q.1 i)) * ψ q.2) (by unfold ee; fun_prop)).integral_prod_right'.measurable
def ins (i : Fin (n + 1)) : Space × Config n ≃ᵐ Config (n + 1) := (MeasurableEquiv.piFinSuccAbove (fun _ => Space) i).symm
lemma ins_mp (i : Fin (n + 1)) : MeasurePreserving (ins i) (volume.prod volume) volume := (volume_preserving_piFinSuccAbove (fun _ => Space) i).symm
lemma ins_ap (i : Fin (n + 1)) (y z) : ins i (y, z) = i.insertNth y z := rfl
lemma ins_up (i : Fin (n + 1)) (y z) : (i.insertNth y z : Config (n + 1)) = update (i.insertNth 0 z : Config (n + 1)) i y := by simp
lemma test_ins {a : Config (n + 1) → ℝ} (h : Test a) (i : Fin (n + 1)) (z) : Test fun y => a (i.insertNth y z) := by simpa using (Slice.one i).test h (i.insertNth 0 z)
lemma lint_ins (i : Fin (n + 1)) {f : Config (n + 1) → ℝ≥0∞} (h : Measurable f) : ∫⁻ x, f x = ∫⁻ y, ∫⁻ z, f (i.insertNth y z) := by
  rw [← (ins_mp i).lintegral_comp h]; /-> ⊢ ∫⁻ (a : Space × Config n), f ((ins i) a) ∂volume.prod volume = … -/ exact lintegral_prod _ (h.comp (ins i).measurable).aemeasurable
def pf (i : Fin (n + 1)) (ψ : Config (n + 1) → ℂ) (k : Space) (z : Config n) : ℂ := 𝓕 (fun y => ψ (i.insertNth y z)) k
lemma pf_eq (i : Fin (n + 1)) (ψ k z) : pf i ψ k z = ∫ y, ee (inner ℝ y k) * ψ (i.insertNth y z) := fourier_eq' ..
lemma meas_pf {ψ : Config (n + 1) → ℂ} (h : CT ψ) (i) : Measurable fun q : Space × Config n => pf i ψ q.1 q.2 := by
  have := h.cont; simp only [pf_eq]
  --> this : Continuous ψ  ⊢ Measurable fun q => ∫ (y : Space), ee (inner ℝ y q.1) * ψ (i.insertNth y q.2)
  exact (Continuous.stronglyMeasurable (f := fun q : (Space × Config n) × Space => ee (inner ℝ q.2 q.1.1) * ψ (i.insertNth q.2 q.1.2)) (by unfold ee; fun_prop)).integral_prod_right'.measurable
lemma part (P : ∀ ψ : Config n → ℂ, CT ψ → ∫⁻ p, .ofReal (‖FT ψ p‖ ^ 2) = ∫⁻ x, .ofReal (‖ψ x‖ ^ 2)) {ψ : Config (n + 1) → ℂ} (h : CT ψ) (i) {m : Space → ℝ} (hm : Measurable m) :
    ∫⁻ p, .ofReal (m (p i) * ‖FT ψ p‖ ^ 2) = ∫⁻ z, ∫⁻ k, .ofReal (m k * ‖pf i ψ k z‖ ^ 2) := by
  have := meas_FT h
  --> this : Measurable (FT ψ)
  rw [lint_ins i (by fun_prop), ← lintegral_lintegral_swap (f := fun k z => .ofReal (m k * ‖pf i ψ k z‖ ^ 2)) (μ := volume) (ν := volume) (Measurable.aemeasurable (by exact ((hm.comp measurable_fst).mul ((meas_pf h i).norm.pow_const 2)).ennreal_ofReal))]
  --> ⊢ ∫⁻ (y : Space) (z : Fin n → Space), ENNReal.ofReal (m (i.insertNth y z i) * ‖FT ψ (i.insertNth y z)‖ ^ 2) = ∫⁻ (x : Space) (y : Config n), ENNReal.ofReal (m x * ‖pf i ψ x y‖ ^ 2)
  congr 1; funext k
  --> k : Space
  --> ⊢ ∫⁻ (z : Fin n → Space), ENNReal.ofReal (m (i.insertNth k z i) * ‖FT ψ (i.insertNth k z)‖ ^ 2) = ∫⁻ (y : Config n), ENNReal.ofReal (m k * ‖pf i ψ k y‖ ^ 2)
  have e (q) : FT ψ (i.insertNth k q) = FT (pf i ψ k) q := by
    rw [FT, ← (ins_mp i).integral_comp', integral_prod_symm, FT]
    --> ⊢ ∫ (y : Config n) (x : Space), ee (∑ i_1, inner ℝ ((ins i) (x, y) i_1) (i.insertNth k q i_1)) * ψ ((ins i) (x, y)) = ∫ (x : Config n), ee (∑ i, inner ℝ (x i) (q i)) * pf i ψ k x
    · simp only [pf_eq, ← integral_const_mul, ins_ap, Fin.sum_univ_succAbove _ i, Fin.insertNth_apply_same, Fin.insertNth_apply_succAbove]
      --> ⊢ ∫ (y : Config n) (x : Space), ee (inner ℝ x k + ∑ x, inner ℝ (y x) (q x)) * ψ (i.insertNth x y) = ∫ (x : Config n) (a : Space), ee (∑ i, inner ℝ (x i) (q i)) * (ee (inner ℝ a k) * ψ (i.insertNth a x))
      congr 1; funext z; congr 1; funext y; simp only [ee, mul_add, Complex.ofReal_add, add_mul, Complex.exp_add]; /-> z : Config n;  y : Space  ⊢ Complex.exp (↑(-2 * π * inner ℝ y k) * Complex.I) * Complex.exp (↑(-2 * π * ∑ x, inner ℝ (z x) (q x)) * Complex.I) * ψ (i.insertNth y z) = Complex.exp (↑(-2 * π * ∑ x, inner ℝ (z x) (q x)) * Complex.I) * (Complex.exp (↑(-2 * π * inner ℝ y k) * Complex.I) * ψ (i.insertNth y z)) -/ ring
    --> ⊢ Integrable (fun x => ee (∑ i_1, inner ℝ ((ins i) x i_1) (i.insertNth k q i_1)) * ψ ((ins i) x)) (volume.prod volume)
    · exact (ins_mp i).integrable_comp_of_integrable (ee_int (t := fun x : Config (n + 1) => ∑ j, inner ℝ (x j) ((i.insertNth k q : Config (n + 1)) j)) (by fun_prop) h.int)
  simp only [e, Fin.insertNth_apply_same, ENNReal.ofReal_mul' (sq_nonneg _), lintegral_const_mul' _ _ ENNReal.ofReal_ne_top]; rw [P]
  --> ⊢ CT (pf i ψ k)
  obtain ⟨a, b, ha, hb, rfl⟩ := h
  --> a b : Config (n + 1) → ℝ;  ha : Test a;  hb : Test b
  --> this : Measurable (FT fun x => ↑(a x) + ↑(b x) * Complex.I)
  --> e : ∀ (q : Fin n → Space), FT (fun x => ↑(a x) + ↑(b x) * Complex.I) (i.insertNth k q) = FT (pf i (fun x => ↑(a x) + ↑(b x) * Complex.I) k) q
  --> ⊢ CT (pf i (fun x => ↑(a x) + ↑(b x) * Complex.I) k)
  have c : Slow fun y : Space => cos (-2 * π * inner ℝ y k) := Tempered.slow (by fun_prop)
  have s : Slow fun y : Space => sin (-2 * π * inner ℝ y k) := Tempered.slow (by fun_prop)
  refine ⟨_, _, (ha.reduce c.weight i).sub (hb.reduce s.weight i), (hb.reduce c.weight i).add (ha.reduce s.weight i), funext fun z => ?_⟩
  --> z : Config n
  --> ⊢ pf i … k z = ↑(reduce i (fun y => cos (-2 * π * inner ℝ y k)) a z - reduce i (fun y => sin (-2 * π * inner ℝ y k)) b z) + ↑(reduce i (fun y => cos (-2 * π * inner ℝ y k)) b z + reduce i (fun y => sin (-2 * π * inner ℝ y k)) a z) * Complex.I
  have A := (test_ins ha i z).rapid; have B := (test_ins hb i z).rapid
  --> A : Rapid fun y => a (i.insertNth y z);  B : Rapid fun y => b (i.insertNth y z)
  rw [pf_eq]; refine (integral_re_add_im (ee_int (by fun_prop) (A.integrable.ofReal.add (B.integrable.ofReal.mul_const Complex.I)))).symm.trans ?_
  --> ⊢ ↑(∫ (x : Space), RCLike.re (ee (inner ℝ x k) * ((fun y => ↑(a (i.insertNth y z))) + fun x => ↑(b (i.insertNth x z)) * Complex.I) x)) + ↑(∫ (x : Space), RCLike.im (ee (inner ℝ x k) * ((fun y => ↑(a (i.insertNth y z))) + fun x => ↑(b (i.insertNth x z)) * Complex.I) x)) * RCLike.I = …
  simp only [QM.reduce]; rw [← integral_sub (A.slow_mul c).integrable (B.slow_mul s).integrable, ← integral_add (B.slow_mul c).integrable (A.slow_mul s).integrable]
  --> ⊢ … = ↑(∫ (a_1 : Space), cos (-2 * π * inner ℝ a_1 k) * a (i.insertNth a_1 z) - sin (-2 * π * inner ℝ a_1 k) * b (i.insertNth a_1 z)) + ↑(∫ (a_1 : Space), cos (-2 * π * inner ℝ a_1 k) * b (i.insertNth a_1 z) + sin (-2 * π * inner ℝ a_1 k) * a (i.insertNth a_1 z)) * Complex.I
  simp only [RCLike.re_to_complex, RCLike.im_to_complex, Complex.mul_re, Complex.mul_im, ee, Complex.exp_ofReal_mul_I_re, Complex.exp_ofReal_mul_I_im]; /-> ⊢ ↑(∫ (x : Space), cos (-2 * π * inner ℝ x k) * (… x).re - sin (-2 * π * inner ℝ x k) * (… x).im) + ↑(∫ (x : Space), cos (-2 * π * inner ℝ x k) * (((fun y => ↑(a (i.insertNth y z))) + fun x => ↑(b (i.insertNth x z)) * Complex.I) x).im + sin (-2 * π * inner ℝ x k) * (((fun y => ↑(a (i.insertNth y z))) + fun x => ↑(b (i.insertNth x z)) * Complex.I) x).re) * RCLike.I = … -/ simp
lemma planchN (n) : ∀ ψ : Config n → ℂ, CT ψ → ∫⁻ p, .ofReal (‖FT ψ p‖ ^ 2) = ∫⁻ x, .ofReal (‖ψ x‖ ^ 2) := by
  induction n with
  --> ⊢ ∀ (ψ : Config 0 → ℂ), CT ψ → ∫⁻ (p : Config 0), ENNReal.ofReal (‖FT ψ p‖ ^ 2) = ∫⁻ (x : Config 0), ENNReal.ofReal (‖ψ x‖ ^ 2)
  | zero => intro ψ _; congr 1; funext p; /-> ψ : Config 0 → ℂ;  a✝ : CT ψ;  p : Config 0  ⊢ ENNReal.ofReal (‖FT ψ p‖ ^ 2) = ENNReal.ofReal (‖ψ p‖ ^ 2) -/ simp [FT, ee, volume_pi, Measure.pi_of_empty _ p]
  | succ n ih =>
    --> ih : ∀ (ψ : Config n → ℂ), CT ψ → ∫⁻ (p : Config n), ENNReal.ofReal (‖FT ψ p‖ ^ 2) = ∫⁻ (x : Config n), ENNReal.ofReal (‖ψ x‖ ^ 2)
    --> ⊢ ∀ (ψ : Config (n + 1) → ℂ), CT ψ → ∫⁻ (p : Config (n + 1)), ENNReal.ofReal (‖FT ψ p‖ ^ 2) = ∫⁻ (x : Config (n + 1)), ENNReal.ofReal (‖ψ x‖ ^ 2)
    intro ψ h; have c := h.cont
    --> ψ : Config (n + 1) → ℂ;  h : CT ψ;  c : Continuous ψ
    have := part ih h 0 (m := fun _ => 1) measurable_const; simp only [one_mul] at this
    --> this : ∫⁻ (p : Config (n + 1)), ENNReal.ofReal (‖FT ψ p‖ ^ 2) = ∫⁻ (z : Config n) (k : Space), ENNReal.ofReal (‖pf 0 ψ k z‖ ^ 2)
    rw [this, lint_ins 0 (by fun_prop)]; symm; rw [lintegral_lintegral_swap (by exact (((c.measurable.comp (ins 0).measurable).norm.pow_const 2).ennreal_ofReal).aemeasurable)]; congr 1; funext z
    --> z : Fin n → Space
    --> ⊢ ∫⁻ (x : Space), ENNReal.ofReal (‖ψ (Fin.insertNth 0 x z)‖ ^ 2) = ∫⁻ (k : Space), ENNReal.ofReal (‖pf 0 ψ k z‖ ^ 2)
    obtain ⟨F, hF⟩ : ∃ F : SchwartzMap Space ℂ, ∀ y, ψ (Fin.insertNth 0 y z) = F y := by
      obtain ⟨a, b, ha, hb, rfl⟩ := h
      --> a b : Config (n + 1) → ℝ;  ha : Test a;  hb : Test b
      --> c : Continuous fun x => ↑(a x) + ↑(b x) * Complex.I
      --> this : ∫⁻ (p : Config (n + 1)), ENNReal.ofReal (‖FT (fun x => ↑(a x) + ↑(b x) * Complex.I) p‖ ^ 2) = ∫⁻ (z : Config n) (k : Space), ENNReal.ofReal (‖pf 0 (fun x => ↑(a x) + ↑(b x) * Complex.I) k z‖ ^ 2)
      --> ⊢ ∃ F, ∀ (y : Space), (fun x => ↑(a x) + ↑(b x) * Complex.I) (Fin.insertNth 0 y z) = F y
      obtain ⟨A, hA⟩ := sch_test (test_ins ha 0 z); obtain ⟨B, hB⟩ := sch_test (test_ins hb 0 z)
      --> A : SchwartzMap Space ℝ;  hA : ⇑A = fun y => a (Fin.insertNth 0 y z);  B : SchwartzMap Space ℝ
      --> hB : ⇑B = fun y => b (Fin.insertNth 0 y z)
      exact ⟨cx A + Complex.I • cx B, fun y => by simp [cx, hA, hB, mul_comm]⟩
    have k (F : SchwartzMap Space ℂ) : ∫⁻ y, .ofReal (‖F y‖ ^ 2) = .ofReal (∫ y, ‖F y‖ ^ 2) := (ofReal_integral_eq_lintegral_ofReal (F.memLp 2).norm.integrable_sq (.of_forall fun _ => by positivity)).symm
    simp only [pf, hF]; /-> ⊢ ∫⁻ (x : Space), ENNReal.ofReal (‖F x‖ ^ 2) = ∫⁻ (k : Space), ENNReal.ofReal (‖𝓕 (fun y => F y) k‖ ^ 2) -/ rw [k, ← SchwartzMap.fourier_coe, k, SchwartzMap.integral_norm_sq_fourier]
def TN (i : Fin n) (ψ : Config n → ℝ) : ℝ := ∫ p, rel (‖p i‖ ^ 2) * densityOfMomenta ψ p
lemma Tr_nn (u) : 0 ≤ Tr u := integral_nonneg fun ξ => mul_nonneg (rel_spec (P2_nn ξ)).1 real_inner_self_nonneg
lemma grad_sl {ψ : Config n → ℝ} (h : Test ψ) (i x) : ∫ y, gradSqOf i ψ (update x i y) = Tm P2 (fun y => ψ (update x i y)) fun y => ψ (update x i y) := by
  rw [← Tm_grad (sch_test (by simpa using (Slice.one i).test h x))]
  --> ⊢ ∫ (y : Space), gradSqOf i ψ (update x i y) = ∫ (x_1 : Space), gradSq (fun y => ψ (update x i y)) x_1
  have := (Slice.one i).pd_put h.differentiable x; simp only [Slice.one_put] at this; /-> this : ∀ (a y : Space), pd a (fun y => ψ (update x i y)) y = pd ((Slice.one i).embed a) ψ (update x i y) -/ simp [gradSq, gradSqOf, this]
lemma int_ins {G : Config (n + 1) → ℝ} (h : Integrable G) (i : Fin (n + 1)) : Integrable fun z : Config n => ∫ y, G (i.insertNth y z) := ((ins_mp i).integrable_comp_of_integrable h).integral_prod_right
lemma TN_eq {ψ : Config (n + 1) → ℝ} (h : Test ψ) (i) : Integrable (fun p => rel (‖p i‖ ^ 2) * densityOfMomenta ψ p) ∧ Integrable (fun z => Tr fun y => ψ (i.insertNth y z)) ∧ TN i ψ = ∫ z, Tr fun y => ψ (i.insertNth y z) := by
  have c : CT fun x => (ψ x : ℂ) := ⟨ψ, _, h, .zero, by simp⟩
  have S (z) := sch_test (test_ins h i z)
  --> S : ∀ (z : Fin n → Space), Sch fun y => ψ (i.insertNth y z)
  have I : Integrable (fun z => Tr fun y => ψ (i.insertNth y z)) := by
    refine (int_ins (G := gradSqOf i ψ) (h.gradSqOf i).integrable i).mono' ?_ (.of_forall fun z => ?_)
    --> ⊢ AEStronglyMeasurable (fun z => Tr fun y => ψ (i.insertNth y z)) volume
    · simp only [Tr, Tm_sq]; /-> ⊢ AEStronglyMeasurable (fun z => ∫ (ξ : Space), rel (P2 ξ) * ‖ft (fun y => ψ (i.insertNth y z)) ξ‖ ^ 2) volume -/ exact ((slow_rel.1.comp measurable_fst).mul ((meas_pf c i).norm.pow_const 2)).stronglyMeasurable.integral_prod_left'.aestronglyMeasurable
    --> z : Config n  ⊢ ‖Tr fun y => ψ (i.insertNth y z)‖ ≤ ∫ (y : Space), gradSqOf i ψ (i.insertNth y z)
    have := grad_sl h i (i.insertNth 0 z); simp only [← ins_up] at this
    --> this : ∫ (y : Space), gradSqOf i ψ (i.insertNth y z) = Tm P2 (fun y => ψ (i.insertNth y z)) fun y => ψ (i.insertNth y z)
    rw [this, norm_of_nonneg (Tr_nn _)]; refine integral_mono (tint slow_rel (S z) (S z)) (tint slow_P2 (S z) (S z)) fun ξ => mul_le_mul_of_nonneg_right ?_ real_inner_self_nonneg
    --> ξ : Space  ⊢ (fun ξ => rel (P2 ξ)) ξ ≤ P2 ξ
    have := rel_spec (P2_nn ξ); have : 0 ≤ rel (P2 ξ) ^ 2 / 137.036 ^ 2 := by positivity
    obtain ⟨a, b⟩ := rel_spec (P2_nn ξ); /-> a : 0 ≤ rel (P2 ξ);  b : P2 ξ = 2 * rel (P2 ξ) + rel (P2 ξ) ^ 2 / 137.036 ^ 2 -/ linarith
  have P := part (planchN n) c i slow_rel.1
  --> P : ∫⁻ (p : Config (n + 1)), ENNReal.ofReal (rel (P2 (p i)) * ‖FT (fun x => ↑(ψ x)) p‖ ^ 2) = ∫⁻ (z : Config n) (k : Space), ENNReal.ofReal (rel (P2 k) * ‖pf i (fun x => ↑(ψ x)) k z‖ ^ 2)
  have nn (ξ) (r : ℝ) : 0 ≤ rel (P2 ξ) * r ^ 2 := mul_nonneg (rel_spec (P2_nn ξ)).1 (sq_nonneg _)
  have e (z) : ∫⁻ k, .ofReal (rel (P2 k) * ‖pf i (fun x => (ψ x : ℂ)) k z‖ ^ 2) = .ofReal (Tr fun y => ψ (i.insertNth y z)) := by
    rw [Tr, Tm_sq, ofReal_integral_eq_lintegral_ofReal (tint2 slow_rel (S z)) (.of_forall fun _ => nn ..)]; /-> ⊢ … = ∫⁻ (x : Space), ENNReal.ofReal (rel (P2 x) * ‖ft (fun y => ψ (i.insertNth y z)) x‖ ^ 2) -/ rfl
  simp only [e] at P; rw [← ofReal_integral_eq_lintegral_ofReal I (.of_forall fun _ => Tr_nn _)] at P
  --> P : … = ENNReal.ofReal (∫ (x : Fin n → Space), Tr fun y => ψ (i.insertNth y x))
  have J : Integrable fun p : Config (n + 1) => rel (P2 (p i)) * ‖FT (fun x => (ψ x : ℂ)) p‖ ^ 2 :=
    ⟨((slow_rel.1.comp (measurable_pi_apply i)).mul ((meas_FT c).norm.pow_const 2)).aestronglyMeasurable, (hasFiniteIntegral_iff_ofReal (.of_forall fun _ => nn ..)).2 (by simp [P])⟩
  rw [← ofReal_integral_eq_lintegral_ofReal J (.of_forall fun _ => nn ..), ENNReal.ofReal_eq_ofReal_iff (integral_nonneg fun _ => nn ..) (integral_nonneg fun _ => Tr_nn _)] at P
  --> P : ∫ (x : Config (n + 1)), rel (P2 (x i)) * ‖FT (fun x => ↑(ψ x)) x‖ ^ 2 = ∫ (x : Fin n → Space), Tr fun y => ψ (i.insertNth y x)
  have d (p : Config (n + 1)) : rel (‖((2 * π) • p) i‖ ^ 2) * densityOfMomenta ψ ((2 * π) • p) = rel (P2 (p i)) * ‖FT (fun x => (ψ x : ℂ)) p‖ ^ 2 / (2 * π) ^ (3 * (n + 1)) := by
    rw [mul_div_assoc, densityOfMomenta, FT]; congr 2; /-> ⊢ ‖((2 * π) • p) i‖ ^ 2 = P2 (p i) -/ simp [P2, norm_smul, mul_pow]
    --> ⊢ ‖∫ (x : Fin (n + 1) → Space), Complex.exp (-Complex.I * ↑(∑ i, inner ℝ (((2 * π) • p) i) (x i))) * ↑(ψ x)‖ ^ 2 = ‖∫ (x : Config (n + 1)), ee (∑ i, inner ℝ (x i) (p i)) * ↑(ψ x)‖ ^ 2
    congr 3; funext x; simp only [ee, Pi.smul_apply, real_inner_smul_left, ← mul_sum]; simp only [real_inner_comm]; congr 2; push_cast; /-> x : Fin (n + 1) → Space  ⊢ -Complex.I * (2 * ↑π * ∑ i, ↑(inner ℝ (p i) (x i))) = (-2 * ↑π * ∑ i, ↑(inner ℝ (p i) (x i))) * Complex.I -/ ring
  refine ⟨(integrable_comp_smul_iff volume _ two_pi_pos.ne').1 (by simpa only [d] using J.div_const _), I, ?_⟩
  --> ⊢ TN i ψ = ∫ (z : Fin n → Space), Tr fun y => ψ (i.insertNth y z)
  have := Measure.integral_comp_smul_of_nonneg volume (fun p : Config (n + 1) => rel (‖p i‖ ^ 2) * densityOfMomenta ψ p) (2 * π) (hR := two_pi_pos.le)
  --> this : ∫ (x : Config (n + 1)), rel (‖((2 * π) • x) i‖ ^ 2) * densityOfMomenta ψ ((2 * π) • x) = ((2 * π) ^ Module.finrank ℝ (Config (n + 1)))⁻¹ • ∫ (x : Config (n + 1)), rel (‖x i‖ ^ 2) * densityOfMomenta ψ x
  simp only [d, integral_div, P] at this
  --> this : (∫ (x : Fin n → Space), Tr fun y => ψ (i.insertNth y x)) / (2 * π) ^ (3 * (n + 1)) = …
  rw [show Module.finrank ℝ (Config (n + 1)) = 3 * (n + 1) by simp [Module.finrank_pi_fintype, mul_comm], smul_eq_mul, div_eq_inv_mul] at this
  --> this : (((2 * π) ^ (3 * (n + 1)))⁻¹ * ∫ (x : Fin n → Space), Tr fun y => ψ (i.insertNth y x)) = ((2 * π) ^ (3 * (n + 1)))⁻¹ * …
  exact (mul_left_cancel₀ (by positivity) this).symm
lemma le_TN {ψ G : Config (n + 1) → ℝ} (h : Test ψ) (i) (g : Integrable G) (k : ∀ x, ∫ y, G (update x i y) ≤ Tr fun y => ψ (update x i y)) : ∫ x, G x ≤ TN i ψ := by
  rw [(TN_eq h i).2.2, integral_insertNth g i]; /-> ⊢ ∫ (z : Config n) (y : Space), G (i.insertNth y z) ≤ ∫ (z : Fin n → Space), Tr fun y => ψ (i.insertNth y z) -/ exact integral_mono (int_ins g i) (TN_eq h i).2.1 fun z => by simpa using k (i.insertNth 0 z)
lemma TN_le {ψ G : Config (n + 1) → ℝ} (h : Test ψ) (i) (g : Integrable G) (k : ∀ x, (Tr fun y => ψ (update x i y)) ≤ ∫ y, G (update x i y)) : TN i ψ ≤ ∫ x, G x := by
  rw [(TN_eq h i).2.2, integral_insertNth g i]; /-> ⊢ (∫ (z : Fin n → Space), Tr fun y => ψ (i.insertNth y z)) ≤ ∫ (z : Config n) (y : Space), G (i.insertNth y z) -/ exact integral_mono (TN_eq h i).2.1 (int_ins g i) fun z => by simpa using k (i.insertNth 0 z)
def RH : Space := !₂[0, 0, 1.6]
def EN (ψ : Config 6 → ℝ) : ℝ := ∑ i, (TN i ψ - 12 * (∫ x, 1 / ‖x i - 0‖ * ψ x ^ 2) - ∫ x, 1 / ‖x i - RH‖ * ψ x ^ 2) + ∑ i, ∑ j ∈ Iio i, (∫ x, 1 / ‖x i - x j‖ * ψ x ^ 2) + 7.5 * ip ψ ψ
def EO (ψ : Config 6 → ℝ) : ℝ := mean (molecule 6 3 nuclei).potential ψ + ∫ p : Config 6, (∑ i, (√(137.036 ^ 2 * ‖p i‖ ^ 2 + (molecule 6 3 nuclei).mass i ^ 2 * 137.036 ^ 4) - (molecule 6 3 nuclei).mass i * 137.036 ^ 2)) * densityOfMomenta ψ p
def c0 : Space := !₂[0, 0, -0.123]
lemma EO_eq {ψ} (h : Test ψ) (s : ℝ) : EO (fun x => s * ψ (x - fun _ => c0)) = s ^ 2 * EN ψ := by
  have d (p) : densityOfMomenta (fun x => s * ψ (x - fun _ => c0)) p = s ^ 2 * densityOfMomenta ψ p := by
    unfold densityOfMomenta; rw [← integral_add_right_eq_self _ fun _ => c0]
    --> ⊢ ‖∫ (x : Fin 6 → Space), Complex.exp (-Complex.I * ↑(∑ i, inner ℝ (p i) ((x + fun x => c0) i))) * ↑((fun x => s * ψ (x - fun x => c0)) (x + fun x => c0)) ∂volume‖ ^ 2 / (2 * π) ^ (3 * 6) = s ^ 2 * (‖∫ (x : Fin 6 → Space), Complex.exp (-Complex.I * ↑(∑ i, inner ℝ (p i) (x i))) * ↑(ψ x)‖ ^ 2 / (2 * π) ^ (3 * 6))
    simp only [add_sub_cancel_right, Pi.add_apply, inner_add_right, sum_add_distrib, Complex.ofReal_add, mul_add, Complex.exp_add, Complex.ofReal_mul]
    --> ⊢ ‖∫ (x : Fin 6 → Space), Complex.exp (-Complex.I * ↑(∑ x_1, inner ℝ (p x_1) (x x_1))) * Complex.exp (-Complex.I * ↑(∑ x, inner ℝ (p x) c0)) * (↑s * ↑(ψ x)) ∂volume‖ ^ 2 / (2 * π) ^ (3 * 6) = …
    simp only [show ∀ a b c : ℂ, a * b * (s * c) = b * s * (a * c) by intros; ring, integral_const_mul, norm_mul]
    --> ⊢ (‖…‖ * ‖↑s‖ * ‖∫ (a : Fin 6 → Space), Complex.exp (-Complex.I * ↑(∑ x, inner ℝ (p x) (a x))) * ↑(ψ a) ∂volume‖) ^ 2 / (2 * π) ^ (3 * 6) = …
    simp [Complex.norm_exp, mul_pow, mul_div_assoc]
  --> d : ∀ (p : Fin 6 → Space), densityOfMomenta (fun x => s * ψ (x - fun x => c0)) p = s ^ 2 * densityOfMomenta ψ p
  have r : (!₂[0, 0, 1.477] : Space) = RH + c0 := by ext k; fin_cases k <;> simp [RH, c0]; /-> ⊢ 1.477 = 1.6 + -0.123 -/ norm_num
  have nr : ‖RH‖ = 1.6 := by rw [EuclideanSpace.norm_eq]; simp [RH, Fin.sum_univ_three]; /-> ⊢ √(1.6 ^ 2) = 1.6 -/ norm_num
  have v (x : Config 6) : (molecule 6 3 nuclei).potential (x + fun _ => c0) * (s * ψ x) ^ 2 = s ^ 2 * (∑ i, (∑ j ∈ Iio i, 1 / ‖x i - x j‖ * ψ x ^ 2 - 12 * (1 / ‖x i - 0‖ * ψ x ^ 2) - 1 / ‖x i - RH‖ * ψ x ^ 2) + 7.5 * ψ x ^ 2) := by
    rw [nuclei, r, ← c0]; simp [molecule, coulomb, nuclearRepulsion, nr, sum_add_distrib, div_eq_mul_inv, ← sum_mul, ← mul_sum]; /-> ⊢ (∑ x_1, ∑ x_2 < x_1, ‖x x_1 - x x_2‖⁻¹ - (12 * ∑ x_1, ‖x x_1‖⁻¹ + ∑ x_1, ‖x x_1 - RH‖⁻¹) + 12 * 1.6⁻¹) * (s * ψ x) ^ 2 = s ^ 2 * ((∑ i, ∑ i_1 < i, ‖x i - x i_1‖⁻¹) * ψ x ^ 2 - 12 * ((∑ x_1, ‖x x_1‖⁻¹) * ψ x ^ 2) - (∑ x_1, ‖x x_1 - RH‖⁻¹) * ψ x ^ 2 + 7.5 * ψ x ^ 2) -/ ring
  --> v : ∀ (x : Config 6), (molecule 6 3 nuclei).potential (x + fun x => c0) * (s * ψ x) ^ 2 = s ^ 2 * (∑ i, (∑ j < i, 1 / ‖x i - x j‖ * ψ x ^ 2 - 12 * (1 / ‖x i - 0‖ * ψ x ^ 2) - 1 / ‖x i - RH‖ * ψ x ^ 2) + 7.5 * ψ x ^ 2)
  rw [EO, mean, ← integral_add_right_eq_self _ fun _ => c0]; simp only [add_sub_cancel_right, v, d, mul_left_comm _ (s ^ 2)]
  --> ⊢ ∫ (x : Fin 6 → Space), s ^ 2 * (∑ i, (∑ j < i, 1 / ‖x i - x j‖ * ψ x ^ 2 - 12 * (1 / ‖x i - 0‖ * ψ x ^ 2) - 1 / ‖x i - RH‖ * ψ x ^ 2) + 7.5 * ψ x ^ 2) ∂volume + ∫ (p : Config 6), s ^ 2 * ((∑ i, (√(137.036 ^ 2 * ‖p i‖ ^ 2 + (molecule 6 3 nuclei).mass i ^ 2 * 137.036 ^ 4) - (molecule 6 3 nuclei).mass i * 137.036 ^ 2)) * densityOfMomenta ψ p) = s ^ 2 * EN ψ
  simp only [molecule, one_pow, one_mul, sum_mul, ← rel.eq_1, integral_const_mul]
  --> ⊢ s ^ 2 * ∫ (a : Fin 6 → Space), ∑ i, (∑ j < i, 1 / ‖a i - a j‖ * ψ a ^ 2 - 12 * (1 / ‖a i - 0‖ * ψ a ^ 2) - 1 / ‖a i - RH‖ * ψ a ^ 2) + 7.5 * ψ a ^ 2 ∂volume + s ^ 2 * ∫ (a : Config 6), ∑ i, rel (‖a i‖ ^ 2) * densityOfMomenta ψ a = s ^ 2 * EN ψ
  rw [integral_finsetSum _ fun i _ => (TN_eq h i).1]; isplit; simp only [EN, TN, sum_sub_distrib, ip_sq]; ring
lemma final {lo hi : ℝ} (L : ∀ ψ, Test ψ → Pauli 3 ψ → ip ψ ψ = 1 → lo ≤ EN ψ) (U : ∃ ψ, Test ψ ∧ Pauli 3 ψ ∧ 0 < ip ψ ψ ∧ EN ψ < hi * ip ψ ψ) : Claim lo ∧ ¬Claim hi := by
  have P {ψ : Config 6 → ℝ} (h : Pauli 3 ψ) (c) : Pauli 3 fun x => ψ (x - fun _ => c) := fun i j a b x => by exact h i j a b fun k => x k - c
  --> P : ∀ {ψ : Config 6 → ℝ}, Pauli 3 ψ → ∀ (c : Space), Pauli 3 fun x => ψ (x - fun x => c)
  have T {ψ : Config 6 → ℝ} (h : Test ψ) (c) : Test fun x => ψ (x - fun _ => c) := h.comp (by fun_prop) (by fun_prop)
  --> T : ∀ {ψ : Config 6 → ℝ}, Test ψ → ∀ (c : Space), Test fun x => ψ (x - fun x => c)
  have l : ∀ e ∈ EO '' {ψ | (molecule 6 3 nuclei).IsState ψ}, lo ≤ e := by
    rintro _ ⟨ψ, ⟨a, b, c, d⟩, rfl⟩
    --> ψ : Config 6 → ℝ;  a : ContDiff ℝ (↑⊤) ψ;  b : HasCompactSupport ψ
    --> c : (molecule 6 3 nuclei).Allowed ψ;  d : ∫ (x : Fin 6 → Space), ψ x ^ 2 = 1  ⊢ lo ≤ EO ψ
    have := EO_eq (T ⟨a, b⟩ (-c0)) 1
    --> this : (EO fun x => 1 * ψ ((x - fun x => c0) - fun x => -c0)) = 1 ^ 2 * EN fun x => ψ (x - fun x => -c0)
    simp only [show ∀ x : Config 6, ((x - fun _ => c0) - fun _ => -c0) = x from fun x => by funext i; simp, one_mul, one_pow] at this
    --> this : (EO fun x => ψ x) = EN fun x => ψ (x - fun x => -c0)
    exact this ▸ L _ (T ⟨a, b⟩ _) (P c _) (by rw [← ip_sq, integral_sub_right_eq_self (fun x => ψ x ^ 2), d])
  obtain ⟨ψ, t, p, n, u⟩ := U
  --> ψ : (Fin 6 → Space) → ℝ;  t : Test ψ;  p : Pauli 3 ψ;  n : 0 < ip ψ ψ;  u : EN ψ < hi * ip ψ ψ
  have t' := (T t c0).const_mul (√(ip ψ ψ))⁻¹
  --> t' : Test fun x => (√(ip ψ ψ))⁻¹ * ψ (x - fun x => c0)
  have m : _ ∈ EO '' {ψ | (molecule 6 3 nuclei).IsState ψ} := ⟨_, ⟨t'.1, t'.2, fun i j a b x => by have := P p c0 i j a b x; simp only at this; simp only [this]; ring, by
    --> ⊢ ∫ (x : Fin 6 → Space), ((√(ip ψ ψ))⁻¹ * ψ (x - fun x => c0)) ^ 2 = 1
    simp only [mul_pow, integral_const_mul]; rw [integral_sub_right_eq_self (fun x => ψ x ^ 2), ip_sq, inv_pow, sq_sqrt n.le, inv_mul_cancel₀ n.ne']⟩, EO_eq t _⟩
  --> m : (√(ip ψ ψ))⁻¹ ^ 2 * EN ψ ∈ EO '' {ψ | (molecule 6 3 nuclei).IsState ψ}
  refine ⟨le_csInf ⟨_, m⟩ l, not_le.2 ((csInf_le ⟨lo, l⟩ m).trans_lt ?_)⟩
  --> ⊢ (√(ip ψ ψ))⁻¹ ^ 2 * EN ψ < hi
  rw [inv_pow, sq_sqrt n.le, inv_mul_lt_iff₀ n]; /-> ⊢ EN ψ < ip ψ ψ * hi -/ linarith
end Z
end
end

-- Module Orb
section
noncomputable section
namespace Z
open QM Finset Real
open Numerics hiding dl gm cf rad mom bet hcf hdD cx Bi
def Yf (A : ℕ) : Pl := fun f => ∑ t ∈ range (yn A), yc A t * f (ya A t 0, ya A t 1, ya A t 2)
def Kf (s : ℕ) : Fn := fun f => ∑ k ∈ range (gn s), gw s k * f (gT s k)
def KF : Fn := fun f => Kf 6 f + Kf 10 f
def Rp (s : ℕ) (f : ℕ → ℝ) : ℝ := ∑ k ∈ range (sn s), Ur (sl s) (si s) k * f (pid (sl s) k)
def Ro (a : ℕ) : Fn := fun f => Rp (os a) fun k => f (pe k)
def Yo (a : ℕ) := Yf (oA a)
def orb (a : ℕ) : Space → ℝ := if a < nN then fun x => nr a * fn (Yo a) (Ro a) x else fun _ => 0
def Rf (s : ℕ) : Fn := fun f => ∑ k ∈ range (fN s), fC s k * f (fe s k)
def ph (i : ℕ) : Space → ℝ := if i < 5 then fn (Yf (fA i)) (Rf (fs i)) else fun _ => 0
lemma ne1 : Numerics.gm = gm := rfl
lemma ne2 : Numerics.cf = cf := rfl
lemma ne3 : Numerics.bet = bet := rfl
variable [Ok] {a b c d i k : ℕ} {K : Fn}
lemma kK (s) (h : s < 11 := by norm_num) : Ker (Kf s) := .sum _ fun k hk => .mul _ (.pt (f_gt s h k hk))
lemma kF : Ker KF := (kK 6).add (kK 10)
lemma hY (h : a < 64) : Harm (yl a) (Yf a) := by
  have p : Pol (yl a) (Yf a) := .sum _ fun t ht => .mul _ (.pt (f_ydeg a h t ht))
  have := f_yl a h
  --> this : yl a < 8
  exact ⟨p, fun j hj => pol_zero (pSm p _) (by omega) fun x a1 y a2 z a3 => by exact f_harm a h j (by omega) x a1 y a2 z a3⟩
lemma hO (h : a < nN) : Harm (ol a) (Yo a) := hY (f_orb a h).1
lemma sl_eq (h : a < nN) : sl (os a) = ol a := (f_orb a h).2.1
lemma cRp (h : a < nN) : Comb (fun k => 0 < pe k ∧ pl k = ol a) (Rp (os a)) := .sum _ fun k hk => .mul _ (.pt (by
  --> ⊢ 0 < pe (pid (sl (os a)) k) ∧ pl (pid (sl (os a)) k) = ol a
  have o := f_orb a h; rw [← sl_eq h]; /-> o : oA a < 64 ∧ sl (os a) = yl (oA a) ∧ si (os a) < pn (sl (os a)) ∧ sn (os a) ≤ pn (sl (os a))  ⊢ 0 < pe (pid (sl (os a)) k) ∧ pl (pid (sl (os a)) k) = sl (os a) -/ exact f_ex _ (o.2.1 ▸ f_yl _ o.1) k (by omega)))
lemma rO (h : a < nN) : Rad (Ro a) := (cRp h).bind fun _ s => .pt s.1
lemma orb_eq (h : a < nN) : orb a = fun x => nr a * fn (Yo a) (Ro a) x := if_pos h
lemma sO (h : a < nN) : Sch (fn (Yo a) (Ro a)) := sch_fn (hO h).1 (rO h)
lemma sch_orb (a) : Sch (orb a) := by unfold orb; split; exact (bTm slow_P2).dmul _ (sO ‹_›); /-> h✝ : ¬a < nN  ⊢ Sch fun x => 0 -/ exact sch_z
@[fun_prop] lemma rap_orb (a) : Rapid (orb a) := (sch_orb a).rapid
lemma hP (h : i < 5) : Harm (fl (fs i)) (Yf (fA i)) := f_fl i h ▸ hY (by unfold fA; /-> ⊢ i - 1 < 64 -/ omega)
lemma rF (i) : Rad (Rf (fs i)) := .sum _ fun k hk => .mul _ (.pt (f_fe _ (by unfold fs; omega) k hk))
lemma ph_eq (h : i < 5) : ph i = fn (Yf (fA i)) (Rf (fs i)) := if_pos h
@[fun_prop] lemma rap_ph (i) : Rapid (ph i) := by unfold ph; split; exact (sch_fn (hP ‹_›).1 (rF i)).rapid; /-> h✝ : ¬i < 5  ⊢ Rapid fun x => 0 -/ exact .zero
lemma ang_eq (x : a < nN) (y : b < nN) : nr a * nr b * PM (Yo a) (Yo b) m3 = dl (oA a) (oA b) := by
  change nrm _ * nrm _ * ang (oA a) (oA b) = _
  --> ⊢ nrm (oA a) * nrm (oA b) * ang (oA a) (oA b) = dl (oA a) (oA b)
  rcases f_ang _ (f_orb a x).1 _ (f_orb b y).1 with ⟨h, p⟩ | ⟨h, p⟩
  --> h : oA a = oA b;  p : 0 < ang (oA a) (oA b)
  · rw [h] at p ⊢; simp only [dl, if_true, nrm]; field_simp; /-> p : 0 < ang (oA b) (oA b)  ⊢ ang (oA b) (oA b) = √(ang (oA b) (oA b)) ^ 2 -/ rw [sq_sqrt p.le]
  --> h : oA a ≠ oA b;  p : ang (oA a) (oA b) = 0
  · simp [dl, h, p]
def sphM (B : ℕ → ℝ → ℝ → ℝ) (a b : ℕ) : ℝ := if oA a = oA b then (if sl (os a) = sl (os b) then ∑ i ∈ range (sn (os a)), Ur (sl (os a)) (si (os a)) i * ∑ j ∈ range (sn (os b)), Ur (sl (os b)) (si (os b)) j * (if i < pn (sl (os a)) ∧ j < pn (sl (os a)) then B (sl (os a)) (ex (sl (os a)) i) (ex (sl (os a)) j) else 0) else 0) else 0
lemma sph (x : a < nN) (y : b < nN) {z : ℝ} (B : ℕ → ℝ → ℝ → ℝ) (h : ol b = ol a → z = Ro a fun p => Ro b fun q => B (ol a) p q) : nr a * (nr b * (PM (Yo a) (Yo b) m3 * z)) = sphM B a b := by
  rw [← mul_assoc, ← mul_assoc, ang_eq x y, dl, sphM]; by_cases e : oA a = oA b; swap; /-> e : ¬oA a = oA b  ⊢ (if oA a = oA b then 1 else 0) * z = if oA a = oA b then if sl (os a) = sl (os b) then ∑ i ∈ range (sn (os a)), Ur (sl (os a)) (si (os a)) i * ∑ j ∈ range (sn (os b)), Ur (sl (os b)) (si (os b)) j * if i < pn (sl (os a)) ∧ j < pn (sl (os a)) then B (sl (os a)) (ex (sl (os a)) i) (ex (sl (os a)) j) else 0 else 0 else 0 -/ simp [e]
  --> e : oA a = oA b
  --> ⊢ (if oA a = oA b then 1 else 0) * z = if oA a = oA b then if sl (os a) = sl (os b) then ∑ i ∈ range (sn (os a)), Ur (sl (os a)) (si (os a)) i * ∑ j ∈ range (sn (os b)), Ur (sl (os b)) (si (os b)) j * if i < pn (sl (os a)) ∧ j < pn (sl (os a)) then B (sl (os a)) (ex (sl (os a)) i) (ex (sl (os a)) j) else 0 else 0 else 0
  have l : ol b = ol a := by simp [ol, e]
  have p := (f_orb a x).2.2.2; have q := (f_orb b y).2.2.2
  --> p : sn (os a) ≤ pn (sl (os a));  q : sn (os b) ≤ pn (sl (os b))
  simp only [e, h l, Ro, Rp, sl_eq x, sl_eq y, l, if_true, one_mul] at p q ⊢
  --> p : sn (os a) ≤ pn (ol a);  q : sn (os b) ≤ pn (ol a)
  --> ⊢ ∑ x ∈ range (sn (os a)), Ur (ol a) (si (os a)) x * ∑ x_1 ∈ range (sn (os b)), Ur (ol a) (si (os b)) x_1 * B (ol a) (pe (pid (ol a) x)) (pe (pid (ol a) x_1)) = ∑ x ∈ range (sn (os a)), Ur (ol a) (si (os a)) x * ∑ x_1 ∈ range (sn (os b)), Ur (ol a) (si (os b)) x_1 * if x < pn (ol a) ∧ x_1 < pn (ol a) then B (ol a) (ex (ol a) x) (ex (ol a) x_1) else 0
  refine sum_congr rfl fun i hi => congrArg _ (sum_congr rfl fun j hj => ?_); rw [mem_range] at *; rw [if_pos (by omega)]; /-> i : ℕ;  hi : i < sn (os a);  j : ℕ;  hj : j < sn (os b)  ⊢ Ur (ol a) (si (os b)) j * B (ol a) (pe (pid (ol a) i)) (pe (pid (ol a) j)) = Ur (ol a) (si (os b)) j * B (ol a) (ex (ol a) i) (ex (ol a) j) -/ rfl
lemma ip_mm (c d : ℝ) {E : Type} [NormedAddCommGroup E] [NormedSpace ℝ E] [MeasureSpace E] (f g : E → ℝ) : ip (fun x => c * f x) (fun x => d * g x) = c * (d * ip f g) := by
  simp only [ip, ← integral_const_mul]; congr 1; funext x; /-> x : E  ⊢ c * f x * (d * g x) = c * (d * (f x * g x)) -/ ring
lemma onO : ON nN orb := by
  refine ⟨rap_orb, fun a x b y => ?_⟩
  --> a : ℕ;  x : a < nN;  b : ℕ;  y : b < nN  ⊢ ip (orb a) (orb b) = dl a b
  by_cases e : oA a = oA b; swap
  --> e : ¬oA a = oA b
  · rw [orb_eq x, orb_eq y, ip_mm, ip_fn (hO x).1 (hO y).1 (rO x) (rO y), ← mul_assoc, ← mul_assoc, ang_eq x y]; /-> ⊢ dl (oA a) (oA b) * KK (Ro a) (Ro b) (gm (ol a + ol b)) = dl a b -/ simp [dl, e, show a ≠ b by grind]
  --> e : oA a = oA b
  have l8 : ol a < 8 := f_yl _ (f_orb a x).1
  have l : ol b = ol a := by simp [ol, e]
  have X (p h) := (f_ex _ l8 p h).1
  --> X : ∀ p < pn (ol a), 0 < ex (ol a) p
  have G := orbitals_of_gramSchmidt (M := pn (ol a)) (n := pn (ol a)) (b := fun p x => nr a * pr (Yo a) (ex (ol a) p) x) (U := Ur (ol a)) (fun p h => (sch_pr (hO x).1 (X p h)).trial.const_mul _) (Sr (ol a)) (Cr (ol a)) (Wr (ol a))
    (fun p h q k => by
      --> p : ℕ;  h : p < pn (ol a);  q : ℕ;  k : q < pn (ol a)
      --> ⊢ ∫ (y : Space), nr a * pr (Yo a) (ex (ol a) p) y * (nr a * pr (Yo a) (ex (ol a) q) y) = Sr (ol a) p q
      refine (ip_mm _ _ _ _).trans ?_
      --> ⊢ nr a * (nr a * ip (pr (Yo a) (ex (ol a) p)) (pr (Yo a) (ex (ol a) q))) = Sr (ol a) p q
      rw [show ip (pr _ _) (pr _ _) = _ from ip_fn (hO x).1 (hO x).1 (.pt (X p h)) (.pt (X q k)), ← mul_assoc, ← mul_assoc, ang_eq x x, dl, if_pos rfl, one_mul]; /-> ⊢ KK (fun f => f (ex (ol a) p)) (fun f => f (ex (ol a) q)) (gm (ol a + ol a)) = Sr (ol a) p q -/ rfl)
    (fun j _ i _ => by rw [Wr]; rfl) (fun i p => by rw [Ur]) (f_Wr _ l8)
  --> G : Orbitals (pn (ol a)) (combine (pn (ol a)) (fun p x => nr a * pr (Yo a) (ex (ol a) p) x) (Ur (ol a)))
  have C {c} (z : c < nN) (e : oA a = oA c) : orb c = combine (pn (ol a)) (fun p x => nr a * pr (Yo a) (ex (ol a) p) x) (Ur (ol a)) (si (os c)) ∧ si (os c) < pn (ol a) := by
    rw [show ol a = sl (os c) by rw [sl_eq z, ol, e, ol], orb_eq z, fn_eq (rO z)]; refine ⟨funext fun x => ?_, (f_orb c z).2.2.1⟩
    --> x : Space
    --> ⊢ nr c * (fun x => Ro c fun e => pr (Yo c) e x) x = combine (pn (sl (os c))) (fun p x => nr a * pr (Yo a) (ex (sl (os c)) p) x) (Ur (sl (os c))) (si (os c)) x
    rw [combine, ← sum_subset (range_mono (f_orb c z).2.2.2) fun k h n => by rw [(f_short c z k (mem_range.1 h)).resolve_left (by simpa using n), zero_mul]]
    --> ⊢ … = ∑ x_1 ∈ range (sn (os c)), Ur (sl (os c)) (si (os c)) x_1 * (nr a * pr (Yo a) (ex (sl (os c)) x_1) x)
    simp only [Ro, Rp, mul_sum, nr, Yo, e, ex]; sc; /-> x✝ : x✝¹ ∈ range (sn (os c))  ⊢ nrm (oA c) * (Ur (sl (os c)) (si (os c)) x✝¹ * pr (Yf (oA c)) (pe (pid (sl (os c)) x✝¹)) x) = Ur (sl (os c)) (si (os c)) x✝¹ * (nrm (oA c) * pr (Yf (oA c)) (pe (pid (sl (os c)) x✝¹)) x) -/ ring
  rw [(C x rfl).1, (C y e).1]; refine (G.overlap _ (C x rfl).2 _ (C y e).2).trans (if_congr ?_ rfl rfl)
  --> ⊢ si (os a) = si (os b) ↔ a = b
  have := f_inj a x b y; /-> this : a = b ∨ oA a ≠ oA b ∨ si (os a) ≠ si (os b) -/ grind
lemma hK_orb (k : Ker K) (x : a < nN) : hK K (orb a) = fun x => nr a * fn (Yo a) (Hs (ol a) (Ro a) K) x := by
  simpa [orb_eq x, (lin_hK k).zero, hK_fn (hO x) (rO x) k] using (lin_hK k).lin (nr a) _ _ (sO x).rapid .zero
lemma mH (k : Ker K) (a) (x : a < nN) (b) (y : b < nN) : ip (orb a) (hK K (orb b)) = sphM (fun l a b => K fun t => hdD l b t * gm (l + l) (a + heD b t)) a b := by
  rw [hK_orb k y, orb_eq x, ip_mm, ip_fn (hO x).1 (hO y).1 (rO x) (rHs (rO y) k _)]; /-> ⊢ nr a * (nr b * (PM (Yo a) (Yo b) m3 * KK (Ro a) (Hs (ol b) (Ro b) K) (gm (ol a + ol b)))) = … -/ exact sph x y _ fun l => by rw [l]; /-> l : ol b = ol a  ⊢ KK (Ro a) (Hs (ol a) (Ro b) K) (gm (ol a + ol a)) = Ro a fun p => Ro b fun q => K fun t => hdD (ol a) q t * gm (ol a + ol a) (p + heD q t) -/ rfl
lemma mHH (k : Ker K) (a) (x : a < nN) (b) (y : b < nN) : ip (hK K (orb a)) (hK K (orb b)) = sphM (fun l a b => K fun t => hdD l a t * K fun u => hdD l b u * gm (l + l) (heD a t + heD b u)) a b := by
  rw [hK_orb k y, hK_orb k x, ip_mm, ip_fn (hO x).1 (hO y).1 (rHs (rO x) k _) (rHs (rO y) k _)]; refine sph x y _ fun l => ?_
  --> l : ol b = ol a
  --> ⊢ KK (Hs (ol a) (Ro a) K) (Hs (ol b) (Ro b) K) (gm (ol a + ol b)) = Ro a fun p => Ro b fun q => K fun t => hdD (ol a) p t * K fun u => hdD (ol a) q u * gm (ol a + ol a) (heD p t + heD q u)
  simp only [l, KK, Hs, ← (rO y).ml, heD]; /-> ⊢ (Ro a fun e => K fun t => Ro b fun a_1 => hdD (ol a) e t * K fun t_1 => hdD (ol a) a_1 t_1 * gm (ol a + ol a) (e / (1 + 4 * t * e) + a_1 / (1 + 4 * t_1 * a_1))) = Ro a fun p => Ro b fun q => K fun t => hdD (ol a) p t * K fun u => hdD (ol a) q u * gm (ol a + ol a) (p / (1 + 4 * t * p) + q / (1 + 4 * u * q)) -/ exact (rO x).cg fun _ _ => k.swap (rO y) _
lemma mK (a) (x : a < nN) (b) (y : b < nN) : Tm P2 (orb a) (orb b) = Kin a b := by
  have B := bTm slow_P2
  --> B : Bi (Tm P2) Sch
  rw [orb_eq x, B.mull _ (sO x) (sch_orb b), orb_eq y, B.mulr _ (sO y) (sO x), kin_fn (hO x).1 (hO y) (fun n => ((f_ang _ (f_orb a x).1 _ (f_orb b y).1).resolve_left fun h => n (by simp [ol, h.1])).2) (rO x) (rO y)]
  --> ⊢ nr a * (nr b * (PM (Yo a) (Yo b) m3 * Ro a fun a_1 => Ro b fun b => (2 * ↑(ol a) + 3) * 2 * a_1 * b / (a_1 + b) * gm (ol a + ol a) (a_1 + b))) = Kin a b
  exact sph x y (fun l a b => (2 * (l : ℝ) + 3) * 2 * a * b / (a + b) * gm (l + l) (a + b)) fun _ => rfl
def Vo (K : Fn) (R : Space) : Op := fun u x => gs K (‖x - R‖ ^ 2) * u x
lemma lin_Vo (k : Ker K) (R) : Lin (Vo K R) := .mul (slow_gs k (by fun_prop))
lemma VV (k : Ker K) (R f g) : ip (Vo K R f) (Vo K R g) = ip f (Vo (KK K K) R g) := by simp only [ip, Vo, gs_KK k k]; congr 1; funext x; /-> x : Space  ⊢ gs K (‖x - R‖ ^ 2) * f x * (gs K (‖x - R‖ ^ 2) * g x) = f x * (gs K (‖x - R‖ ^ 2) * gs K (‖x - R‖ ^ 2) * g x) -/ ring
lemma Vo_orb (x : a < nN) (y : b < nN) (R) : ip (orb a) (Vo K R (orb b)) = nr a * (nr b * ∫ x, fn (PM (Yo a) (Yo b)) (KK (Ro a) (Ro b)) x * gs K (‖R - x‖ ^ 2)) := by
  simp only [ip, Vo, orb_eq x, orb_eq y, ← integral_const_mul, ← fn_mul (hO x).1 (hO y).1 (rk (rO x)) (rk (rO y)), norm_sub_rev R]; congr 1; funext x; /-> x : Space  ⊢ nr a * fn (Yo a) (Ro a) x * (gs K (‖x - R‖ ^ 2) * (nr b * fn (Yo b) (Ro b) x)) = nr a * (nr b * (fn (Yo a) (Ro a) x * fn (Yo b) (Ro b) x * gs K (‖x - R‖ ^ 2))) -/ ring
lemma mV (k : Ker K) (a) (x : a < nN) (b) (y : b < nN) : ip (orb a) (Vo K 0 (orb b)) = sphM (fun l a b => K fun t => gm (l + l) (a + b + t)) a b := by
  have r := rKK (rO x) (rk (rO y))
  --> r : Rad (KK (Ro a) (Ro b))
  rw [Vo_orb x y]; simp only [zero_sub, norm_neg, fn, mul_assoc, ← gs_KK (rk r) k]; simp only [← fn.eq_1]
  --> ⊢ nr a * (nr b * ∫ (x : Space), fn (PM (Yo a) (Yo b)) (KK (KK (Ro a) (Ro b)) K) x) = …
  rw [int_fn (pPM (hO x).1 (hO y).1) (rKK r k)]; /-> ⊢ nr a * (nr b * (PM (Yo a) (Yo b) m3 * KK (KK (Ro a) (Ro b)) K (gm (ol a + ol b)))) = … -/ exact sph x y _ fun l => by rw [l]; /-> l : ol b = ol a  ⊢ KK (KK (Ro a) (Ro b)) K (gm (ol a + ol a)) = Ro a fun p => Ro b fun q => K fun t => gm (ol a + ol a) (p + q + t) -/ rfl
lemma mP (k : Ker K) (a) (x : a < nN) (b) (y : b < nN) : ip (orb a) (Vo K RH (orb b)) = nr a * nr b * ∑ j ∈ range ((ol a + ol b) / 2 + 1), angP (oA a) (oA b) j * Rp (os a) fun p => Rp (os b) fun q => if 2 * j ≤ pl p + pl q then K fun g => cf (pl p + pl q) j (pe p + pe q) g * exp (-bet (pe p + pe q) g * 1.6 ^ 2) else 0 := by
  have P := pPM (hO x).1 (hO y).1
  --> P : Pol (ol a + ol b) (PM (Yo a) (Yo b))
  rw [Vo_orb x y, smooth P (rKK (rO x) (rk (rO y))) k, ← mul_assoc]; refine congrArg _ (sum_congr rfl fun j hj => ?_); rw [mem_range] at hj
  --> j : ℕ;  hj : j < (ol a + ol b) / 2 + 1
  --> ⊢ fn (Sm j (PM (Yo a) (Yo b))) (Xs (ol a + ol b) j (KK (Ro a) (Ro b)) K) RH = …
  simp only [fn, gs, Xs, KK, Ro]
  --> ⊢ (Sm j (PM (Yo a) (Yo b)) (mn RH) * Rp (os a) fun k => Rp (os b) fun k_1 => K fun g => cf (ol a + ol b) j (pe k + pe k_1) g * rexp (-bet (pe k + pe k_1) g * ‖RH‖ ^ 2)) = …
  refine congrArg₂ (· * ·) ?_ ((cRp x).cg fun p s => (cRp y).cg fun q t => ?_)
  --> ⊢ Sm j (PM (Yo a) (Yo b)) (mn RH) = angP (oA a) (oA b) j
  · rw [show RH = (1.6 : ℝ) • !₂[0, 0, 1] by ext k; fin_cases k <;> simp [RH], pol_smul (pSm P j), angP]; (try simp only [Nat.cast_zero, Nat.cast_one]); rfl
  --> p : ℕ;  s : 0 < pe p ∧ pl p = ol a;  q : ℕ;  t : 0 < pe q ∧ pl q = ol b
  --> ⊢ (K fun g => cf (ol a + ol b) j (pe p + pe q) g * rexp (-bet (pe p + pe q) g * ‖RH‖ ^ 2)) = …
  · rw [s.2, t.2, if_pos (by omega), show ‖RH‖ ^ 2 = 1.6 ^ 2 by simp [nsq, RH]]
def II (K : Fn) (f f' g g' : Space → ℝ) : ℝ := ∫ x, gem (fun x => f x * f' x) (fun x => g x * g' x) K x
lemma II_fn {L1 L2 L3 L4 P1 P2 P3 P4 R1 R2 R3 R4} (p1 : Pol L1 P1) (p2 : Pol L2 P2) (p3 : Pol L3 P3) (p4 : Pol L4 P4) (r1 : Rad R1) (r2 : Rad R2) (r3 : Rad R3) (r4 : Rad R4) (k : Ker K) :
    II K (fn P1 R1) (fn P2 R2) (fn P3 R3) (fn P4 R4) = ∑ j ∈ range ((L3 + L4) / 2 + 1), PM (Sm j (PM P3 P4)) (PM P1 P2) m3 * R1 fun a => R2 fun b => R3 fun c => R4 fun d => K fun g => rad (L1 + L2) (L3 + L4) j (a + b) (c + d) g := by
  simp only [II, fn_mul p1 p2 (rk r1) (rk r2), fn_mul p3 p4 (rk r3) (rk r4)]; /-> ⊢ ∫ (x : Config 2), gem (fun x => fn (PM P1 P2) (KK R1 R2) x) (fun x => fn (PM P3 P4) (KK R3 R4) x) K x = … -/ exact int_gem (pPM p1 p2) (pPM p3 p4) (rKK r1 (rk r2)) (rKK r3 (rk r4)) k
lemma II_mul (a b c d : ℝ) (f f' g g') : II K (fun x => a * f x) (fun x => b * f' x) (fun x => c * g x) (fun x => d * g' x) = a * b * (c * d) * II K f f' g g' := by
  simp only [II, gem, ← integral_const_mul]; congr 1; funext x; /-> x : Config 2  ⊢ a * f (x 0) * (b * f' (x 0)) * (c * g (x 1) * (d * g' (x 1))) * gs K (‖x 0 - x 1‖ ^ 2) = a * b * (c * d) * (f (x 0) * f' (x 0) * (g (x 1) * g' (x 1)) * gs K (‖x 0 - x 1‖ ^ 2)) -/ ring
def sy4 (F : ℕ → ℕ → ℕ → ℕ → ℝ) (a b c d : ℕ) : ℝ := if min a b ≤ max a b ∧ min c d ≤ max c d then F (min a b) (max a b) (min c d) (max c d) else 0
lemma sy4_eq {F} (h : ∀ a b c d, F b a c d = F a b c d) (k : ∀ a b c d, F a b d c = F a b c d) : sy4 F a b c d = F a b c d := by
  rw [sy4, if_pos ⟨min_le_max, min_le_max⟩]; /-> ⊢ F (min a b) (max a b) (min c d) (max c d) = F a b c d -/ rcases le_total a b with x | x <;> rcases le_total c d with y | y <;> simp [x, y, h a b, k a b c d]
def eriN (K : Fn) (a c b d : ℕ) : ℝ := nr a * nr b * (nr c * nr d) * ∑ j ∈ range ((ol c + ol d) / 2 + 1), if AngU (oA a) (oA b) (oA c) (oA d) j = 0 then 0 else AngU (oA a) (oA b) (oA c) (oA d) j *
  Rp (os a) fun a => Rp (os b) fun b => Rp (os c) fun c => Rp (os d) fun d => sy4 (fun a b c d => if 2 * j ≤ pl c + pl d then K fun g => cf (pl c + pl d) j (pe c + pe d) g * gm (pl a + pl b + (pl c + pl d - 2 * j)) (pe a + pe b + bet (pe c + pe d) g) else 0) a b c d
lemma mE (k : Ker K) (x : a < nN) (y : b < nN) (z : c < nN) (w : d < nN) : II K (orb a) (orb b) (orb c) (orb d) = eriN K a c b d := by
  rw [orb_eq x, orb_eq y, orb_eq z, orb_eq w, II_mul, II_fn (hO x).1 (hO y).1 (hO z).1 (hO w).1 (rO x) (rO y) (rO z) (rO w) k]
  --> ⊢ (nr a * nr b * (nr c * nr d) * ∑ j ∈ range ((ol c + ol d) / 2 + 1), PM (Sm j (PM (Yo c) (Yo d))) (PM (Yo a) (Yo b)) m3 * Ro a fun a_1 => Ro b fun b_1 => Ro c fun c_1 => Ro d fun d_1 => K fun g => rad (ol a + ol b) (ol c + ol d) j (a_1 + b_1) (c_1 + d_1) g) = eriN K a c b d
  simp only [eriN, lz, rad_eq]; refine congrArg _ (sum_congr rfl fun j hj => ?_); rw [mem_range] at hj
  --> j : ℕ;  hj : j < (ol c + ol d) / 2 + 1  ⊢ (long)
  refine congrArg₂ (· * ·) rfl ((cRp x).cg fun _ s => (cRp y).cg fun _ t => (cRp z).cg fun _ u => (cRp w).cg fun _ v => ?_)
  --> s : 0 < pe x✝³ ∧ pl x✝³ = ol a;  t : 0 < pe x✝² ∧ pl x✝² = ol b;  u : 0 < pe x✝¹ ∧ pl x✝¹ = ol c
  --> v : 0 < pe x✝ ∧ pl x✝ = ol d
  --> ⊢ (fun d_1 => K fun g => cf (ol c + ol d) j (pe x✝¹ + d_1) g * gm (ol a + ol b + (ol c + ol d - 2 * j)) (pe x✝³ + pe x✝² + bet (pe x✝¹ + d_1) g)) (pe x✝) = sy4 (fun a b c d => if 2 * j ≤ pl c + pl d then K fun g => cf (pl c + pl d) j (pe c + pe d) g * gm (pl a + pl b + (pl c + pl d - 2 * j)) (pe a + pe b + bet (pe c + pe d) g) else 0) x✝³ x✝² x✝¹ x✝
  rw [sy4_eq (fun a b _ _ => by rw [add_comm (pl b), add_comm (pe b)]) (fun _ _ a b => by rw [add_comm (pl b), add_comm (pe b)]), s.2, t.2, u.2, v.2, if_pos (by omega)]
lemma mX (k : Ker K) (h : i < 25) (x : a < nN) (y : b < nN) : II K (orb a) (ph (i / 5)) (orb b) (ph (i % 5)) = nr a * nr b * ∑ j ∈ range ((ol b + fl (fs (i % 5))) / 2 + 1), if AngG (oA a) (fA (i / 5)) (oA b) (fA (i % 5)) j = 0 then 0 else AngG (oA a) (fA (i / 5)) (oA b) (fA (i % 5)) j *
    Rp (os a) fun a => Rp (os b) fun b => if 2 * j ≤ pl b + fl (fs (i % 5)) then Rf (fs (i / 5)) fun x => Rf (fs (i % 5)) fun y => K fun g => rad (pl a + fl (fs (i / 5))) (pl b + fl (fs (i % 5))) j (pe a + x) (pe b + y) g else 0 := by
  have p : i / 5 < 5 := by omega
  have q : i % 5 < 5 := by omega
  have M := II_mul (K := K) (nr a) 1 (nr b) 1; simp only [one_mul, mul_one] at M
  --> M : ∀ (f f' g g' : Space → ℝ), (II K (fun x => nr a * f x) (fun x => f' x) (fun x => nr b * g x) fun x => g' x) = nr a * nr b * II K f f' g g'
  rw [orb_eq x, orb_eq y, M, ph_eq p, ph_eq q, II_fn (hO x).1 (hP p).1 (hO y).1 (hP q).1 (rO x) (rF _) (rO y) (rF _) k]
  --> ⊢ (nr a * nr b * ∑ j ∈ …, PM (Sm j (PM (Yo b) (Yf (fA (i % 5))))) (PM (Yo a) (Yf (fA (i / 5)))) m3 * Ro a fun a_1 => Rf (fs (i / 5)) fun b_1 => Ro b fun c => Rf (fs (i % 5)) fun d => K fun g => rad (ol a + fl (fs (i / 5))) (ol b + fl (fs (i % 5))) j (a_1 + b_1) (c + d) g) = nr a * nr b * ∑ j ∈ range ((ol b + fl (fs (i % 5))) / 2 + 1), …
  simp only [lz]; refine congrArg _ (sum_congr rfl fun j hj => ?_); rw [mem_range] at hj
  --> j : ℕ;  hj : j < (ol b + fl (fs (i % 5))) / 2 + 1  ⊢ (long)
  refine congrArg₂ (· * ·) rfl ((cRp x).cg fun _ s => ((rF _).swap (rO y) _).trans ((cRp y).cg fun _ t => ?_))
  --> s : 0 < pe x✝¹ ∧ pl x✝¹ = ol a;  t : 0 < pe x✝ ∧ pl x✝ = ol b
  --> ⊢ (fun b_1 => Rf (fs (i / 5)) fun a_1 => Rf (fs (i % 5)) fun d => K fun g => rad (ol a + fl (fs (i / 5))) (ol b + fl (fs (i % 5))) j (pe x✝¹ + a_1) (b_1 + d) g) (pe x✝) = if 2 * j ≤ pl x✝ + fl (fs (i % 5)) then Rf (fs (i / 5)) fun x => Rf (fs (i % 5)) fun y => K fun g => rad (pl x✝¹ + fl (fs (i / 5))) (pl x✝ + fl (fs (i % 5))) j (pe x✝¹ + x) (pe x✝ + y) g else 0
  rw [s.2, t.2, if_pos (by omega)]
def tp (f g : Space → ℝ) (x : Config 2) : ℝ := f (x 0) * g (x 1)
@[fun_prop] lemma rap_tp {f g} (a : Rapid f) (b : Rapid g) : Rapid (tp f g) := a.pair b
def GI (i : ℕ) := gem (ph (i / 5)) (ph (i % 5)) (Kf 8)
@[fun_prop] lemma rap_GI (i) : Rapid (GI i) := rapid_gem (rap_ph _) (rap_ph _) (kK 8)
def Rh (u : Config 2 → ℝ) (x : Config 2) : ℝ := gs (Kf 7) (‖x 0 - x 1‖ ^ 2) * u x
macro "icg" : tactic => `(tactic| (simp only [ip, II, gem, GI, tp, Rh, gs_KK (kK 7) (kK 8), gs_KK (kK 7) (kKK (kK 8) (kK 8)), gs_KK (kK 8) (kK 8)]; refine congrArg (integral volume) (funext fun x => ?_); ring))
lemma mGx (h : i < 25) (x : a < nN) (y : b < nN) : ip (tp (orb a) (orb b)) (GI i) = Gx i b a := by
  trans II (Kf 8) (orb a) (ph (i / 5)) (orb b) (ph (i % 5)); icg; rw [mX (kK 8) h x y]; /-> ⊢ (nr a * nr b * ∑ j ∈ range ((ol b + fl (fs (i % 5))) / 2 + 1), if AngG (oA a) (fA (i / 5)) (oA b) (fA (i % 5)) j = 0 then 0 else AngG (oA a) (fA (i / 5)) (oA b) (fA (i % 5)) j * Rp (os a) fun a => Rp (os b) fun b => if 2 * j ≤ pl b + fl (fs (i % 5)) then Rf (fs (i / 5)) fun x => Rf (fs (i % 5)) fun y => Kf 8 fun g => rad (pl a + fl (fs (i / 5))) (pl b + fl (fs (i % 5))) j (pe a + x) (pe b + y) g else 0) = Gx i b a -/ rfl
lemma mBx (h : i < 25) (x : a < nN) (y : b < nN) : ip (tp (orb a) (orb b)) (Rh (GI i)) = Bx i b a := by
  trans II (KK (Kf 7) (Kf 8)) (orb a) (ph (i / 5)) (orb b) (ph (i % 5)); icg; rw [mX (kKK (kK 7) (kK 8)) h x y]; rfl
lemma mVR (x : a < nN) (y : b < nN) (z : c < nN) (w : d < nN) : ip (tp (orb a) (orb c)) (Rh (tp (orb b) (orb d))) = VR a c b d := by
  trans II (Kf 7) (orb a) (orb b) (orb c) (orb d); icg; rw [mE (kK 7) x y z w]; /-> ⊢ eriN (Kf 7) a c b d = VR a c b d -/ simp only [VR, VRs, VRq, VRr, VRo, VRc, VRb, eriN, Rp, sy4, Kf, ne1, ne2, ne3]
lemma mGG (x : i < 25) (y : k < 25) : ip (GI i) (GI k) = GG i k ∧ ip (GI i) (Rh (GI k)) = GrG i k := by
  have M {K} (h : Ker K) := II_fn (hP (i := i / 5) (by omega)).1 (hP (i := k / 5) (by omega)).1 (hP (i := i % 5) (by omega)).1 (hP (i := k % 5) (by omega)).1 (rF (i / 5)) (rF (k / 5)) (rF (i % 5)) (rF (k % 5)) h
  simp (disch := omega) only [← ph_eq] at M
  constructor
  --> ⊢ ip (GI i) (GI k) = GG i k
  · trans II (KK (Kf 8) (Kf 8)) (ph (i / 5)) (ph (k / 5)) (ph (i % 5)) (ph (k % 5)); icg; rw [M (kKK (kK 8) (kK 8))]; /-> ⊢ (∑ j ∈ range ((fl (fs (i % 5)) + fl (fs (k % 5))) / 2 + 1), PM (Sm j (PM (Yf (fA (i % 5))) (Yf (fA (k % 5))))) (PM (Yf (fA (i / 5))) (Yf (fA (k / 5)))) m3 * Rf (fs (i / 5)) fun a => Rf (fs (k / 5)) fun b => Rf (fs (i % 5)) fun c => Rf (fs (k % 5)) fun d => KK (Kf 8) (Kf 8) fun g => rad (fl (fs (i / 5)) + fl (fs (k / 5))) (fl (fs (i % 5)) + fl (fs (k % 5))) j (a + b) (c + d) g) = GG i k -/ rfl
  --> ⊢ ip (GI i) (Rh (GI k)) = GrG i k
  · trans II (KK (Kf 7) (KK (Kf 8) (Kf 8))) (ph (i / 5)) (ph (k / 5)) (ph (i % 5)) (ph (k % 5)); icg; rw [M (kKK (kK 7) (kKK (kK 8) (kK 8)))]; /-> ⊢ (∑ j ∈ range ((fl (fs (i % 5)) + fl (fs (k % 5))) / 2 + 1), PM (Sm j (PM (Yf (fA (i % 5))) (Yf (fA (k % 5))))) (PM (Yf (fA (i / 5))) (Yf (fA (k / 5)))) m3 * Rf (fs (i / 5)) fun a => Rf (fs (k / 5)) fun b => Rf (fs (i % 5)) fun c => Rf (fs (k % 5)) fun d => KK (Kf 7) (KK (Kf 8) (Kf 8)) fun g => rad (fl (fs (i / 5)) + fl (fs (k / 5))) (fl (fs (i % 5)) + fl (fs (k % 5))) j (a + b) (c + d) g) = GrG i k -/ rfl
lemma mGF (x : i < 25) (y : k < 25) : ip (GI i) (app 0 (hK KF) (GI k)) = GFG i k := by
  have i1 := hP (i := i / 5) (by omega); have i2 := hP (i := i % 5) (by omega); have k1 := hP (i := k / 5) (by omega); have k2 := hP (i := k % 5) (by omega)
  --> i1 : Harm (fl (fs (i / 5))) (Yf (fA (i / 5)));  i2 : Harm (fl (fs (i % 5))) (Yf (fA (i % 5)))
  --> k1 : Harm (fl (fs (k / 5))) (Yf (fA (k / 5)));  k2 : Harm (fl (fs (k % 5))) (Yf (fA (k % 5)))
  have L (t) := lin_app (good_heat t) (lin_heat t) (0 : Fin 2)
  --> L : ∀ (t : ℝ), Lin (app 0 (heat t))
  rw [show GFG i k = KF fun t => Rf (fs (k / 5)) fun a => Rf (fs (k % 5)) fun b => Kf 8 fun g => gph i k a b g t from rfl]
  --> ⊢ ip (GI i) (app 0 (hK KF) (GI k)) = KF fun t => Rf (fs (k / 5)) fun a => Rf (fs (k % 5)) fun b => Kf 8 fun g => gph i k a b g t
  refine (kF.bir bip (F := fun t => app 0 (heat t) (GI k)) (fun t _ => (L t).rap _ (rap_GI k)) (rap_GI i)).trans (kF.cg fun t ht => ?_)
  --> t : ℝ;  ht : 0 ≤ t  ⊢ ip (GI i) (app 0 (heat t) (GI k)) = …
  let g (P Q a b c) := gem (pr P a) (pr Q b) fun f => f c
  have rg {l m P Q a b c} (p : Pol l P) (q : Pol m Q) (ha : 0 < a) (hb : 0 < b) (hc : 0 ≤ c) : Rapid (g P Q a b c) := rapid_gem (sch_pr p ha).rapid (sch_pr q hb).rapid (.pt hc)
  have e : GI k = fun x => Rf (fs (k / 5)) fun a => Rf (fs (k % 5)) fun b => Kf 8 fun c => g (Yf (fA (k / 5))) (Yf (fA (k % 5))) a b c x := by
    funext x; /-> x : Config 2  ⊢ GI k x = Rf (fs (k / 5)) fun a => Rf (fs (k % 5)) fun b => Kf 8 fun c => g (Yf (fA (k / 5))) (Yf (fA (k % 5))) a b c x -/ simp (disch := omega) only [g, GI, gem, gs, ph_eq, fn_eq (rF _), (kK 8).ml, (rF _).mr, (rF _).ml]
  rw [e]
  --> ⊢ ip (GI i) (app 0 (heat t) fun x => Rf (fs (k / 5)) fun a => Rf (fs (k % 5)) fun b => Kf 8 fun c => g (Yf (fA (k / 5))) (Yf (fA (k % 5))) a b c x) = …
  refine ((rF _).bir (L t).bi (fun a ha => (rF _).rapid fun b hb => (kK 8).rapid fun c hc => rg k1.1 k2.1 ha hb hc) (rap_GI i)).trans ((rF _).cg fun a ha => ?_)
  --> a : ℝ;  ha : 0 < a
  --> ⊢ ip (GI i) (app 0 (heat t) fun x => Rf (fs (k % 5)) fun a_1 => Kf 8 fun a_2 => g (Yf (fA (k / 5))) (Yf (fA (k % 5))) a a_1 a_2 x) = …
  refine ((rF _).bir (L t).bi (fun b hb => (kK 8).rapid fun c hc => rg k1.1 k2.1 ha hb hc) (rap_GI i)).trans ((rF _).cg fun b hb => ?_)
  --> b : ℝ;  hb : 0 < b
  --> ⊢ ip (GI i) (app 0 (heat t) fun x => Kf 8 fun a_1 => g (Yf (fA (k / 5))) (Yf (fA (k % 5))) a b a_1 x) = Kf 8 fun g => gph i k a b g t
  refine ((kK 8).bir (L t).bi (fun c hc => rg k1.1 k2.1 ha hb hc) (rap_GI i)).trans ((kK 8).cg fun c hc => ?_)
  --> c : ℝ;  hc : 0 ≤ c
  --> ⊢ ip (GI i) (app 0 (heat t) (g (Yf (fA (k / 5))) (Yf (fA (k % 5))) a b c)) = gph i k a b c t
  have one : Pol 0 fun f => f (0, 0, 0) := .pt rfl
  have J {l m P Q a b c} (p : Pol l P) (q : Pol m Q) (ha : 0 < a) (hb : 0 < b) (hc : 0 ≤ c) : ip (GI i) (g P Q a b c) = _ :=
    .trans (by simp (disch := omega) only [ip, II, g, gem, GI, gs_KK (kK 8) (.pt hc), ← ph_eq]; refine congrArg (integral volume) (funext fun x => ?_); simp only [fn, pr, gs]; ring) (II_fn i1.1 p i2.1 q (rF (i / 5)) (.pt ha) (rF (i % 5)) (.pt hb) (kKK (kK 8) (.pt hc)))
  --> J : ∀ {l m : ℕ} {P Q : Pl} {a b c : ℝ}, Pol l P → Pol m Q → 0 < a → 0 < b → 0 ≤ c → ip (GI i) (g P Q a b c) = ∑ j ∈ range ((fl (fs (i % 5)) + m) / 2 + 1), PM (Sm j (PM (Yf (fA (i % 5))) Q)) (PM (Yf (fA (i / 5))) P) m3 * Rf (fs (i / 5)) fun a_1 => (fun b_1 => Rf (fs (i % 5)) fun c_1 => (fun d => KK (Kf 8) (fun f => f c) fun g => rad (fl (fs (i / 5)) + l) (fl (fs (i % 5)) + m) j (a_1 + b_1) (c_1 + d) g) b) a
  have H (x : Config 2) : app 0 (heat t) (g (Yf (fA (k / 5))) (Yf (fA (k % 5))) a b c) x = pr (Yf (fA (k % 5))) b (x 1) * heat t (fun z => pr (Yf (fA (k / 5))) a z * exp (-c * ‖z - x 1‖ ^ 2)) (x 0) := by
    simp only [app, heat, ← integral_const_mul]; refine congrArg (integral volume) (funext fun v => ?_); simp [g, gem, gs]; /-> v : Space  ⊢ ga v * (pr (Yf (fA (k / 5))) a (x 0 + (2 * √t) • v) * pr (Yf (fA (k % 5))) b (x 1) * rexp (-(c * ‖x 0 + (2 * √t) • v - x 1‖ ^ 2))) = pr (Yf (fA (k % 5))) b (x 1) * (ga v * (pr (Yf (fA (k / 5))) a (x 0 + (2 * √t) • v) * rexp (-(c * ‖x 0 + (2 * √t) • v - x 1‖ ^ 2)))) -/ ring
  simp only [hecke k1 ha hc ht] at H
  --> H : ∀ (x : Config 2), … = pr (Yf (fA (k % 5))) b (x 1) * (hdD (fl (fs (k / 5))) (a + c) t * Yf (fA (k / 5)) (mn (x 0 + (4 * t * c) • x 1)) * rexp (-(a * ‖x 0‖ ^ 2 + 4 * t * a * c * ‖x 1‖ ^ 2 + c * ‖x 0 - x 1‖ ^ 2) / (1 + 4 * t * (a + c))))
  have D0 : 0 < 1 + 4 * t * (a + c) := by positivity
  simp only [gph, lz, gp1, gp2]; generalize 1 + 4 * t * (a + c) = D at *
  --> D : ℝ;  H : ∀ (x : Config 2), … = pr (Yf (fA (k % 5))) b (x 1) * (… * rexp (… / D));  D0 : 0 < D
  --> ⊢ (long)
  have a' := div_pos ha D0; have c' := div_nonneg hc D0.le; have b' : 0 < b + 4 * t * a * c / D := by positivity
  --> a' : 0 < a / D;  c' : 0 ≤ c / D  ⊢ (long)
  have r1 := rg k1.1 k2.1 a' b' c'; have r2 := rg one (pPM k1.1 k2.1) a' b' c'
  --> r1 : Rapid (g (Yf (fA (k / 5))) (Yf (fA (k % 5))) (a / D) (b + 4 * t * a * c / D) (c / D))
  --> r2 : Rapid (g (fun f => f (0, 0, 0)) (PM (Yf (fA (k / 5))) (Yf (fA (k % 5)))) (a / D) (b + 4 * t * a * c / D) (c / D))
  --> ⊢ (long)
  rw [show app 0 (heat t) (g (Yf (fA (k / 5))) (Yf (fA (k % 5))) a b c) = fun x => hdD (fl (fs (k / 5))) (a + c) t * (g (Yf (fA (k / 5))) (Yf (fA (k % 5))) (a / D) (b + 4 * t * a * c / D) (c / D) x + (fl (fs (k / 5)) : ℝ) * (4 * t * c * g (fun f => f (0, 0, 0)) (PM (Yf (fA (k / 5))) (Yf (fA (k % 5)))) (a / D) (b + 4 * t * a * c / D) (c / D) x)) from funext fun x => by
    --> x : Config 2
    --> ⊢ app 0 (heat t) … x = hdD (fl (fs (k / 5))) (a + c) t * (g (Yf (fA (k / 5))) (Yf (fA (k % 5))) (a / D) (b + 4 * t * a * c / D) (c / D) x + ↑(fl (fs (k / 5))) * (4 * t * c * g (fun f => f (0, 0, 0)) (PM (Yf (fA (k / 5))) (Yf (fA (k % 5)))) (a / D) (b + 4 * t * a * c / D) (c / D) x))
    rw [H, pol_lin k1.1 (by unfold fl; split <;> omega)]; simp only [g, gem, gs, pr, PM_mn k1.1 k2.1, show mn (x 0) (0, 0, 0) = 1 by simp [mn], neg_add, add_div, add_mul, exp_add]; ring_nf]
  rw [bip.mulr _ (r1.add ((r2.const_mul _).const_mul _)) (rap_GI i), bip.addr r1 ((r2.const_mul _).const_mul _) (rap_GI i), bip.mulr _ (r2.const_mul _) (rap_GI i), bip.mulr _ r2 (rap_GI i), J k1.1 k2.1 a' b' c', J one (pPM k1.1 k2.1) a' b' c']; rfl
lemma mZ (x : a < nN) (p : i < 5) (q : k < 5) : ∫ x, (ph i x * ∫ y, orb a y * ph k y * gs (Kf 8) (‖x - y‖ ^ 2)) ^ 2 = Zn a i k := by
  have P := pPM (hO x).1 (hP q).1; have R := rKK (rO x) (rk (rF k)); have X := kXs R (kK 8) (ol a + fl (fs k))
  --> P : Pol (ol a + fl (fs k)) (PM (Yo a) (Yf (fA k)));  R : Rad (KK (Ro a) (Rf (fs k)))
  --> X : ∀ (j : ℕ), Ker (Xs (ol a + fl (fs k)) j (KK (Ro a) (Rf (fs k))) (Kf 8))
  have PP (j m) := pPM (pPM (pSm P j) (pSm P m)) (pPM (hP p).1 (hP p).1)
  --> PP : ∀ (j m : ℕ), Pol (ol a + fl (fs k) - 2 * j + (ol a + fl (fs k) - 2 * m) + (fl (fs i) + fl (fs i))) (PM (PM (Sm j (PM (Yo a) (Yf (fA k)))) (Sm m (PM (Yo a) (Yf (fA k))))) (PM (Yf (fA i)) (Yf (fA i))))
  have RR (j m) := rKK' (kKK (X j) (X m)) (rKK (rF i) (rk (rF i)))
  --> RR : ∀ (j m : ℕ), Rad (KK (KK (Xs (ol a + fl (fs k)) j (KK (Ro a) (Rf (fs k))) (Kf 8)) (Xs (ol a + fl (fs k)) m (KK (Ro a) (Rf (fs k))) (Kf 8))) (KK (Rf (fs i)) (Rf (fs i))))
  simp only [orb_eq x, ph_eq p, ph_eq q, mul_assoc (nr a), integral_const_mul, fn_mul (hO x).1 (hP q).1 (rk (rO x)) (rk (rF k)), smooth P R (kK 8), show ∀ u v : ℝ, (u * (nr a * v)) ^ 2 = nr a ^ 2 * (v * v * (u * u)) by intros; ring, sum_mul_sum]
  --> ⊢ nr a ^ 2 * ∫ (a_1 : Space), (∑ i ∈ range ((ol a + fl (fs k)) / 2 + 1), ∑ j ∈ range ((ol a + fl (fs k)) / 2 + 1), fn (Sm i (PM (Yo a) (Yf (fA k)))) (Xs (ol a + fl (fs k)) i (KK (Ro a) (Rf (fs k))) (Kf 8)) a_1 * fn (Sm j (PM (Yo a) (Yf (fA k)))) (Xs (ol a + fl (fs k)) j (KK (Ro a) (Rf (fs k))) (Kf 8)) a_1) * (fn (Yf (fA i)) (Rf (fs i)) a_1 * fn (Yf (fA i)) (Rf (fs i)) a_1) = Zn a i k
  simp only [sum_mul, fn_mul (hP p).1 (hP p).1 (rk (rF i)) (rk (rF i)), fun j m => fn_mul (pSm P j) (pSm P m) (X j) (X m), fun j m => fn_mul (pPM (pSm P j) (pSm P m)) (pPM (hP p).1 (hP p).1) (kKK (X j) (X m)) (kKK (rk (rF i)) (rk (rF i)))]
  --> ⊢ nr a ^ 2 * ∫ (a_1 : Space), ∑ x ∈ range ((ol a + fl (fs k)) / 2 + 1), ∑ x_1 ∈ range ((ol a + fl (fs k)) / 2 + 1), fn (PM (PM (Sm x (PM (Yo a) (Yf (fA k)))) (Sm x_1 (PM (Yo a) (Yf (fA k))))) (PM (Yf (fA i)) (Yf (fA i)))) (KK (KK (Xs (ol a + fl (fs k)) x (KK (Ro a) (Rf (fs k))) (Kf 8)) (Xs (ol a + fl (fs k)) x_1 (KK (Ro a) (Rf (fs k))) (Kf 8))) (KK (Rf (fs i)) (Rf (fs i)))) a_1 = Zn a i k
  have I (j m) := (sch_fn (PP j m) (RR j m)).rapid.integrable
  --> I : ∀ (j m : ℕ), Integrable (fn (PM (PM (Sm j (PM (Yo a) (Yf (fA k)))) (Sm m (PM (Yo a) (Yf (fA k))))) (PM (Yf (fA i)) (Yf (fA i)))) (KK (KK (Xs (ol a + fl (fs k)) j (KK (Ro a) (Rf (fs k))) (Kf 8)) (Xs (ol a + fl (fs k)) m (KK (Ro a) (Rf (fs k))) (Kf 8))) (KK (Rf (fs i)) (Rf (fs i))))) volume
  rw [integral_finsetSum _ fun j _ => integrable_finsetSum _ fun m _ => I j m, Zn]; refine congrArg _ (sum_congr rfl fun j hj => ?_)
  --> j : ℕ;  hj : j ∈ range ((ol a + fl (fs k)) / 2 + 1)  ⊢ (long)
  rw [integral_finsetSum _ fun m _ => I j m]; refine sum_congr rfl fun m hm => ?_
  --> m : ℕ;  hm : m ∈ range ((ol a + fl (fs k)) / 2 + 1)  ⊢ (long)
  rw [int_fn (PP j m) (RR j m)]; rw [mem_range] at hj hm
  --> hj : j < (ol a + fl (fs k)) / 2 + 1;  hm : m < (ol a + fl (fs k)) / 2 + 1  ⊢ (long)
  refine congrArg₂ (· * ·) rfl (.trans (b := Rp (os a) fun u => Rp (os a) fun v => Zp u v (fs i) (fs k) j m) ?_ rfl)
  --> ⊢ KK (KK (Xs (ol a + fl (fs k)) j (KK (Ro a) (Rf (fs k))) (Kf 8)) (Xs (ol a + fl (fs k)) m (KK (Ro a) (Rf (fs k))) (Kf 8))) (KK (Rf (fs i)) (Rf (fs i))) (gm (ol a + fl (fs k) - 2 * j + (ol a + fl (fs k) - 2 * m) + (fl (fs i) + fl (fs i)))) = Rp (os a) fun u => Rp (os a) fun v => Zp u v (fs i) (fs k) j m
  simp only [Xs, KK, ← (rO x).ml, (kK 8).swap (rO x), (rF k).swap (rO x)]
  --> ⊢ (Ro a fun a_1 => Ro a fun b => Rf (fs k) fun a_2 => Kf 8 fun a_3 => cf (ol a + fl (fs k)) j (a_1 + a_2) a_3 * Rf (fs k) fun b_1 => Kf 8 fun g => cf (ol a + fl (fs k)) m (b + b_1) g * Rf (fs i) fun a_4 => Rf (fs i) fun b_2 => gm … (bet (a_1 + a_2) a_3 + bet (b + b_1) g + (a_4 + b_2))) = …
  unfold Ro; refine (cRp x).cg fun u s => (cRp x).cg fun v t => ?_
  --> u : ℕ;  s : 0 < pe u ∧ pl u = ol a;  v : ℕ;  t : 0 < pe v ∧ pl v = ol a
  --> ⊢ (fun b => Rf (fs k) fun a_1 => Kf 8 fun a_2 => cf (ol a + fl (fs k)) j (pe u + a_1) a_2 * Rf (fs k) fun b_1 => Kf 8 fun g => cf (ol a + fl (fs k)) m (b + b_1) g * Rf (fs i) fun a_3 => Rf (fs i) fun b_2 => gm … (bet (pe u + a_1) a_2 + bet (b + b_1) g + (a_3 + b_2))) (pe v) = Zp u v (fs i) (fs k) j m
  simp only [Zp, s.2, t.2]; rw [if_pos ⟨trivial, by omega, by omega⟩]; rfl
end Z
end
end

-- Module Pw
section
noncomputable section
namespace Z
open QM Finset Real
open Numerics hiding dl gm cf rad mom bet hcf hdD cx Bi
variable [Ok] {s : ℕ} {x : ℝ}
abbrev Cv (f : ℝ → ℝ) := ConvexOn ℝ (Set.Ioi 0) f
lemma cv_gpos (s c) : Cv (gpos s c) := by
  unfold gpos; simp only [lz]; induction gn s with
  --> ⊢ Cv fun x => ∑ x_1 ∈ range 0, max (c * gw s x_1) 0 * rexp (-gT s x_1 * x)
  | zero => simpa using convexOn_const (0 : ℝ) (convex_Ioi (0 : ℝ))
  --> n : ℕ;  ih : Cv fun x => ∑ x_1 ∈ range n, max (c * gw s x_1) 0 * rexp (-gT s x_1 * x)
  --> ⊢ Cv fun x => ∑ x_1 ∈ range (n + 1), max (c * gw s x_1) 0 * rexp (-gT s x_1 * x)
  | succ n ih => simp only [sum_range_succ]; /-> ⊢ Cv fun x => ∑ x_1 ∈ range n, … + max (c * gw s n) 0 * rexp (-gT s n * x) -/ exact ih.add (((convexOn_exp.comp_linearMap (LinearMap.mulLeft ℝ (-gT s n))).subset (by simp) (convex_Ioi _)).smul (le_max_right (c * gw s n) 0))
lemma pw (hs : s < 11) (c : ℝ) {f g : ℝ → ℝ} (cf : Cv f) (cg : Cv g)
    (h : ∀ i < gc s, 0 < cellM (grid s i) (grid s (i + 1)) (grid s (i + 2)) (f (grid s (i + 1)) + gpos s (-c) (grid s (i + 1))) (f (grid s (i + 2)) + gpos s (-c) (grid s (i + 2))) (g (grid s i) + gpos s c (grid s i)) (g (grid s (i + 1)) + gpos s c (grid s (i + 1)))) (x0 : 0 < x) :
    (x ≤ grid s 1 ∧ ghead s c ≤ c * gs (Kf s) x) ∨ f x ≤ g x + c * gs (Kf s) x ∨ (grid s (gc s + 1) ≤ x ∧ gtail s c ≤ c * gs (Kf s) x) := by
  by_cases! a : x ≤ grid s 1
  --> a : x ≤ grid s 1
  · refine .inl ⟨a, ?_⟩; simp only [ghead, gs, Kf, mul_sum]; refine sum_le_sum fun k hk => ?_
    --> k : ℕ;  hk : k ∈ range (gn s)
    --> ⊢ min (c * gw s k) (c * gw s k * rexp (-gT s k * grid s 1)) ≤ c * (gw s k * rexp (-gT s k * x))
    have t := f_gt s hs k (mem_range.1 hk)
    --> t : 0 ≤ gT s k
    have : exp (-gT s k * x) ≤ 1 := exp_le_one_iff.2 (by nlinarith)
    have : exp (-gT s k * grid s 1) ≤ exp (-gT s k * x) := exp_le_exp.2 (by nlinarith)
    rw [min_le_iff]; /-> ⊢ c * gw s k ≤ c * (gw s k * rexp (-gT s k * x)) ∨ c * gw s k * rexp (-gT s k * grid s 1) ≤ c * (gw s k * rexp (-gT s k * x)) -/ refine (le_total (c * gw s k) 0).imp ?_ ?_ <;> intro <;> nlinarith
  --> a : grid s 1 < x
  by_cases! b : grid s (gc s + 1) ≤ x
  --> b : grid s (gc s + 1) ≤ x
  · refine .inr (.inr ⟨b, ?_⟩); simp only [gtail, gs, Kf, mul_sum]; refine sum_le_sum fun k hk => ?_
    --> k : ℕ;  hk : k ∈ range (gn s)
    --> ⊢ (if gT s k = 0 then c * gw s k else min 0 (c * gw s k * rexp (-gT s k * grid s (gc s + 1)))) ≤ c * (gw s k * rexp (-gT s k * x))
    have t := f_gt s hs k (mem_range.1 hk); split_ifs with z; /-> t : 0 ≤ gT s k;  z : gT s k = 0  ⊢ c * gw s k ≤ c * (gw s k * rexp (-gT s k * x)) -/ simp [z]
    --> t : 0 ≤ gT s k;  z : ¬gT s k = 0
    --> ⊢ min 0 (c * gw s k * rexp (-gT s k * grid s (gc s + 1))) ≤ c * (gw s k * rexp (-gT s k * x))
    have := exp_pos (-gT s k * x)
    --> this : 0 < rexp (-gT s k * x)
    have : exp (-gT s k * x) ≤ exp (-gT s k * grid s (gc s + 1)) := exp_le_exp.2 (by nlinarith)
    rw [min_le_iff]; /-> ⊢ 0 ≤ c * (gw s k * rexp (-gT s k * x)) ∨ c * gw s k * rexp (-gT s k * grid s (gc s + 1)) ≤ c * (gw s k * rexp (-gT s k * x)) -/ refine (le_total 0 (c * gw s k)).imp ?_ ?_ <;> intro <;> nlinarith
  --> b : x < grid s (gc s + 1)
  obtain ⟨i, hi, l, u⟩ : ∃ i < gc s, grid s (i + 1) < x ∧ x ≤ grid s (i + 2) := by
    replace b := b.le; clear h; generalize gc s = n at b; induction n with
    --> b : x ≤ grid s (0 + 1)  ⊢ ∃ i < 0, grid s (i + 1) < x ∧ x ≤ grid s (i + 2)
    | zero => exact absurd b a.not_ge
    --> n : ℕ;  ih : x ≤ grid s (n + 1) → ∃ i < n, grid s (i + 1) < x ∧ x ≤ grid s (i + 2)
    --> b : x ≤ grid s (n + 1 + 1)  ⊢ ∃ i < n + 1, grid s (i + 1) < x ∧ x ≤ grid s (i + 2)
    | succ n ih => by_cases! k : x ≤ grid s (n + 1); exact (ih k).imp fun i h => ⟨by omega, h.2⟩; /-> k : grid s (n + 1) < x -/ exact ⟨n, by omega, k, b⟩
  have e : c * gs (Kf s) x = gpos s c x - gpos s (-c) x := by
    simp only [gpos, lz, gs, Kf, mul_sum, ← sum_sub_distrib, ← sub_mul, neg_mul, max_zero_sub_max_neg_zero_eq_self, mul_assoc]
  replace h := h i hi; simp only [cellM, lt_min_iff, sub_pos] at h; obtain ⟨⟨p, q, r⟩, h1, h2⟩ := h
  --> p : 0 < grid s i;  q : grid s i < grid s (i + 1);  r : grid s (i + 1) < grid s (i + 2)
  --> h1 : f (grid s (i + 1)) + gpos s (-c) (grid s (i + 1)) < g (grid s (i + 1)) + gpos s c (grid s (i + 1))
  --> h2 : f (grid s (i + 2)) + gpos s (-c) (grid s (i + 2)) < g (grid s (i + 1)) + gpos s c (grid s (i + 1)) + (g (grid s (i + 1)) + gpos s c (grid s (i + 1)) - (g (grid s i) + gpos s c (grid s i))) / (grid s (i + 1) - grid s i) * (grid s (i + 2) - grid s (i + 1))
  have A := (cg.add (cv_gpos s c)).slope_mono_adjacent p x0 q l
  --> A : ((g + gpos s c) (grid s (i + 1)) - (g + gpos s c) (grid s i)) / (grid s (i + 1) - grid s i) ≤ ((g + gpos s c) x - (g + gpos s c) (grid s (i + 1))) / (x - grid s (i + 1))
  have B := (cf.add (cv_gpos s (-c))).secant_mono (p.trans q) x0 (x0.trans_le u) l.ne' r.ne' u
  --> B : ((f + gpos s (-c)) x - (f + gpos s (-c)) (grid s (i + 1))) / (x - grid s (i + 1)) ≤ ((f + gpos s (-c)) (grid s (i + 2)) - (f + gpos s (-c)) (grid s (i + 1))) / (grid s (i + 2) - grid s (i + 1))
  simp only [Pi.add_apply] at A B; rw [le_div_iff₀ (sub_pos.2 l)] at A; rw [div_le_div_iff₀ (sub_pos.2 l) (sub_pos.2 r)] at B
  --> A : (g (grid s (i + 1)) + gpos s c (grid s (i + 1)) - (g (grid s i) + gpos s c (grid s i))) / (grid s (i + 1) - grid s i) * (x - grid s (i + 1)) ≤ g x + gpos s c x - (g (grid s (i + 1)) + gpos s c (grid s (i + 1)))
  --> B : (f x + gpos s (-c) x - (f (grid s (i + 1)) + gpos s (-c) (grid s (i + 1)))) * (grid s (i + 2) - grid s (i + 1)) ≤ (f (grid s (i + 2)) + gpos s (-c) (grid s (i + 2)) - (f (grid s (i + 1)) + gpos s (-c) (grid s (i + 1)))) * (x - grid s (i + 1))
  refine .inr (.inl (le_of_mul_le_mul_right ?_ (sub_pos.2 r))); rw [e]
  --> ⊢ f x * (grid s (i + 2) - grid s (i + 1)) ≤ (g x + (gpos s c x - gpos s (-c) x)) * (grid s (i + 2) - grid s (i + 1))
  linarith [mul_le_mul_of_nonneg_right A (sub_pos.2 r).le, mul_le_mul_of_nonneg_right h1.le (sub_nonneg.2 u), mul_le_mul_of_nonneg_right h2.le (sub_pos.2 l).le]
lemma cv0 : Cv fun _ => 0 := convexOn_const _ (convex_Ioi _)
abbrev Cc' (f : ℝ → ℝ) := ConcaveOn ℝ (Set.Ioi 0) f
lemma cc_sqrt : Cc' sqrt := strictConcaveOn_sqrt.concaveOn.subset Set.Ioi_subset_Ici_self (convex_Ioi _)
lemma cc_rel : Cc' rel := ⟨convex_Ioi _, fun x (p : 0 < x) y (q : 0 < y) a b ha hb e => by
  --> ⊢ a • rel x + b • rel y ≤ rel (a • x + b • y)
  have := cc_sqrt.2 (show 0 < 137.036 ^ 2 * x + 137.036 ^ 4 by positivity) (show 0 < 137.036 ^ 2 * y + 137.036 ^ 4 by positivity) ha hb e
  --> this : a • √(137.036 ^ 2 * x + 137.036 ^ 4) + b • √(137.036 ^ 2 * y + 137.036 ^ 4) ≤ √(a • (137.036 ^ 2 * x + 137.036 ^ 4) + b • (137.036 ^ 2 * y + 137.036 ^ 4))
  obtain rfl : b = 1 - a := by linarith
  --> ⊢ a • rel x + (1 - a) • rel y ≤ rel (a • x + (1 - a) • y)
  simp only [rel, smul_eq_mul] at *; rw [show 137.036 ^ 2 * (a * x + (1 - a) * y) + 137.036 ^ 4 = a * (137.036 ^ 2 * x + 137.036 ^ 4) + (1 - a) * (137.036 ^ 2 * y + 137.036 ^ 4) by ring]; /-> this : a * √(137.036 ^ 2 * x + 137.036 ^ 4) + (1 - a) * √(137.036 ^ 2 * y + 137.036 ^ 4) ≤ √(a * (137.036 ^ 2 * x + 137.036 ^ 4) + (1 - a) * (137.036 ^ 2 * y + 137.036 ^ 4))  ⊢ a * (√(137.036 ^ 2 * x + 137.036 ^ 4) - 137.036 ^ 2) + (1 - a) * (√(137.036 ^ 2 * y + 137.036 ^ 4) - 137.036 ^ 2) ≤ √(a * (137.036 ^ 2 * x + 137.036 ^ 4) + (1 - a) * (137.036 ^ 2 * y + 137.036 ^ 4)) - 137.036 ^ 2 -/ linear_combination this⟩
lemma cv_inv {f} (h : Cc' f) (p : ∀ x > 0, 0 < f x) {d : ℝ} (d0 : 0 ≤ d) : Cv fun x => d / f x := ⟨convex_Ioi _, fun x u y v a b ha hb e => by
  --> ⊢ (fun x => d / f x) (a • x + b • y) ≤ a • (fun x => d / f x) x + b • (fun x => d / f x) y
  have A := ((convexOn_zpow (𝕜 := ℝ) (-1)).smul d0).2 (p x u) (p y v) ha hb e
  --> A : (fun x => d • x ^ (-1)) (a • f x + b • f y) ≤ a • (fun x => d • x ^ (-1)) (f x) + b • (fun x => d • x ^ (-1)) (f y)
  simp only [zpow_neg_one, smul_eq_mul, ← div_eq_mul_inv] at A
  --> A : d / (a * f x + b * f y) ≤ a * (d / f x) + b * (d / f y)
  exact le_trans (div_le_div_of_nonneg_left d0 (convex_Ioi (𝕜 := ℝ) (0 : ℝ) (p x u) (p y v) ha hb e) (h.2 u v ha hb e)) A⟩
lemma cv_r : Cv fun x => 1 / √x := cv_inv cc_sqrt (fun _ => sqrt_pos.2) zero_le_one
lemma rel_mono {y} (h : x ≤ y) : rel x ≤ rel y := by unfold rel; /-> ⊢ √(137.036 ^ 2 * x + 137.036 ^ 4) - 137.036 ^ 2 ≤ √(137.036 ^ 2 * y + 137.036 ^ 4) - 137.036 ^ 2 -/ gcongr
lemma relK_eq : relK = rel := rfl
lemma pwT (p : 0 < x) : gs (Kf 0) x ≤ rel x ∧ rel x ≤ gs (Kf 1) x + gd 1 * x := by
  have r := (rel_spec p.le).1; have d := f_gd 1 (by norm_num)
  --> r : 0 ≤ rel x;  d : 0 ≤ gd 1
  constructor
  --> ⊢ gs (Kf 0) x ≤ rel x
  · obtain ⟨_, a, b⟩ := f_end0; rw [relK_eq] at b
    --> left✝ : 0 < grid 0 (gc 0 + 1);  a : 0 ≤ ghead 0 (-1);  b : -rel (grid 0 (gc 0 + 1)) ≤ gtail 0 (-1)
    rcases pw (s := 0) (by norm_num) (-1) (f := fun x => -rel x) cc_rel.neg cv0 f_cell0 p with h | h | h
    --> h : x ≤ grid 0 1 ∧ ghead 0 (-1) ≤ -1 * gs (Kf 0) x
    linarith [h.2]; linarith; /-> h : grid 0 (gc 0 + 1) ≤ x ∧ gtail 0 (-1) ≤ -1 * gs (Kf 0) x -/ linarith [h.2, rel_mono h.1]
  --> ⊢ rel x ≤ gs (Kf 1) x + gd 1 * x
  · obtain ⟨_, a, b, c⟩ := f_end1; rw [relK_eq] at a
    --> left✝ : 0 < grid 1 (gc 1 + 1);  a : rel (grid 1 1) ≤ ghead 1 1;  b : 0 ≤ gtail 1 1
    --> c : 137.036 ^ 2 ≤ gd 1 ^ 2 * grid 1 (gc 1 + 1)
    rcases pw (s := 1) (by norm_num) 1 (f := fun x => -gd 1 * x) (g := fun x => -rel x) ((LinearMap.mulLeft ℝ (-gd 1)).convexOn (convex_Ioi _)) cc_rel.neg f_cell1 p with h | h | h
    --> h : x ≤ grid 1 1 ∧ ghead 1 1 ≤ 1 * gs (Kf 1) x
    nlinarith [h.2, rel_mono h.1]; /-> h : -gd 1 * x ≤ -rel x + 1 * gs (Kf 1) x -/ linarith
    --> h : grid 1 (gc 1 + 1) ≤ x ∧ gtail 1 1 ≤ 1 * gs (Kf 1) x
    have : rel x ≤ gd 1 * x := by
      grw [h.1] at c; rw [rel, sub_le_iff_le_add, sqrt_le_iff]; refine ⟨by positivity, ?_⟩
      --> c : 137.036 ^ 2 ≤ gd 1 ^ 2 * x  ⊢ 137.036 ^ 2 * x + 137.036 ^ 4 ≤ (gd 1 * x + 137.036 ^ 2) ^ 2
      have := mul_nonneg d p.le; /-> this : 0 ≤ gd 1 * x -/ linear_combination x * c + 2 * 137.036 ^ 2 * this
    linarith [h.2]
lemma pw2 (p : 0 < x) : gs (Kf 2) (x ^ 2) ≤ 1 / x := by
  obtain ⟨_, a, b⟩ := f_end2; have := one_div_pos.2 p
  --> left✝ : 0 < grid 2 (gc 2 + 1);  a : 0 ≤ 1 / √(grid 2 1) + ghead 2 (-1);  b : 0 ≤ gtail 2 (-1)
  --> this : 0 < 1 / x
  rcases pw (s := 2) (by norm_num) (-1) cv0 cv_r f_cell2 (pow_pos p 2) with h | h | h
  --> h : x ^ 2 ≤ grid 2 1 ∧ ghead 2 (-1) ≤ -1 * gs (Kf 2) (x ^ 2)
  linarith [h.2, one_div_le_one_div_of_le p (le_sqrt_of_sq_le h.1)]; rw [sqrt_sq p.le] at h; linarith; /-> h : grid 2 (gc 2 + 1) ≤ x ^ 2 ∧ gtail 2 (-1) ≤ -1 * gs (Kf 2) (x ^ 2) -/ linarith [h.2]
lemma pw4 (p : 0 < x) : gs (Kf 4) (x ^ 2) ≤ 1 / x := …  -- left out, as it's much like another proof
lemma pw3 (p : 0 < x) : 1 / x ≤ gs (Kf 3) (x ^ 2) + gd 3 * (1 / x ^ 2) := by
  obtain ⟨z, a, b, c⟩ := f_end3; have d := f_gd 3 (by norm_num); rw [mul_one_div]
  --> z : 0 < grid 3 (gc 3 + 1);  a : 0 ≤ ghead 3 1;  b : √(grid 3 1) ≤ gd 3
  --> c : 1 / √(grid 3 (gc 3 + 1)) ≤ gtail 3 1;  d : 0 ≤ gd 3  ⊢ 1 / x ≤ gs (Kf 3) (x ^ 2) + gd 3 / x ^ 2
  rcases pw (s := 3) (by norm_num) 1 cv_r (cv_inv (f := fun x => x) (concaveOn_id (convex_Ioi _)) (fun _ h => h) d) f_cell3 (pow_pos p 2) with h | h | h
  --> h : x ^ 2 ≤ grid 3 1 ∧ ghead 3 1 ≤ 1 * gs (Kf 3) (x ^ 2)
  · have : 1 / x ≤ gd 3 / x ^ 2 := by field_simp; /-> ⊢ x ≤ gd 3 -/ exact (le_sqrt_of_sq_le h.1).trans b
    linarith [h.2]
  --> h : 1 / √(x ^ 2) ≤ gd 3 / x ^ 2 + 1 * gs (Kf 3) (x ^ 2)
  · rw [sqrt_sq p.le] at h; /-> h : 1 / x ≤ gd 3 / x ^ 2 + 1 * gs (Kf 3) (x ^ 2) -/ linarith
  --> h : grid 3 (gc 3 + 1) ≤ x ^ 2 ∧ gtail 3 1 ≤ 1 * gs (Kf 3) (x ^ 2)
  · linarith [h.2, div_nonneg d (sq_nonneg x), one_div_le_one_div_of_le (sqrt_pos.2 z) (sqrt_le_iff.2 ⟨p.le, h.1⟩)]
lemma pw5 (p : 0 < x) : 1 / x ≤ gs (Kf 5) (x ^ 2) + gd 5 * (1 / x ^ 2) := …  -- left out, as it's much like another proof
lemma pw9 (p : 0 < x) : 1 / x ≤ gs (Kf 9) (x ^ 2) + gd 9 * (1 / x ^ 2) := …  -- left out, as it's much like another proof
lemma pw6 (p : 0 < x) : 1 / (theta * rel x + shift) ≤ gs (Kf 6) x := by
  obtain ⟨z, a, b⟩ := f_end6; obtain ⟨t, s, _⟩ := f_sca; rw [relK_eq] at b
  --> z : 0 < grid 6 (gc 6 + 1);  a : 1 / shift ≤ ghead 6 1
  --> b : 1 / (theta * rel (grid 6 (gc 6 + 1)) + shift) ≤ gtail 6 1;  t : 0 < theta;  s : 0 < shift
  --> right✝ : 0 < eps ∧ 0 < etaR
  have P (x) (h : x > 0) : 0 < theta * rel x + shift := by have := (rel_spec h.le).1; /-> this : 0 ≤ rel x -/ positivity
  rcases pw (s := 6) (by norm_num) 1 (cv_inv (f := fun x => theta * rel x + shift) ((cc_rel.smul t.le).add_const shift) P zero_le_one) cv0 f_cell6 p with h | h | h
  --> h : x ≤ grid 6 1 ∧ ghead 6 1 ≤ 1 * gs (Kf 6) x
  · linarith [h.2, one_div_le_one_div_of_le s (le_add_of_nonneg_left (mul_nonneg t.le (rel_spec p.le).1))]
  --> h : 1 / (theta * rel x + shift) ≤ 0 + 1 * gs (Kf 6) x
  · linarith
  --> h : grid 6 (gc 6 + 1) ≤ x ∧ gtail 6 1 ≤ 1 * gs (Kf 6) x
  · linarith [h.2, one_div_le_one_div_of_le (P _ z) (show _ ≤ theta * rel x + shift by grw [rel_mono h.1])]
lemma pw7 (p : 0 < x) (g u : ℝ) : 2 * (g * u) ≤ 1 / x * u ^ 2 + etaR * (u * u) + g * (gs (Kf 7) (x ^ 2) * g) := by
  obtain ⟨z, a, b⟩ := f_end7; have e := f_sca.2.2.2
  --> z : 0 < grid 7 (gc 7 + 1);  a : √(grid 7 1) ≤ ghead 7 1;  b : 1 / etaR ≤ gtail 7 1;  e : 0 < etaR
  have : x ≤ gs (Kf 7) (x ^ 2) ∨ 1 / etaR ≤ gs (Kf 7) (x ^ 2) := by
    rcases pw (s := 7) (by norm_num) 1 cv0 (g := fun x => -√x) cc_sqrt.neg f_cell7 (pow_pos p 2) with h | h | h
    --> h : x ^ 2 ≤ grid 7 1 ∧ ghead 7 1 ≤ 1 * gs (Kf 7) (x ^ 2)
    left; linarith [h.2, le_sqrt_of_sq_le h.1]; left; rw [sqrt_sq p.le] at h; linarith; right; /-> h : grid 7 (gc 7 + 1) ≤ x ^ 2 ∧ gtail 7 1 ≤ 1 * gs (Kf 7) (x ^ 2)  ⊢ 1 / etaR ≤ gs (Kf 7) (x ^ 2) -/ linarith [h.2]
  rcases this with h | h
  --> h : x ≤ gs (Kf 7) (x ^ 2)
  · linarith [young p g u, mul_le_mul_of_nonneg_right h (sq_nonneg g), mul_nonneg e.le (sq_nonneg u)]
  --> h : 1 / etaR ≤ gs (Kf 7) (x ^ 2)
  · linarith [young e u g, mul_le_mul_of_nonneg_right h (sq_nonneg g), mul_nonneg (one_div_pos.2 p).le (sq_nonneg u)]
lemma pwz (p : 0 < x) : -0.001 ≤ gs (Kf 0) x := by
  obtain ⟨a, b⟩ := f_endz
  --> a : -1e-3 ≤ ghead 0 1;  b : -1e-3 ≤ gtail 0 1
  rcases pw (s := 0) (by norm_num) 1 cv0 (convexOn_const (0.001 : ℝ) (convex_Ioi _)) f_cellz p with h | h | h
  --> h : x ≤ grid 0 1 ∧ ghead 0 1 ≤ 1 * gs (Kf 0) x
  linarith [h.2]; linarith; /-> h : grid 0 (gc 0 + 1) ≤ x ∧ gtail 0 1 ≤ 1 * gs (Kf 0) x -/ linarith [h.2]
lemma gs_min (hs : s < 11) (x : ℝ) : ∑ k ∈ range (gn s), min (gw s k) 0 ≤ gs (Kf s) (x ^ 2) := by
  simp only [gs, Kf]; refine sum_le_sum fun k hk => ?_
  --> k : ℕ;  hk : k ∈ range (gn s)  ⊢ min (gw s k) 0 ≤ gw s k * rexp (-gT s k * x ^ 2)
  have t := f_gt s hs k (mem_range.1 hk); have := exp_pos (-gT s k * x ^ 2)
  --> t : 0 ≤ gT s k;  this : 0 < rexp (-gT s k * x ^ 2)
  have : exp (-gT s k * x ^ 2) ≤ 1 := exp_le_one_iff.2 (by nlinarith [sq_nonneg x])
  rw [min_le_iff]; /-> ⊢ gw s k ≤ gw s k * rexp (-gT s k * x ^ 2) ∨ 0 ≤ gw s k * rexp (-gT s k * x ^ 2) -/ refine (le_total (gw s k) 0).imp ?_ ?_ <;> intro <;> nlinarith
end Z
end
end

-- Module One
section
noncomputable section
namespace Z
open QM Finset Real
open Numerics hiding dl gm cf rad mom bet hcf hdD cx Bi
variable [Ok] {u z : Space → ℝ} {η e : ℝ}
lemma ndl : Numerics.dl = dl := by funext a b; /-> a b : ℕ  ⊢ Numerics.dl a b = dl a b -/ simp [Numerics.dl, dl]
abbrev wv (c : ℕ → ℝ) := lc nN c orb
lemma sch_wv (c) : Sch (wv c) := (bTm slow_P2).dlc sch_orb
def Δ (u : Space → ℝ) : ℝ := ip u u - dt nN (co orb u) (co orb u)
abbrev Mat := ℕ → ℕ → ℝ
abbrev Rep (O : Op) (H : Mat) := ∀ a < nN, ∀ b < nN, ip (orb a) (O (orb b)) = H a b
lemma Rep.q {O H} (h : Rep O H) (l : Lin O) (c) : ip (wv c) (O (wv c)) = bil nN H c c := (l.bi.lclc rap_orb rap_orb).trans (bil_cg h c c)
lemma Rep.s {O H} (h : Rep O H) (l : Lin O) : ∀ a < nN, ∀ b < nN, H a b = H b a := fun a x b y => by rw [← h a x b y, ← h b y a x, l.sym _ _ (rap_orb a) (rap_orb b)]
lemma kin_q (c) : Tm P2 (wv c) (wv c) = bil nN Kin c c := ((bTm slow_P2).lclc sch_orb sch_orb).trans (bil_cg mK c c)
lemma obk {a} (h : a < nN) (f : ℕ → ℝ) (z : ∀ b < nN, oc b ≠ oc a → f b = 0) : ∑ t ∈ range (oN (oc a)), f (om (oc a) t) = ∑ b ∈ range nN, f b := bucket f_ob1 f_ob2 (f_ob1 a h).1 f z
abbrev Res (O : Op) (H R : Mat) := ∀ e > 0, ∀ c u, Rapid u → 2 * |ip (wv c) (O u) - bil nN H c (co orb u)| ≤ e * Δ u + 1 / e * bil nN R c c
lemma mkRes {O H} (l : Lin O) (h : Rep O H) {HH R : Mat} (k : ∀ a < nN, ∀ b < nN, ip (O (orb a)) (O (orb b)) = HH a b) (p : ∀ a < nN, ∀ b < nN, oc b = oc a ∨ H a b = 0)
    (r : ∀ a b, R a b = HH a b - ∑ t ∈ range (oN (oc a)), H a (om (oc a) t) * H b (om (oc a) t)) : Res O H R := fun e he c u hu =>
  onO.op l h (fun a x b y => by rw [r, k a x b y, obk x (fun c => H a c * H b c) fun c z n => by simp [(p a x c z).resolve_left n]]; rfl) he c hu
lemma r0 : Rep (hK (Kf 0)) H0 := mH (kK 0)
lemma r1 : Rep (hK (Kf 1)) H1 := mH (kK 1)
lemma r6 : Rep (hK (Kf 6)) H6 := mH (kK 6)
lemma r10 : Rep (hK (Kf 10)) H10 := mH (kK 10)
lemma r11 : Rep (hK KF) H11 := mH kF
lemma r2 : Rep (Vo (Kf 2) 0) H2 := mV (kK 2)
lemma r3 : Rep (Vo (Kf 3) 0) H3 := mV (kK 3)
lemma r4 : Rep (Vo (Kf 4) RH) H4 := mP (kK 4)
lemma r5 : Rep (Vo (Kf 5) RH) H5 := mP (kK 5)
lemma s0 : Res (hK (Kf 0)) H0 RR0 := mkRes (HH := HH0) (lin_hK (kK 0)) r0 (mHH (kK 0)) f_pat0 fun _ _ => rfl
lemma s6 : Res (hK (Kf 6)) H6 RR6 := mkRes (HH := HH6) (lin_hK (kK 6)) r6 (mHH (kK 6)) f_pat6 fun _ _ => rfl
lemma s10 : Res (hK (Kf 10)) H10 RR10 := mkRes (HH := HH10) (lin_hK (kK 10)) r10 (mHH (kK 10)) f_pat10 fun _ _ => rfl
lemma s11 : Res (hK KF) H11 RR11 := mkRes (HH := HH11) (lin_hK kF) r11 (mHH kF) f_pat11 fun _ _ => rfl
lemma s2 : Res (Vo (Kf 2) 0) H2 RR2 := mkRes (HH := HH2) (lin_Vo (kK 2) _) r2 (by simp only [VV (kK 2)]; exact mV (kKK (kK 2) (kK 2))) f_pat2 fun _ _ => rfl
lemma s4 : Res (Vo (Kf 4) RH) H4 RR4 := mkRes (HH := HH4) (lin_Vo (kK 4) _) r4 (by simp only [VV (kK 4)]; exact mP (kKK (kK 4) (kK 4))) f_pat4 fun _ _ => rfl
lemma P2_pos {ξ : Space} (h : ξ ≠ 0) : 0 < P2 ξ := by unfold P2; /-> ⊢ 0 < (2 * π) ^ 2 * ‖ξ‖ ^ 2 -/ positivity
lemma Tr_le (a : Sch u) : Tr u ≤ ip u (hK (Kf 1) u) + gd 1 * Tm P2 u u := by
  have i := tint (slow_gP (kK 1)) a a; have j := (tint slow_P2 a a).const_mul (gd 1)
  --> i : Integrable (fun ξ => gs (Kf 1) (P2 ξ) * inner ℝ (ft u ξ) (ft u ξ)) volume
  --> j : Integrable (fun x => gd 1 * (P2 x * inner ℝ (ft u x) (ft u x))) volume
  rw [← Tm_gs (kK 1) a a, Tm, Tm, ← integral_const_mul, ← integral_add i j]; refine integral_mono_ae (tint slow_rel a a) (i.add j) ?_
  --> ⊢ (fun ξ => (fun ξ => rel (P2 ξ)) ξ * inner ℝ (ft u ξ) (ft u ξ)) ≤ᵐ[volume] fun a => gs (Kf 1) (P2 a) * inner ℝ (ft u a) (ft u a) + gd 1 * (P2 a * inner ℝ (ft u a) (ft u a))
  filter_upwards [volume.ae_ne 0] with ξ h; grw [(pwT (P2_pos h)).2]; exact le_of_eq (by ring); /-> ξ : Space;  h : ξ ≠ 0  ⊢ 0 ≤ inner ℝ (ft u ξ) (ft u ξ) -/ exact real_inner_self_nonneg
lemma T0_le (a : Sch u) : -0.001 * ip u u ≤ ip u (hK (Kf 0) u) ∧ ip u (hK (Kf 0) u) ≤ Tr u := by
  have i := tint (slow_gP (kK 0)) a a
  --> i : Integrable (fun ξ => gs (Kf 0) (P2 ξ) * inner ℝ (ft u ξ) (ft u ξ)) volume
  rw [← Tm_gs (kK 0) a a, ← parsS a.rapid a, ← integral_const_mul]
  --> ⊢ ∫ (a : Space), -1e-3 * inner ℝ (ft u a) (ft u a) ≤ Tm (fun ξ => gs (Kf 0) (P2 ξ)) u u ∧ Tm (fun ξ => gs (Kf 0) (P2 ξ)) u u ≤ Tr u
  refine ⟨integral_mono_ae (tint (.const _) a a) i ?_, integral_mono_ae i (tint slow_rel a a) ?_⟩ <;> filter_upwards [volume.ae_ne 0] with ξ h <;> refine mul_le_mul_of_nonneg_right ?_ real_inner_self_nonneg
  --> ξ : Space;  h : ξ ≠ 0  ⊢ -1e-3 ≤ gs (Kf 0) (P2 ξ)
  exacts [pwz (P2_pos h), (pwT (P2_pos h)).1]
lemma pert {B C} (b : Bi B Sch) (c : Bi (E := Space) C) (p : ∀ f, Sch f → C f f ≤ B f f) {w} (x : Sch u) (y : Sch w) (h : 0 < η) :
    |B u u - C u u - (B (fun x => u x - w x) (fun x => u x - w x) - C (fun x => u x - w x) (fun x => u x - w x)) - (B w w - C w w)| ≤ η * (B (fun x => u x - w x) (fun x => u x - w x) - C (fun x => u x - w x) (fun x => u x - w x)) + 1 / η * (B w w - C w w) := by
  have d : Bi (fun f g => B f g - C f g) Sch := ⟨sch_z, sch_cl, fun f g x y => by rw [b.symm f g x y, c.symm f g x.rapid y.rapid], fun t f g h x y z => by rw [b.lin t f g h x y z, c.lin t f g h x.rapid y.rapid z.rapid]; /-> t : ℝ;  f g h : Space → ℝ;  x : Sch f;  y : Sch g;  z : Sch h  ⊢ t * B h f + B h g - (t * C h f + C h g) = t * (B h f - C h f) + (B h g - C h g) -/ ring⟩
  have P (f h) := sub_nonneg.2 (p f h); have z := x.sub y; have n := d.dmul (-1) y
  --> P : ∀ (f : Space → ℝ), Sch f → 0 ≤ B f f - C f f;  z : Sch fun x => u x - w x
  --> n : Sch fun x => -1 * w x
  have A := d.young P h z y; have A' := d.young P h z n; have E := d.addsq y z
  --> A : 2 * (B (fun x => u x - w x) w - C (fun x => u x - w x) w) ≤ η * ((B (fun x => u x - w x) fun x => u x - w x) - C (fun x => u x - w x) fun x => u x - w x) + 1 / η * (B w w - C w w)
  --> A' : 2 * ((B (fun x => u x - w x) fun x => -1 * w x) - C (fun x => u x - w x) fun x => -1 * w x) ≤ η * ((B (fun x => u x - w x) fun x => u x - w x) - C (fun x => u x - w x) fun x => u x - w x) + 1 / η * ((B (fun x => -1 * w x) fun x => -1 * w x) - C (fun x => -1 * w x) fun x => -1 * w x)
  --> E : ((B (fun x => w x + (u x - w x)) fun x => w x + (u x - w x)) - C (fun x => w x + (u x - w x)) fun x => w x + (u x - w x)) = B w w - C w w + 2 * (B (fun x => u x - w x) w - C (fun x => u x - w x) w) + ((B (fun x => u x - w x) fun x => u x - w x) - C (fun x => u x - w x) fun x => u x - w x)
  rw [d.mulr _ y z, d.mulr _ y n, d.mull _ y y] at A'; simp only [add_sub_cancel] at E
  --> A' : 2 * (-1 * (B (fun x => u x - w x) w - C (fun x => u x - w x) w)) ≤ … + 1 / η * (-1 * (-1 * (B w w - C w w)))
  --> E : ((B (fun x => u x) fun x => u x) - C (fun x => u x) fun x => u x) = …
  rw [abs_le]; /-> ⊢ -(… + 1 / η * (B w w - C w w)) ≤ B u u - C u u - ((B (fun x => u x - w x) fun x => u x - w x) - C (fun x => u x - w x) fun x => u x - w x) - (B w w - C w w) ∧ B u u - C u u - ((B (fun x => u x - w x) fun x => u x - w x) - C (fun x => u x - w x) fun x => u x - w x) - (B w w - C w w) ≤ η * ((B (fun x => u x - w x) fun x => u x - w x) - C (fun x => u x - w x) fun x => u x - w x) + 1 / η * (B w w - C w w) -/ constructor <;> linarith
lemma LT (a : Sch u) (h : 0 < η) (he : 0 < e) (c) : (1 - η) * Tr (fun x => u x - wv c x) - 0.001 * η * ip (fun x => u x - wv c x) (fun x => u x - wv c x) + 2 * bil nN H0 c (co orb u) - bil nN H0 c c - 1 / η * (bil nN H1 c c - bil nN H0 c c + gd 1 * bil nN Kin c c) - 1 / e * bil nN RR0 c c - e * Δ u ≤ Tr u := by
  have w := sch_wv c; have l := lin_hK (kK 0)
  --> w : Sch (wv c);  l : Lin (hK (Kf 0))
  have A := (abs_le.1 (pert (bTm slow_rel) l.bi (fun f h => (T0_le h).2) a w h)).1
  have B := s0 e he c u a.rapid; grw [← neg_le_abs] at B
  --> B : 2 * -(ip (wv c) (hK (Kf 0) u) - bil nN H0 c (co orb u)) ≤ e * Δ u + 1 / e * bil nN RR0 c c
  have C := mul_le_mul_of_nonneg_left (Tr_le w) (one_div_pos.2 h).le
  --> C : 1 / η * Tr (wv c) ≤ 1 / η * (ip (wv c) (hK (Kf 1) (wv c)) + gd 1 * Tm P2 (wv c) (wv c))
  have D := mul_le_mul_of_nonneg_left (T0_le (a.sub w)).1 h.le
  --> D : η * (-1e-3 * ip (fun x => u x - wv c x) fun x => u x - wv c x) ≤ η * ip (fun x => u x - wv c x) (hK (Kf 0) fun x => u x - wv c x)
  have E := l.bi.subsq a.rapid w.rapid; have F := (T0_le w).2
  --> E : ip (fun x => u x - wv c x) (hK (Kf 0) fun x => u x - wv c x) = ip u (hK (Kf 0) u) - 2 * ip (wv c) (hK (Kf 0) u) + ip (wv c) (hK (Kf 0) (wv c))
  --> F : ip (wv c) (hK (Kf 0) (wv c)) ≤ Tr (wv c)
  rw [← r0.q l, ← r1.q (lin_hK (kK 1)), ← kin_q]; unfold Tr at *; linarith
lemma Vle {R K} (k : Ker K) (p : ∀ x > 0, gs K (x ^ 2) ≤ 1 / x) (a : Rapid u) : ip u (Vo K R u) ≤ Vc R u := by
  refine integral_mono_ae (a.mul_slow ((lin_Vo k R).rap _ a).slow).integrable (by fun_prop) ?_
  --> ⊢ (fun x => u x * Vo K R u x) ≤ᵐ[volume] fun x => 1 / ‖x - R‖ * u x ^ 2
  filter_upwards [volume.ae_ne R] with x h; rw [Vo]; grw [← p _ (norm_sub_pos_iff.2 h)]; /-> x : Space;  h : x ≠ R  ⊢ u x * (gs K (‖x - R‖ ^ 2) * u x) ≤ gs K (‖x - R‖ ^ 2) * u x ^ 2 -/ exact le_of_eq (by ring)
lemma LV {R K K' H H' RR} {d : ℝ} (k : Ker K) (k' : Ker K') (r : Rep (Vo K R) H) (r' : Rep (Vo K' R) H') (s : Res (Vo K R) H RR) (d0 : 0 ≤ d) (p0 : ∀ x : ℝ, -0.001 ≤ gs K (x ^ 2)) (p : ∀ x > 0, gs K (x ^ 2) ≤ 1 / x) (p' : ∀ x > 0, 1 / x ≤ gs K' (x ^ 2) + d * (1 / x ^ 2))
    (a : Sch u) (h : 0 < η) (he : 0 < e) (c) : Vc R u ≤ (1 + η) * Vc R (fun x => u x - wv c x) + 0.001 * η * ip (fun x => u x - wv c x) (fun x => u x - wv c x) + 2 * bil nN H c (co orb u) - bil nN H c c + (1 + 1 / η) * (bil nN H' c c - bil nN H c c + 4 * d * bil nN Kin c c) + 1 / e * bil nN RR c c + e * Δ u := by
  have w := sch_wv c; have l := lin_Vo k R; have l' := lin_Vo k' R
  --> w : Sch (wv c);  l : Lin (Vo K R);  l' : Lin (Vo K' R)
  have b : Bi (fun f g => ∫ x, 1 / ‖x - R‖ * (f x * g x)) Sch := ⟨sch_z, sch_cl, fun _ _ _ _ => by simp only [mul_comm], fun t f g h x y z => by
    --> t : ℝ;  f g h : Space → ℝ;  x : Sch f;  y : Sch g;  z : Sch h
    --> ⊢ ∫ (x : Space), 1 / ‖x - R‖ * (h x * (fun x => t * f x + g x) x) = (t * ∫ (x : Space), 1 / ‖x - R‖ * (h x * f x)) + ∫ (x : Space), 1 / ‖x - R‖ * (h x * g x)
    have := x.rapid; have := y.rapid; have := z.rapid; simp only [mul_add, mul_left_comm _ t]; /-> this✝¹ : Rapid f;  this✝ : Rapid g;  this : Rapid h  ⊢ ∫ (x : Space), t * (1 / ‖x - R‖ * (h x * f x)) + 1 / ‖x - R‖ * (h x * g x) = … -/ isplit⟩
  have A := (abs_le.1 (pert b l.bi (fun f h => by simpa only [Vc, sq] using Vle (R := R) k p h.rapid) a w h)).2
  have B := s e he c u a.rapid; grw [← le_abs_self] at B
  --> B : 2 * (ip (wv c) (Vo K R u) - bil nN H c (co orb u)) ≤ e * Δ u + 1 / e * bil nN RR c c
  have C : Vc R (wv c) ≤ ip (wv c) (Vo K' R (wv c)) + d * (4 * Tm P2 (wv c) (wv c)) := by
    have w' := w.rapid; have i := (w'.mul_slow (l'.rap _ w').slow).integrable
    --> w' : Rapid (wv c);  i : Integrable (fun x => wv c x * Vo K' R (wv c) x) volume
    grw [← hardyS w R]; rw [ip, ← integral_const_mul, ← integral_add i (by fun_prop)]; refine integral_mono_ae (by fun_prop) (i.add (by fun_prop)) ?_
    --> ⊢ (fun x => 1 / ‖x - R‖ * wv c x ^ 2) ≤ᵐ[volume] fun a => wv c a * Vo K' R (wv c) a + d * (1 / ‖a - R‖ ^ 2 * wv c a ^ 2)
    filter_upwards [volume.ae_ne R] with x h; rw [Vo]; grw [p' _ (norm_sub_pos_iff.2 h)]; /-> x : Space;  h : x ≠ R  ⊢ (gs K' (‖x - R‖ ^ 2) + d * (1 / ‖x - R‖ ^ 2)) * wv c x ^ 2 ≤ wv c x * (gs K' (‖x - R‖ ^ 2) * wv c x) + d * (1 / ‖x - R‖ ^ 2 * wv c x ^ 2) -/ exact le_of_eq (by ring)
  have C' := mul_le_mul_of_nonneg_left C (one_div_pos.2 h).le
  --> C' : 1 / η * Vc R (wv c) ≤ 1 / η * (ip (wv c) (Vo K' R (wv c)) + d * (4 * Tm P2 (wv c) (wv c)))
  have D {f} (a : Rapid f) : -0.001 * ip f f ≤ ip f (Vo K R f) := by
    rw [ip, ← integral_const_mul]; refine integral_mono (by fun_prop) (a.mul_slow (l.rap _ a).slow).integrable fun x => ?_
    --> x : Space  ⊢ -1e-3 * (f x * f x) ≤ f x * Vo K R f x
    simp only [Vo]; /-> ⊢ -1e-3 * (f x * f x) ≤ f x * (gs K (‖x - R‖ ^ 2) * f x) -/ nlinarith [p0 ‖x - R‖, sq_nonneg (f x)]
  have D := mul_le_mul_of_nonneg_left (D (a.sub w).rapid) h.le
  --> D : η * (-1e-3 * ip (fun x => u x - wv c x) fun x => u x - wv c x) ≤ η * ip (fun x => u x - wv c x) (Vo K R fun x => u x - wv c x)
  have E := l.bi.subsq a.rapid w.rapid
  --> E : ip (fun x => u x - wv c x) (Vo K R fun x => u x - wv c x) = ip u (Vo K R u) - 2 * ip (wv c) (Vo K R u) + ip (wv c) (Vo K R (wv c))
  rw [← r.q l, ← r'.q l', ← kin_q]; simp only [Vc, sq] at *; linarith
def qq (R : Space) (z : ℝ) (n : ℕ) (u : Space → ℝ) := Tr u - z * Vc R u + z ^ 2 / (2 * (1 - 8 * z ^ 2 / 36000) * (n + 1) ^ 2) * ip u u
lemma ip_chi (a : Rapid u) (c) : ip (fun x => u x - wv c x) (fun x => u x - wv c x) = ip u u - 2 * dt nN c (co orb u) + dt nN c c := by rw [bip.subsq a (sch_wv c).rapid, onO.lclc, onO.lcl a]
lemma piece0 (a : Sch u) (c) : par 0 0 * (1 - par 0 2) * qq 0 Ze0 7 (fun x => u x - wv c x) + 2 * bil nN Hl0 c (co orb u) - bil nN Hh0 c c ≤ par 0 0 * Tr u - 12 * Vc 0 u + par 0 1 * ip u u + (par 0 0 * par 0 3 + 12 * par 0 4) * Δ u := by
  obtain ⟨p0, p2, p2', p3, p4, _, p⟩ := f_par0
  --> p0 : 0 < par 0 0;  p2 : 0 < par 0 2;  p2' : par 0 2 < 1;  p3 : 0 < par 0 3;  p4 : 0 < par 0 4
  --> left✝ : Ze0 ≤ 26
  --> p : par 0 0 * (1 - par 0 2) * (Ze0 ^ 2 / (2 * (1 - 8 * Ze0 ^ 2 / 36000) * (7 + 1) ^ 2)) + 1e-3 * par 0 2 * (par 0 0 + 12) ≤ par 0 1
  have A := mul_le_mul_of_nonneg_left (LT a p2 p3 c) p0.le
  --> A : par 0 0 * ((((1 - par 0 2) * Tr fun x => u x - wv c x) - 1e-3 * par 0 2 * ip (fun x => u x - wv c x) fun x => u x - wv c x) + 2 * bil nN H0 c (co orb u) - bil nN H0 c c - 1 / par 0 2 * (bil nN H1 c c - bil nN H0 c c + gd 1 * bil nN Kin c c) - 1 / par 0 3 * bil nN RR0 c c - par 0 3 * Δ u) ≤ par 0 0 * Tr u
  have B := LV (kK 2) (kK 3) r2 r3 s2 (f_gd 3 (by norm_num)) (fun x => f_min2.trans (gs_min (by norm_num) x)) (fun _ => pw2) (fun _ => pw3) a p2 p4 c
  --> B : Vc 0 u ≤ (((1 + par 0 2) * Vc 0 fun x => u x - wv c x) + 1e-3 * par 0 2 * ip (fun x => u x - wv c x) fun x => u x - wv c x) + 2 * bil nN H2 c (co orb u) - bil nN H2 c c + (1 + 1 / par 0 2) * (bil nN H3 c c - bil nN H2 c c + 4 * gd 3 * bil nN Kin c c) + 1 / par 0 4 * bil nN RR2 c c + par 0 4 * Δ u
  have C := mul_le_mul_of_nonneg_right p (ip_nonneg fun x => u x - wv c x)
  --> C : ((par 0 0 * (1 - par 0 2) * (Ze0 ^ 2 / (2 * (1 - 8 * Ze0 ^ 2 / 36000) * (7 + 1) ^ 2)) + 1e-3 * par 0 2 * (par 0 0 + 12)) * ip (fun x => u x - wv c x) fun x => u x - wv c x) ≤ par 0 1 * ip (fun x => u x - wv c x) fun x => u x - wv c x
  have Z : par 0 0 * (1 - par 0 2) * Ze0 = 12 * (1 + par 0 2) := by rw [Ze0, mul_div_cancel₀ _ (mul_pos p0 (sub_pos.2 p2')).ne']
  unfold Hh0 Hl0 qq; simp only [bil_add, bil_sub, bil_mul, ndl, bil_dl]; push_cast at C ⊢
  linear_combination A + 12 * B + C + par 0 1 * ip_chi a.rapid c - Vc 0 (fun x => u x - wv c x) * Z
lemma ze0 : 0 < par 0 0 * (1 - par 0 2) ∧ IndexLE Sch (qq 0 Ze0 7) 140 := by
  obtain ⟨p0, p2, p2', _, _, z, _⟩ := f_par0; have := sub_pos.2 p2'
  --> p0 : 0 < par 0 0;  p2 : 0 < par 0 2;  p2' : par 0 2 < 1;  left✝¹ : 0 < par 0 3;  left✝ : 0 < par 0 4
  --> z : Ze0 ≤ 26
  --> right✝ : par 0 0 * (1 - par 0 2) * (Ze0 ^ 2 / (2 * (1 - 8 * Ze0 ^ 2 / 36000) * (7 + 1) ^ 2)) + 1e-3 * par 0 2 * (par 0 0 + 12) ≤ par 0 1
  --> this : 0 < 1 - par 0 2
  exact ⟨by positivity, count _ (by unfold Ze0; positivity) z _ _ (by decide +kernel)⟩
lemma piece1 (a : Sch u) (c) : par 1 0 * (1 - par 1 2) * qq RH Ze1 0 (fun x => u x - wv c x) + 2 * bil nN Hl1 c (co orb u) - bil nN Hh1 c c ≤ par 1 0 * Tr u - 1 * Vc RH u + par 1 1 * ip u u + (par 1 0 * par 1 3 + 1 * par 1 4) * Δ u := …  -- left out, as it's much like another proof
lemma ze1 : 0 < par 1 0 * (1 - par 1 2) ∧ IndexLE Sch (qq RH Ze1 0) 0 := by
  obtain ⟨p0, p2, p2', _, _, z, _⟩ := f_par1; have := sub_pos.2 p2'
  --> p0 : 0 < par 1 0;  p2 : 0 < par 1 2;  p2' : par 1 2 < 1;  left✝¹ : 0 < par 1 3;  left✝ : 0 < par 1 4
  --> z : Ze1 ≤ 26
  --> right✝ : par 1 0 * (1 - par 1 2) * (Ze1 ^ 2 / (2 * (1 - 8 * Ze1 ^ 2 / 36000) * (0 + 1) ^ 2)) + 1e-3 * par 1 2 * (par 1 0 + 1) ≤ par 1 1
  --> this : 0 < 1 - par 1 2
  exact ⟨by positivity, count _ (by unfold Ze1; positivity) z _ _ (by decide +kernel)⟩
def Mop (n : ℕ) (A : Mat) : Op := fun u x => ∑ a ∈ range n, ∑ b ∈ range n, A a b * (ip (orb b) u * orb a x)
lemma good_Mop (n A) : Good (Mop n A) := Good.sum n fun a => Good.sum n fun b => (good_rank (rap_orb a) (rap_orb b)).mul (A a b)
lemma ip_Mop (n A) (a : Rapid z) : ip z (Mop n A u) = bil n A (co orb z) (co orb u) := by
  rw [ip]; simp only [Mop, mul_sum, mul_left_comm (z _)]; isplit; unfold bil co; sc; rw [ip_comm _ z]; simp only [ip]; /-> x✝² : x✝³ ∈ range n;  x✝ : x✝¹ ∈ range n  ⊢ A x✝³ x✝¹ * ((∫ (x : Space), orb x✝¹ x * u x) * ∫ (a : Space), z a * orb x✝³ a) = (∫ (x : Space), z x * orb x✝³ x) * A x✝³ x✝¹ * ∫ (x : Space), orb x✝¹ x * u x -/ ring
def Rop : Op := fun u x => hK KF u x + 2 * eps * u x + Mop nN Rm u x
lemma good_R : Good Rop := ((good_hK kF).add (good_id.mul _)).add (good_Mop _ _)
lemma ip_R (a : Rapid z) (b : Rapid u) : ip z (Rop u) = ip z (hK KF u) + 2 * eps * ip z u + bil nN Rm (co orb z) (co orb u) := by
  have f := (good_hK kF).rap _ b
  --> f : Rapid (hK KF u)
  unfold Rop; /-> ⊢ (ip z fun x => hK KF u x + 2 * eps * u x + Mop nN Rm u x) = … -/ rw [bip.addr (f.add (b.const_mul _)) ((good_Mop _ _).rap _ b) a, bip.addr f (b.const_mul _) a, bip.mulr _ b a, ip_Mop _ _ a]
lemma lin_R : Lin Rop := ⟨good_R.rap, good_R.lin, fun f g a b => by rw [ip_R a b, ip_R b a, (lin_hK kF).sym f g a b, ip_comm f g, bil_symm f_Rsym]⟩
def xi (x p t : ℕ → ℝ) (u : ℕ) : ℝ := if u < nN then x u else if u < nN + nN then p (u - nN) else t (u - (nN + nN))
lemma sum_xi (x p t f : ℕ → ℝ) : ∑ u ∈ range nX, xi x p t u * f u = dt nN x f + dt nN p (fun u => f (nN + u)) + dt 140 t fun u => f (nN + nN + u) := by
  rw [nX, sum_range_add, sum_range_add]; unfold dt; /-> ⊢ ∑ x_1 ∈ range nN, xi x p t x_1 * f x_1 + ∑ x_1 ∈ range nN, xi x p t (nN + x_1) * f (nN + x_1) + ∑ x_1 ∈ range 140, xi x p t (nN + nN + x_1) * f (nN + nN + x_1) = ∑ i ∈ range nN, x i * f i + ∑ i ∈ range nN, p i * (fun u => f (nN + u)) i + ∑ i ∈ range 140, t i * (fun u => f (nN + nN + u)) i -/ refine congrArg₂ (· + ·) (congrArg₂ (· + ·) ?_ ?_) ?_ <;> refine sum_congr rfl fun u h => ?_ <;> rw [mem_range] at h <;> simp [xi, h, show ¬nN + nN + u < nN by omega]
lemma Mt_eq {i} (h : i < 4) (ξ) : bil nX (Mt i) ξ ξ = 2 * dt nN (vm nX ξ (Bm i)) (vm nX ξ (Cm i)) - bil nN (Hh i) (vm nX ξ (Cm i)) (vm nX ξ (Cm i)) := by
  rw [dt_vm, bil_vm, ← bil_mul, ← bil_sub]; refine bil_cg (fun u x w y => ?_) _ _
  --> u : ℕ;  x : u < nX;  w : ℕ;  y : w < nX
  --> ⊢ Mt i u w = 2 * dt nN (Bm i u) (Cm i w) - bil nN (Hh i) (Cm i u) (Cm i w)
  have B (u x) (f : ℕ → ℝ) := bucket f_ob1 f_ob2 (f_cx u x) (fun a => Cm i u a * f a) fun a z n => by simp [(f_patC i h u x a z).resolve_left n]
  --> B : ∀ u < nX, ∀ (f : ℕ → ℝ), ∑ t ∈ range (oN (Numerics.cx u)), Cm i u (om (Numerics.cx u) t) * f (om (Numerics.cx u) t) = ∑ a ∈ range nN, Cm i u a * f a
  rw [Mt, B w y (HC i u), bil_dt, dt, dt, mul_sum, ← sum_sub_distrib]; refine sum_congr rfl fun b _ => ?_
  --> b : ℕ;  x✝ : b ∈ range nN
  --> ⊢ Cm i w b * HC i u b = 2 * (Bm i u b * Cm i w b) - vm nN (Cm i u) (Hh i) b * Cm i w b
  rw [HC, B u x (Hh i · b), vm]; /-> ⊢ Cm i w b * (2 * Bm i u b - ∑ a ∈ range nN, Cm i u a * Hh i a b) = 2 * (Bm i u b * Cm i w b) - (∑ i_1 ∈ range nN, Cm i u i_1 * Hh i i_1 b) * Cm i w b -/ ring
lemma Bm_eq (i x p t c) : dt nN (vm nX (xi x p t) (Bm i)) c = bil nN (fun b u => if i = 0 then Hl0 b u else if i = 1 then Hl1 b u else if i = 2 then dl b u else 0) c x + bil nN (fun b u => if i = 2 then -1 * H6 b u else if i = 3 then H10 b u else 0) c p := by
  simp only [bil, ← sum_add_distrib]; rw [dt]; refine sum_congr rfl fun b _ => ?_
  --> b : ℕ;  x✝ : b ∈ range nN
  --> ⊢ vm nX (xi x p t) (Bm i) b * c b = ∑ x_1 ∈ range nN, ((c b * if i = 0 then Hl0 b x_1 else if i = 1 then Hl1 b x_1 else if i = 2 then dl b x_1 else 0) * x x_1 + (c b * if i = 2 then -1 * H6 b x_1 else if i = 3 then H10 b x_1 else 0) * p x_1)
  rw [vm, sum_xi, show dt 140 t _ = 0 from sum_eq_zero fun u _ => by simp [Bm, show ¬nN + nN + u < nN by omega], add_zero, dt, dt, ← sum_add_distrib, sum_mul]
  --> ⊢ ∑ i_1 ∈ range nN, (x i_1 * Bm i i_1 b + p i_1 * Bm i (nN + i_1) b) * c b = …
  refine sum_congr rfl fun u h => ?_; rw [mem_range] at h
  --> u : ℕ;  h : u < nN
  --> ⊢ (x u * Bm i u b + p u * Bm i (nN + u) b) * c b = (c b * if i = 0 then Hl0 b u else if i = 1 then Hl1 b u else if i = 2 then dl b u else 0) * x u + (c b * if i = 2 then -1 * H6 b u else if i = 3 then H10 b u else 0) * p u
  simp only [Bm, h, if_true, show ¬nN + u < nN by omega, if_false, add_lt_add_iff_left, Nat.add_sub_cancel_left, ndl, neg_one_mul]; /-> ⊢ ((x u * …) + p u * if i = 2 then -H6 b u else if i = 3 then H10 b u else 0) * c b = (c b * if i = 0 then Hl0 b u else if i = 1 then Hl1 b u else if i = 2 then dl b u else 0) * x u + (c b * if i = 2 then -H6 b u else if i = 3 then H10 b u else 0) * p u -/ ring
lemma bil_blk {o n} (h : o + n ≤ nX) (A : Mat) (ξ y : ℕ → ℝ) (e : ∀ u < n, ξ (o + u) = y u) : bil nX (fun u w => if o ≤ u ∧ u < o + n ∧ o ≤ w ∧ w < o + n then A (u - o) (w - o) else 0) ξ ξ = bil n A y y := by
  simp only [bil, ← sum_product']; symm
  --> ⊢ ∑ x ∈ range n ×ˢ range n, y x.1 * A x.1 x.2 * y x.2 = ∑ x ∈ range nX ×ˢ range nX, (ξ x.1 * if o ≤ x.1 ∧ x.1 < o + n ∧ o ≤ x.2 ∧ x.2 < o + n then A (x.1 - o) (x.2 - o) else 0) * ξ x.2
  refine sum_of_injOn (fun p => (o + p.1, o + p.2)) (fun _ _ _ _ => by simp [Prod.ext_iff]) (fun p => by simp; omega) (fun p _ k => ?_) fun p h => ?_
  --> p : ℕ × ℕ;  x✝ : p ∈ range nX ×ˢ range nX
  --> k : p ∉ (fun p => (o + p.1, o + p.2)) '' ↑(range n ×ˢ range n)
  --> ⊢ (ξ p.1 * if o ≤ p.1 ∧ p.1 < o + n ∧ o ≤ p.2 ∧ p.2 < o + n then A (p.1 - o) (p.2 - o) else 0) * ξ p.2 = 0
  · rw [if_neg fun c => k ⟨(p.1 - o, p.2 - o), by simp; omega, by ext <;> simp <;> omega⟩]; /-> ⊢ ξ p.1 * 0 * ξ p.2 = 0 -/ simp
  --> p : ℕ × ℕ;  h : p ∈ range n ×ˢ range n
  --> ⊢ y p.1 * A p.1 p.2 * y p.2 = (ξ (o + p.1, o + p.2).1 * if o ≤ (o + p.1, o + p.2).1 ∧ (o + p.1, o + p.2).1 < o + n ∧ o ≤ (o + p.1, o + p.2).2 ∧ (o + p.1, o + p.2).2 < o + n then A ((o + p.1, o + p.2).1 - o) ((o + p.1, o + p.2).2 - o) else 0) * ξ (o + p.1, o + p.2).2
  · simp at h; /-> h : p.1 < n ∧ p.2 < n -/ simp [h, e]
lemma bil_z {n x y} : bil n (fun _ _ => 0) x y = 0 := by simp [bil]
lemma P0 (a : Sch u) (p) : ∃ t, bil nX (Mt 0) (xi (co orb u) p t) (xi (co orb u) p t) ≤ par 0 0 * Tr u - 12 * Vc 0 u + par 0 1 * ip u u + (par 0 0 * par 0 3 + 12 * par 0 4) * Δ u := by
  obtain ⟨ps, ℓ, hℓ⟩ := ze0
  --> ps : 0 < par 0 0 * (1 - par 0 2);  ℓ : (Space → ℝ) →ₗ[ℝ] Fin 140 → ℝ
  --> hℓ : ∀ (f : Space → ℝ), Sch f → ℓ f = 0 → 0 ≤ qq 0 Ze0 7 f
  have key {u} (a : Sch u) (p t) (h : ∀ m (k : m < 140), vm 140 t (fun i m => ℓ (wv (Cm 0 (nN + nN + i))) (Fin.ofNat _ m)) m = ℓ (u - wv (vm nX (xi (co orb u) p 0) (Cm 0))) (Fin.ofNat _ m)) :
      bil nX (Mt 0) (xi (co orb u) p t) (xi (co orb u) p t) ≤ par 0 0 * Tr u - 12 * Vc 0 u + par 0 1 * ip u u + (par 0 0 * par 0 3 + 12 * par 0 4) * Δ u := by
    refine le_trans ?_ (piece0 a (vm nX (xi (co orb u) p t) (Cm 0)))
    --> ⊢ … ≤ (par 0 0 * (1 - par 0 2) * qq 0 Ze0 7 fun x => u x - wv (vm nX (xi (co orb u) p t) (Cm 0)) x) + 2 * bil nN Hl0 (vm nX (xi (co orb u) p t) (Cm 0)) (co orb u) - bil nN Hh0 (vm nX (xi (co orb u) p t) (Cm 0)) (vm nX (xi (co orb u) p t) (Cm 0))
    have := mul_nonneg ps.le (hℓ _ (a.sub (sch_wv (vm nX (xi (co orb u) p t) (Cm 0)))) (by
      --> ⊢ (ℓ fun x => u x - wv (vm nX (xi (co orb u) p t) (Cm 0)) x) = 0
      rw [show (fun x => u x - wv (vm nX (xi (co orb u) p t) (Cm 0)) x) = u - wv (vm nX (xi (co orb u) p 0) (Cm 0)) - ∑ i ∈ range 140, t i • wv (Cm 0 (nN + nN + i)) from funext fun x => by
        --> x : Space
        --> ⊢ … = (u - wv (vm nX (xi (co orb u) p 0) (Cm 0)) - ∑ i ∈ range 140, t i • wv (Cm 0 (nN + nN + i))) x
        simp only [Pi.sub_apply, Finset.sum_apply, Pi.smul_apply, lc, vm, sum_xi, dt, smul_eq_mul, Pi.zero_apply, zero_mul, sum_const_zero, add_mul, sum_add_distrib, sum_mul (s := range 140), mul_sum, mul_assoc, sum_comm (t := range 140)]; ring, map_sub, sub_eq_zero]
      --> ⊢ ℓ (u - wv (vm nX (xi (co orb u) p 0) (Cm 0))) = ℓ (∑ i ∈ range 140, t i • wv (Cm 0 (nN + nN + i)))
      funext m; /-> m : Fin 140  ⊢ ℓ (u - wv (vm nX (xi (co orb u) p 0) (Cm 0))) m = ℓ (∑ i ∈ range 140, t i • wv (Cm 0 (nN + nN + i))) m -/ simpa [vm] using (h m m.2).symm))
    --> this : 0 ≤ par 0 0 * (1 - par 0 2) * qq 0 Ze0 7 fun x => u x - wv (vm nX (xi (co orb u) p t) (Cm 0)) x
    rw [Mt_eq (by norm_num), Bm_eq, show Hh 0 = Hh0 from rfl]; simp [bil_z]; /-> ⊢ 0 ≤ par 0 0 * (1 - par 0 2) * qq 0 Ze0 7 fun x => u x - wv (vm nX (xi (co orb u) p t) (Cm 0)) x -/ linarith
  obtain ⟨t, ht⟩ := solve (n := 140) (fun i m => ℓ (wv (Cm 0 (nN + nN + i))) (Fin.ofNat _ m)) (fun t h => by
    --> t : ℕ → ℝ;  h : ∀ m < 140, vm 140 t (fun i m => ℓ (wv (Cm 0 (nN + nN + i))) (Fin.ofNat 140 m)) m = 0
    --> ⊢ dt 140 t t ≤ 0
    have c : co orb (fun _ => 0) = 0 := by funext a; /-> a : ℕ  ⊢ co orb (fun x => 0) a = 0 a -/ simp [co, ip]
    --> c : (co orb fun x => 0) = 0
    have K := key sch_z 0 t fun m k => by
      --> m : ℕ;  k : m < 140
      --> ⊢ vm 140 t (fun i m => ℓ (wv (Cm 0 (nN + nN + i))) (Fin.ofNat 140 m)) m = ℓ ((fun x => 0) - wv (vm nX (xi (co orb fun x => 0) 0 0) (Cm 0))) (Fin.ofNat 140 m)
      rw [h m k, c, show (fun _ => 0) - wv (vm nX (xi 0 0 0) (Cm 0)) = 0 by funext x; simp [lc, vm, xi]]; /-> ⊢ 0 = ℓ 0 (Fin.ofNat 140 m) -/ simp
    --> K : bil nX (Mt 0) (xi (co orb fun x => 0) 0 t) (xi (co orb fun x => 0) 0 t) ≤ (((par 0 0 * Tr fun x => 0) - 12 * Vc 0 fun x => 0) + par 0 1 * ip (fun x => 0) fun x => 0) + (par 0 0 * par 0 3 + 12 * par 0 4) * Δ fun x => 0
    have N := psd_bil f_neg t; rw [bil_sub, bil_mul, ndl, bil_dl] at N
    --> N : 0 ≤ bil 140 (fun u w => Mt 0 (nN + nN + u) (nN + nN + w)) t t - 1e-3 * dt 140 t t
    have E : bil nX (Mt 0) (xi 0 0 t) (xi 0 0 t) = bil 140 (fun u w => Mt 0 (nN + nN + u) (nN + nN + w)) t t := by
      unfold bil
      --> ⊢ ∑ i ∈ range nX, ∑ j ∈ range nX, xi 0 0 t i * Mt 0 i j * xi 0 0 t j = ∑ i ∈ range 140, ∑ j ∈ range 140, t i * … i j * t j
      rw [show ∀ F : Mat, ∑ i ∈ range nX, ∑ j ∈ range nX, xi 0 0 t i * F i j * xi 0 0 t j = ∑ i ∈ range nX, xi 0 0 t i * ∑ j ∈ range nX, xi 0 0 t j * F i j from fun F => by simp only [mul_sum]; sc; /-> F : Mat;  x✝³ : ℕ;  x✝² : x✝³ ∈ range nX;  x✝¹ : ℕ;  x✝ : x✝¹ ∈ range nX  ⊢ xi 0 0 t x✝³ * F x✝³ x✝¹ * xi 0 0 t x✝¹ = xi 0 0 t x✝³ * (xi 0 0 t x✝¹ * F x✝³ x✝¹) -/ ring]
      --> ⊢ ∑ i ∈ range nX, xi 0 0 t i * ∑ j ∈ range nX, xi 0 0 t j * Mt 0 i j = …
      simp only [sum_xi]; simp only [dt, Pi.zero_apply, zero_mul, sum_const_zero, zero_add, mul_sum]; sc; /-> x✝³ : ℕ;  x✝² : x✝³ ∈ range 140;  x✝¹ : ℕ;  x✝ : x✝¹ ∈ range 140  ⊢ t x✝³ * (t x✝¹ * Mt 0 (nN + nN + x✝³) (nN + nN + x✝¹)) = t x✝³ * Mt 0 (nN + nN + x✝³) (nN + nN + x✝¹) * t x✝¹ -/ ring
    rw [Δ, c, E] at K; simp [Tr, (bTm slow_rel).zr sch_z, Vc, ip, dt] at K; linarith) fun m => ℓ (u - wv (vm nX (xi (co orb u) p 0) (Cm 0))) (Fin.ofNat _ m)
  --> t : ℕ → ℝ
  --> ht : ∀ m < 140, vm 140 t (fun i m => ℓ (wv (Cm 0 (nN + nN + i))) (Fin.ofNat 140 m)) m = ℓ (u - wv (vm nX (xi (co orb u) p 0) (Cm 0))) (Fin.ofNat 140 m)
  exact ⟨t, key a p t ht⟩
lemma OB (a : Sch u) (b : Rapid z) : 12 * Vc 0 u + Vc RH u + mu * ip u u + bil nM Am (co orb u) (co orb u) + 2 * ip z u - ip z (Rop z) ≤ Tr u := by
  obtain ⟨t, A⟩ := P0 a (co orb z); obtain ⟨th, sh, ep, _⟩ := f_sca; have d := f_dims
  --> t : ℕ → ℝ
  --> A : bil nX (Mt 0) (xi (co orb u) (co orb z) t) (xi (co orb u) (co orb z) t) ≤ par 0 0 * Tr u - 12 * Vc 0 u + par 0 1 * ip u u + (par 0 0 * par 0 3 + 12 * par 0 4) * Δ u
  --> th : 0 < theta;  sh : 0 < shift;  ep : 0 < eps;  right✝ : 0 < etaR
  --> d : 5 ≤ nM ∧ nM ≤ nU ∧ nU ≤ nN ∧ nM ≤ nS ∧ nS ≤ nN ∧ nU ≤ 256
  have F := psd_bil f_one (xi (co orb u) (co orb z) t)
  --> F : 0 ≤ bil nX (fun u w => ((Mt 0 u w + Mt 1 u w + Mt 2 u w + Mt 3 u w - if 0 ≤ u ∧ u < 0 + nM ∧ 0 ≤ w ∧ w < 0 + nM then Am (u - 0) (w - 0) else 0) + if 0 ≤ u ∧ u < 0 + nN ∧ 0 ≤ w ∧ w < 0 + nN then epsum * Numerics.dl (u - 0) (w - 0) else 0) + if nN ≤ u ∧ u < nN + nN ∧ nN ≤ w ∧ w < nN + nN then Rm (u - nN) (w - nN) + 2 * eps * Numerics.dl (u - nN) (w - nN) else 0) (xi (co orb u) (co orb z) t) (xi (co orb u) (co orb z) t)
  rw [bil_add, bil_add, bil_sub, bil_blk (by unfold nX; omega) Am _ (co orb u) (fun u h => by simp [xi, show u < nN by omega]),
    bil_blk (by unfold nX; omega) (fun a b => epsum * Numerics.dl a b) _ (co orb u) (fun u h => by simp [xi, h]), bil_blk (by unfold nX; omega) (fun a b => Rm a b + 2 * eps * Numerics.dl a b) _ (co orb z) (fun u h => by simp [xi, h])] at F
  --> F : 0 ≤ bil nX (fun u w => …) (xi (co orb u) (co orb z) t) (xi (co orb u) (co orb z) t) - bil nM Am (co orb u) (co orb u) + bil nN (fun a b => epsum * Numerics.dl a b) (co orb u) (co orb u) + bil nN (fun a b => Rm a b + 2 * eps * Numerics.dl a b) (co orb z) (co orb z)
  simp only [bil_add] at F
  rw [Mt_eq (i := 1) (by norm_num), Mt_eq (i := 2) (by norm_num), Mt_eq (i := 3) (by norm_num), show Hh 1 = Hh1 from rfl, show Hh 2 = Hh2 from rfl, show Hh 3 = Hh3 from rfl] at F
  unfold Hh2 Hh3 at F; simp only [Bm_eq, Nat.reduceEqDiff, if_true, if_false, bil_z, bil_add, bil_mul, ndl, bil_dl] at F
  generalize vm nX _ (Cm 1) = c1 at F; generalize vm nX _ (Cm 2) = c2 at F; generalize vm nX _ (Cm 3) = c3 at F
  --> c1 c2 c3 : ℕ → ℝ
  have B := piece1 a c1; have B' := mul_nonneg ze1.1.le (indexLE_zero.1 ze1.2 _ (a.sub (sch_wv c1)))
  --> B : (par 1 0 * (1 - par 1 2) * qq RH Ze1 0 fun x => u x - wv c1 x) + 2 * bil nN Hl1 c1 (co orb u) - bil nN Hh1 c1 c1 ≤ par 1 0 * Tr u - 1 * Vc RH u + par 1 1 * ip u u + (par 1 0 * par 1 3 + 1 * par 1 4) * Δ u
  --> B' : 0 ≤ par 1 0 * (1 - par 1 2) * qq RH Ze1 0 fun x => u x - wv c1 x
  have w2 := (sch_wv c2).rapid; have w3 := (sch_wv c3).rapid; have l6 := lin_hK (kK 6); have l10 := lin_hK (kK 10)
  --> w2 : Rapid (wv c2);  w3 : Rapid (wv c3);  l6 : Lin (hK (Kf 6));  l10 : Lin (hK (Kf 10))
  have C := dualK (m := fun ξ => theta * rel (P2 ξ) + shift) ((slow_rel.const_mul _).add (.const _)) (fun ξ => by have := (rel_spec (P2_nn ξ)).1; positivity) f_gw6 (fun ξ h => pw6 (P2_pos h)) (b.add w2) a
  --> C : 2 * ip (fun x => z x + wv c2 x) u ≤ Tm (fun ξ => theta * rel (P2 ξ) + shift) u u + ∑ k ∈ range (gn 6), gw 6 k * ip (fun x => z x + wv c2 x) (heat (gT 6 k) fun x => z x + wv c2 x)
  have K6 := ip_hK (kK 6) (b.add w2) (b.add w2); rw [Kf] at K6
  --> K6 : ip (fun x => z x + wv c2 x) (hK (Kf 6) fun x => z x + wv c2 x) = ∑ k ∈ range (gn 6), gw 6 k * ip (fun x => z x + wv c2 x) (heat (gT 6 k) fun x => z x + wv c2 x)
  rw [← K6, l6.bi.addsq b w2, r6.q l6, bip.addl b w2 a.rapid, onO.lcl a.rapid, Tm] at C; simp only [add_mul, mul_assoc theta] at C
  --> C : 2 * (ip z u + dt nN c2 (co orb u)) ≤ (∫ (ξ : Space), theta * (rel (P2 ξ) * inner ℝ (ft u ξ) (ft u ξ)) + shift * inner ℝ (ft u ξ) (ft u ξ)) + (ip z (hK (Kf 6) z) + 2 * ip (wv c2) (hK (Kf 6) z) + bil nN H6 c2 c2)
  rw [integral_add ((tint slow_rel a a).const_mul _) (tint (.const _) a a), integral_const_mul, integral_const_mul, parsS a.rapid a, ← Tm, ← Tr] at C
  --> C : 2 * (ip z u + dt nN c2 (co orb u)) ≤ theta * Tr u + shift * ip u u + …
  have C' := s6 eps ep c2 z b; grw [← le_abs_self] at C'
  --> C' : 2 * (ip (wv c2) (hK (Kf 6) z) - bil nN H6 c2 (co orb z)) ≤ eps * Δ z + 1 / eps * bil nN RR6 c2 c2
  have D {f} (r : Rapid f) : 0 ≤ ip f (hK (Kf 10) f) := by
    rw [ip_hK (kK 10) r r, Kf]; refine sum_nonneg fun k h => mul_nonneg (f_gw k (mem_range.1 h)) ?_
    --> k : ℕ;  h : k ∈ range (gn 10)  ⊢ 0 ≤ ip f (heat (gT 10 k) f)
    rcases (f_gt 10 (by norm_num) k (mem_range.1 h)).eq_or_lt with e | e
    --> e : 0 = gT 10 k
    rw [← e, heat_zero]; exact ip_nonneg _; rw [← Tm_heat e r r, Tm_sq]; /-> e : 0 < gT 10 k  ⊢ 0 ≤ ∫ (ξ : Space), rexp (-gT 10 k * P2 ξ) * ‖ft f ξ‖ ^ 2 -/ positivity
  have D := D (b.sub w3); rw [l10.bi.subsq b w3, r10.q l10] at D
  --> D : 0 ≤ ip z (hK (Kf 10) z) - 2 * ip (wv c3) (hK (Kf 10) z) + bil nN H10 c3 c3
  have D' := s10 eps ep c3 z b; grw [← neg_le_abs] at D'
  --> D' : 2 * -(ip (wv c3) (hK (Kf 10) z) - bil nN H10 c3 (co orb z)) ≤ eps * Δ z + 1 / eps * bil nN RR10 c3 c3
  rw [ip_R b b, show ip z (hK KF z) = ip z (hK (Kf 6) z) + ip z (hK (Kf 10) z) from bip.addr (l6.rap _ b) (l10.rap _ b) b]
  --> ⊢ … - (ip z (hK (Kf 6) z) + ip z (hK (Kf 10) z) + 2 * eps * ip z z + bil nN Rm (co orb z) (co orb z)) ≤ Tr u
  unfold mu; unfold epsum theta Δ at *; linear_combination F + A + B + B' + C + C' + D + D'
lemma R_pos (z) (b : Rapid z) : 0 ≤ ip z (Rop z) := by simpa [Tr, (bTm slow_rel).zr sch_z, Vc, ip, bil, co] using OB sch_z b
end Z
end
end

-- Module Cost
section
noncomputable section
namespace Z
open QM Finset Real
open Numerics hiding dl gm cf rad mom bet hcf hdD cx Bi
variable [Ok] {H : Config 2 → ℝ} {f g : Space → ℝ}
lemma rs0 (h : Rapid H) (y) : Rapid fun x => H ![x, y] := by simpa [up0] using rapid_up h ![0, y] 0
lemma rs1 (h : Rapid H) (x) : Rapid fun y => H ![x, y] := by simpa [up1] using rapid_up h ![x, 0] 1
def z0 (H : Config 2 → ℝ) (a : ℕ) (y : Space) : ℝ := ip (orb a) fun x => H ![x, y]
def z1 (H : Config 2 → ℝ) (b : ℕ) (x : Space) : ℝ := ip (orb b) fun y => H ![x, y]
lemma rz1 (h : Rapid H) (b) : Rapid (z1 H b) := rapid_int ((rapid_2 h).slow_mul ((rap_orb b).slow.comp (.snd .id)))
lemma rz0 (h : Rapid H) (b) : Rapid (z0 H b) := by
  have := rapid_int (((rapid_2 h).comp (.equiv (.prodComm ℝ Space Space))).slow_mul ((rap_orb b).slow.comp (.snd .id))); /-> this : Rapid fun x => ∫ (y : Space), orb b (x, y).2 * H ![((ContinuousLinearEquiv.prodComm ℝ Space Space) (x, y)).1, ((ContinuousLinearEquiv.prodComm ℝ Space Space) (x, y)).2] -/ exact this
lemma cz0 (h : Rapid H) (a b) : co orb (z0 H a) b = ip (tp (orb a) (orb b)) H := by
  rw [ip, (integral_two_particles (by fun_prop)).2]; simp only [co, ip, z0, ← integral_const_mul]; congr 1; funext y; congr 1; funext x; simp [tp]; /-> y x : Space  ⊢ orb b y * (orb a x * H ![x, y]) = orb a x * orb b y * H ![x, y] -/ ring
lemma cz1 (h : Rapid H) (a b) : co orb (z1 H b) a = ip (tp (orb a) (orb b)) H := by
  rw [ip, (integral_two_particles (by fun_prop)).1]; simp only [co, ip, z1, ← integral_const_mul]; /-> ⊢ ∫ (x : Space) (a_1 : Space), orb a x * (orb b a_1 * H ![x, a_1]) = ∫ (y : Space) (z : Space), tp (orb a) (orb b) ![y, z] * H ![y, z] -/ simp [tp, mul_assoc]
lemma fub (h : Rapid H) {G} (k : Rapid G) : Integrable (fun y => ip (fun x => H ![x, y]) fun x => G ![x, y]) ∧ ∫ y, (ip (fun x => H ![x, y]) fun x => G ![x, y]) = ip H G :=
  ⟨(rint (rapid_2 (h.mul_slow k.slow))).integral_prod_right, (integral_two_particles (h.mul_slow k.slow).integrable).2.symm⟩
lemma fubO {O} (o : Good O) (h : Rapid H) : Integrable (fun y => ip (fun x => H ![x, y]) (O fun x => H ![x, y])) ∧ ∫ y, ip (fun x => H ![x, y]) (O fun x => H ![x, y]) = ip H (app 0 O H) := by
  simpa [app, up0] using fub h (o.rapN 2 0 _ h)
lemma L1 (r : Rapid g) (y) : ip (fun x => g x + wv y x) (Rop fun x => g x + wv y x) ≤ ip g (hK KF g) + 3 * eps * ip g g + bil nN E1 (fun a => co orb g a + y a) (fun a => co orb g a + y a) + bil nN E2 y y - bil nN E3 (co orb g) (co orb g) := by
  have w := (sch_wv y).rapid; have l := lin_hK kF
  --> w : Rapid (wv y);  l : Lin (hK KF)
  have c : ∀ a < nN, co orb (fun x => g x + wv y x) a = co orb g a + y a := fun a h => by rw [co, bip.addr r w (rap_orb a), onO.colc h, co]
  have S := s11 eps f_sca.2.2.1 y g r; grw [← le_abs_self] at S
  --> S : 2 * (ip (wv y) (hK KF g) - bil nN H11 y (co orb g)) ≤ eps * Δ g + 1 / eps * bil nN RR11 y y
  rw [ip_R (r.add w) (r.add w), l.bi.addsq r w, bip.addsq r w, r11.q l, onO.lclc, onO.lcl r, bil_congr (fun _ _ _ _ => rfl) c c]
  --> ⊢ (ip g (hK KF g) + 2 * ip (wv y) (hK KF g) + bil nN H11 y y + 2 * eps * (ip g g + 2 * dt nN y (co orb g) + dt nN y y) + bil nN Rm (fun i => co orb g i + y i) fun i => co orb g i + y i) ≤ …
  unfold E1 E2 E3; simp only [bil_add, bil_mul, bil_addl, bil_addr]; simp only [ndl, bil_dl, bil_symm (r11.s l) (co orb g) y, dt_comm (co orb g) y]; unfold Δ at S; /-> S : … ≤ eps * (ip g g - dt nN (co orb g) (co orb g)) + 1 / eps * bil nN RR11 y y  ⊢ (long) -/ linarith
lemma ibil {ρ : ℕ → Space → ℝ} (r : ∀ a, Rapid (ρ a)) (n E) : Integrable (fun y => bil n E (ρ · y) (ρ · y)) ∧ ∫ y, bil n E (ρ · y) (ρ · y) = ∑ a ∈ range n, ∑ b ∈ range n, E a b * ip (ρ a) (ρ b) := by
  simp only [bil, mul_comm _ (E _ _), mul_assoc]; /-> ⊢ Integrable (fun y => ∑ x ∈ range n, ∑ x_1 ∈ range n, E x x_1 * (ρ x y * ρ x_1 y)) volume ∧ ∫ (y : Space), ∑ x ∈ range n, ∑ x_1 ∈ range n, E x x_1 * (ρ x y * ρ x_1 y) = … -/ exact ⟨by fun_prop, by isplit; /-> ⊢ ∑ x ∈ range n, ∑ x_1 ∈ range n, E x x_1 * ∫ (a : Space), ρ x a * ρ x_1 a = … -/ rfl⟩
lemma ibil2 {ρ τ : ℕ → Space → ℝ} (r : ∀ a, Rapid (ρ a)) (t : ∀ a, Rapid (τ a)) (D : Mat) (c : ∀ a < nN, ∀ b < nN, co orb (ρ a) b = D b a) (e : ∀ a, res nN orb (ρ a) = τ a) (E) :
    ∫ y, bil nN E (ρ · y) (ρ · y) = ∑ b ∈ range nN, bil nN E (D b) (D b) + ∫ y, bil nN E (τ · y) (τ · y) := by
  rw [(ibil r _ _).2, (ibil t _ _).2]; simp only [bil]; rw [← sc2]; simp only [← sum_add_distrib]
  --> ⊢ ∑ a ∈ range nN, ∑ b ∈ range nN, E a b * ip (ρ a) (ρ b) = ∑ x ∈ range nN, ∑ x_1 ∈ range nN, (∑ c ∈ range nN, D c x * E x x_1 * D c x_1 + E x x_1 * ip (τ x) (τ x_1))
  refine sum_congr rfl fun a x => sum_congr rfl fun b y => ?_
  --> a : ℕ;  x : a ∈ range nN;  b : ℕ;  y : b ∈ range nN
  --> ⊢ E a b * ip (ρ a) (ρ b) = ∑ c ∈ range nN, D c a * E a b * D c b + E a b * ip (τ a) (τ b)
  rw [← e, ← e, onO.resres (r a) (r b), dt, mul_sub, mul_sum, sum_congr rfl fun k z => show D k a * E a b * D k b = E a b * (co orb (ρ a) k * co orb (ρ b) k) by rw [mem_range] at *; rw [c a x k z, c b y k z]; ring]; /-> ⊢ E a b * ip (ρ a) (ρ b) = ∑ k ∈ range nN, E a b * (co orb (ρ a) k * co orb (ρ b) k) + (E a b * ip (ρ a) (ρ b) - ∑ i ∈ range nN, E a b * (co orb (ρ a) i * co orb (ρ b) i)) -/ ring
def FF (D : Mat) (x : Config 2) : ℝ := ∑ a ∈ range nN, ∑ b ∈ range nN, D b a * tp (orb a) (orb b) x
@[fun_prop] lemma rap_FF (D) : Rapid (FF D) := by unfold FF; /-> ⊢ Rapid fun x => ∑ a ∈ range nN, ∑ b ∈ range nN, D b a * tp (orb a) (orb b) x -/ fun_prop
lemma FF0 (D x y) : FF D ![x, y] = wv (fun a => wv (D · a) y) x := by simp only [FF, lc, sum_mul]; sc; simp [tp]; /-> x✝³ : ℕ;  x✝² : x✝³ ∈ range nN;  x✝¹ : ℕ;  x✝ : x✝¹ ∈ range nN  ⊢ D x✝¹ x✝³ * (orb x✝³ x * orb x✝¹ y) = D x✝¹ x✝³ * orb x✝¹ y * orb x✝³ x -/ ring
lemma FF1 (D x y) : FF D ![x, y] = wv (fun b => wv (D b) x) y := by simp only [FF, lc, sum_mul]; rw [sum_comm]; sc; simp [tp]; /-> x✝³ : ℕ;  x✝² : x✝³ ∈ range nN;  x✝¹ : ℕ;  x✝ : x✝¹ ∈ range nN  ⊢ D x✝³ x✝¹ * (orb x✝¹ x * orb x✝³ y) = D x✝³ x✝¹ * orb x✝¹ x * orb x✝³ y -/ ring
def ZI (i : ℕ) (x : Config 2) : ℝ := GI i x + FF (Yx i) x
@[fun_prop] lemma rap_ZI (i) : Rapid (ZI i) := by unfold ZI; /-> ⊢ Rapid fun x => GI i x + FF (Yx i) x -/ fun_prop
lemma ZI_lc (t x) : lc 25 t ZI x = lc 25 t GI x + FF (fun b => vm 25 t (Yx · b)) x := by
  simp only [lc, ZI, FF, vm, mul_add, sum_add_distrib, sum_mul, mul_sum, mul_assoc, sum_comm (t := range 25)]
lemma res_wv (c) : res nN orb (wv c) = fun _ => 0 := by funext x; rw [res, sub_eq_zero]; unfold wv; rw [lc, lc]; /-> x : Space  ⊢ ∑ a ∈ range nN, c a * orb a x = ∑ a ∈ range nN, co orb (lc nN c orb) a * orb a x -/ exact sum_congr rfl fun a h => by rw [co, onO.colc (mem_range.1 h)]
lemma res_le {ρ : ℕ → Space → ℝ} (r : ∀ a, Rapid (ρ a)) (t) : ip (res nN orb (lc 25 t ρ)) (res nN orb (lc 25 t ρ)) ≤ dt 25 t t * ∑ i ∈ range 25, (ip (ρ i) (ρ i) - ∑ b ∈ range nN, co orb (ρ i) b ^ 2) := by
  have R (a) := onO.rres (r a); rw [(lin_res onO).lc r]
  --> R : ∀ (a : ℕ), Rapid (res nN orb (ρ a))
  --> ⊢ ip (lc 25 t fun a => res nN orb (ρ a)) (lc 25 t fun a => res nN orb (ρ a)) ≤ …
  simp only [sq, ← dt.eq_1, ← onO.resres (r _) (r _)]
  --> ⊢ … ≤ dt 25 t t * ∑ x ∈ range 25, ip (res nN orb (ρ x)) (res nN orb (ρ x))
  rw [ip]; refine (integral_mono (g := fun x => dt 25 t t * ∑ i ∈ range 25, res nN orb (ρ i) x * res nN orb (ρ i) x) ((rapid_lc R).mul_slow (rapid_lc R).slow).integrable (by fun_prop) fun x => ?_).trans (by isplit; /-> ⊢ dt 25 t t * ∑ i ∈ range 25, ∫ (a : Space), res nN orb (ρ i) a * res nN orb (ρ i) a ≤ … -/ rfl)
  --> x : Space
  --> ⊢ lc 25 t (fun a => res nN orb (ρ a)) x * lc 25 t (fun a => res nN orb (ρ a)) x ≤ (fun x => dt 25 t t * ∑ i ∈ range 25, res nN orb (ρ i) x * res nN orb (ρ i) x) x
  simpa only [sq, lc, dt] using sum_mul_sq_le_sq_mul_sq (range 25) t fun i => res nN orb (ρ i) x
lemma rem1_le {a} (h : a < nN) (t) : ip (res nN orb (z0 (lc 25 t GI) a)) (res nN orb (z0 (lc 25 t GI) a)) ≤ dt 25 t t * rem1 a := by
  rw [show z0 (lc 25 t GI) a = lc 25 t fun i => z0 (GI i) a from funext fun y => bip.lcr (fun i => rs0 (rap_GI i) y) (rap_orb a)]
  --> ⊢ ip (res nN orb (lc 25 t fun i => z0 (GI i) a)) (res nN orb (lc 25 t fun i => z0 (GI i) a)) ≤ dt 25 t t * rem1 a
  refine (res_le (fun i => rz0 (rap_GI i) a) t).trans (le_of_eq (congrArg _ (sum_congr rfl fun i hi => ?_))); rw [mem_range] at hi
  --> i : ℕ;  hi : i < 25
  --> ⊢ ip (z0 (GI i) a) (z0 (GI i) a) - ∑ b ∈ range nN, co orb (z0 (GI i) a) b ^ 2 = Zn a (i % 5) (i / 5) - ∑ v185 ∈ range nN, Gx i v185 a ^ 2
  refine congrArg₂ (· - ·) ?_ (sum_congr rfl fun b hb => by rw [cz0 (rap_GI i), mGx hi h (mem_range.1 hb)])
  --> ⊢ ip (z0 (GI i) a) (z0 (GI i) a) = Zn a (i % 5) (i / 5)
  rw [← mZ h (by omega) (by omega), ← ip_sq]; congr 1; funext x; rw [z0, ip, ← integral_const_mul]; congr 2; funext y; simp [GI, gem, norm_sub_rev x]; /-> x y : Space  ⊢ orb a y * (ph (i / 5) y * ph (i % 5) x * gs (Kf 8) (‖y - x‖ ^ 2)) = ph (i % 5) x * (orb a y * ph (i / 5) y * gs (Kf 8) (‖y - x‖ ^ 2)) -/ ring
lemma rem2_le {a} (h : a < nN) (t) : ip (res nN orb (z1 (lc 25 t GI) a)) (res nN orb (z1 (lc 25 t GI) a)) ≤ dt 25 t t * rem2 a := …  -- left out, as it's much like another proof
lemma coG {a b} (x : a < nN) (y : b < nN) (t) : ip (tp (orb a) (orb b)) (lc 25 t GI) = vm 25 t (Gx · b) a := by
  rw [bip.lcr rap_GI (by fun_prop), dt, vm]; /-> ⊢ ∑ i ∈ range 25, t i * ip (tp (orb a) (orb b)) (GI i) = ∑ i ∈ range 25, t i * Gx i b a -/ exact sum_congr rfl fun i h => by rw [mGx (mem_range.1 h) x y]
lemma vmZ (t b a) : vm 25 t (Zx · b) a = vm 25 t (Gx · b) a + vm 25 t (Yx · b) a := by simp [vm, Zx, mul_add, sum_add_distrib]
lemma fgz {i b a} (h : i < 25) (y : b < nN) (x : a < nN) (z : fg i b (oc a) = 0) : Gx i b a = 0 ∧ Yx i b a = 0 := (f_fg i h b y a x).resolve_left (not_not.2 z)
lemma XA_eq : ∀ i < 25, ∀ k < 25, XA i k = GFG i k + 3 * eps * GG i k + ∑ b ∈ range nN, (bil nN E1 (Zx i b) (Zx k b) + bil nN E2 (Yx i b) (Yx k b) - bil nN E3 (Gx i b) (Gx k b)) + remS * dl i k := fun i hi k hk => by
  --> ⊢ XA i k = GFG i k + 3 * eps * GG i k + ∑ b ∈ range nN, (bil nN E1 (Zx i b) (Zx k b) + bil nN E2 (Yx i b) (Yx k b) - bil nN E3 (Gx i b) (Gx k b)) + remS * dl i k
  rw [XA, ndl]; refine congrArg₂ (· + ·) (congrArg₂ (· + ·) rfl (sum_congr rfl fun b y => ?_)) rfl
  --> b : ℕ;  y : b ∈ range nN
  --> ⊢ (∑ v198 ∈ range nN, if fg i b (oc v198) = 0 then 0 else Gx i b v198 * XP k b v198 + if v198 < nM ∨ b < nM then Yx i b v198 * XQ3 k b v198 else 0) = … - bil nN E3 (Gx i b) (Gx k b)
  simp only [bil, ← sum_add_distrib, ← sum_sub_distrib]; refine sum_congr rfl fun a x => ?_; rw [mem_range] at x y
  --> y : b < nN;  a : ℕ;  x : a < nN
  --> ⊢ (if fg i b (oc a) = 0 then 0 else Gx i b a * XP k b a + if a < nM ∨ b < nM then Yx i b a * XQ3 k b a else 0) = ∑ x ∈ range nN, (Zx i b a * E1 a x * Zx k b x + Yx i b a * E2 a x * Yx k b x - Gx i b a * E3 a x * Gx k b x)
  by_cases z : fg i b (oc a) = 0; /-> z : fg i b (oc a) = 0 -/ simp [z, Zx, fgz hi y x z]
  --> z : ¬fg i b (oc a) = 0
  have B (F : ℕ → ℝ) (h1 : ∀ c, E1 a c = 0 ∧ E2 a c = 0 ∧ E3 a c = 0 → F c = 0) (h2 : ∀ c, Gx k b c = 0 ∧ Yx k b c = 0 → F c = 0) : (if fg k b (oc a) = 0 then 0 else ∑ t ∈ range (oN (oc a)), F (om (oc a) t)) = ∑ c ∈ range nN, F c := by
    rw [obk x F fun c u n => h1 c ((f_patE a x c u).resolve_left n), ite_eq_right_iff]; refine fun z => (sum_eq_zero fun c u => ?_).symm
    --> z : fg k b (oc a) = 0;  c : ℕ;  u : c ∈ range nN  ⊢ F c = 0
    rw [mem_range] at u; /-> u : c < nN -/ exact (f_patE a x c u).elim (fun e => h2 c (fgz hk y u (e ▸ z))) (h1 c)
  rw [if_neg z, ite_eq_left_iff.2 fun n => by rw [not_or] at n; simp [Yx, n], XP, XQ3, XQ1, XQ2, ite_self, XQ, B (fun c => E1 a c * Zx k b c - E3 a c * Gx k b c) (by simp +contextual) (by simp +contextual [Zx]),
    B (fun c => E1 a c * Zx k b c + E2 a c * Yx k b c) (by simp +contextual) (by simp +contextual [Zx]), mul_sum, mul_sum, ← sum_add_distrib]
  --> ⊢ ∑ x ∈ range nN, (Gx i b a * (E1 a x * Zx k b x - E3 a x * Gx k b x) + Yx i b a * (E1 a x * Zx k b x + E2 a x * Yx k b x)) = …
  sc; unfold Zx; /-> x✝ : x✝¹ ∈ range nN  ⊢ Gx i b a * (E1 a x✝¹ * (Gx k b x✝¹ + Yx k b x✝¹) - E3 a x✝¹ * Gx k b x✝¹) + Yx i b a * (E1 a x✝¹ * (Gx k b x✝¹ + Yx k b x✝¹) + E2 a x✝¹ * Yx k b x✝¹) = (Gx i b a + Yx i b a) * E1 a x✝¹ * (Gx k b x✝¹ + Yx k b x✝¹) + Yx i b a * E2 a x✝¹ * Yx k b x✝¹ - Gx i b a * E3 a x✝¹ * Gx k b x✝¹ -/ ring
lemma costA (t) : ip (lc 25 t ZI) (app 0 Rop (lc 25 t ZI)) ≤ bil 25 XA t t := by
  have G : Rapid (lc 25 t GI) := rapid_lc rap_GI
  have d := f_dims
  --> d : 5 ≤ nM ∧ nM ≤ nU ∧ nU ≤ nN ∧ nM ≤ nS ∧ nS ≤ nN ∧ nU ≤ 256
  have ζ := rz0 G; have υ (a) := (sch_wv fun b => vm 25 t (Yx · b) a).rapid; have τ (a) := onO.rres (ζ a); have σ (a) := (ζ a).add (υ a)
  --> ζ : ∀ (b : ℕ), Rapid (z0 (lc 25 t GI) b)
  --> υ : ∀ (a : ℕ), Rapid (wv fun b => vm 25 t (fun x => Yx x b) a)
  --> τ : ∀ (a : ℕ), Rapid (res nN orb (z0 (lc 25 t GI) a))
  --> σ : ∀ (a : ℕ), Rapid fun x => z0 (lc 25 t GI) a x + wv (fun b => vm 25 t (fun x => Yx x b) a) x
  have A := fubO good_R (rapid_lc (n := 25) (c := t) rap_ZI); have B := fubO (good_hK kF) G; have C := fub G G
  --> A : Integrable (fun y => ip (fun x => lc 25 t ZI ![x, y]) (Rop fun x => lc 25 t ZI ![x, y])) volume ∧ ∫ (y : Space), ip (fun x => lc 25 t ZI ![x, y]) (Rop fun x => lc 25 t ZI ![x, y]) = ip (lc 25 t ZI) (app 0 Rop (lc 25 t ZI))
  --> B : Integrable (fun y => ip (fun x => lc 25 t GI ![x, y]) (hK KF fun x => lc 25 t GI ![x, y])) volume ∧ ∫ (y : Space), ip (fun x => lc 25 t GI ![x, y]) (hK KF fun x => lc 25 t GI ![x, y]) = ip (lc 25 t GI) (app 0 (hK KF) (lc 25 t GI))
  --> C : Integrable (fun y => ip (fun x => lc 25 t GI ![x, y]) fun x => lc 25 t GI ![x, y]) volume ∧ (∫ (y : Space), ip (fun x => lc 25 t GI ![x, y]) fun x => lc 25 t GI ![x, y]) = ip (lc 25 t GI) (lc 25 t GI)
  have i0 := B.1.fun_add (C.1.const_mul (3 * eps)); have i1 := (ibil σ nN E1).1; have i2 := (ibil υ nN E2).1; have i3 := (ibil ζ nN E3).1
  --> i0 : Integrable (fun i => ip (fun x => lc 25 t GI ![x, i]) (hK KF fun x => lc 25 t GI ![x, i]) + 3 * eps * ip (fun x => lc 25 t GI ![x, i]) fun x => lc 25 t GI ![x, i]) volume
  --> i1 : Integrable (fun y => bil nN E1 (fun x => z0 (lc 25 t GI) x y + wv (fun b => vm 25 t (fun x => Yx x b) x) y) fun x => z0 (lc 25 t GI) x y + wv (fun b => vm 25 t (fun x => Yx x b) x) y) volume
  --> i2 : Integrable (fun y => bil nN E2 (fun x => wv (fun b => vm 25 t (fun x => Yx x b) x) y) fun x => wv (fun b => vm 25 t (fun x => Yx x b) x) y) volume
  --> i3 : Integrable (fun y => bil nN E3 (fun x => z0 (lc 25 t GI) x y) fun x => z0 (lc 25 t GI) x y) volume
  rw [← A.2]; refine (integral_mono A.1 (((i0.fun_add i1).fun_add i2).sub i3) fun y => by simp only [ZI_lc, FF0]; exact L1 (rs0 G y) _).trans ?_
  rw [integral_sub' ((i0.fun_add i1).fun_add i2) i3, integral_add (i0.fun_add i1) i2, integral_add i0 i1, integral_add B.1 (C.1.const_mul _), integral_const_mul, B.2, C.2,
    ibil2 ζ τ (fun b => vm 25 t (Gx · b)) (fun a x b y => by rw [cz0 G, coG x y]) (fun _ => rfl),
    ibil2 υ (fun _ => .zero) (fun b => vm 25 t (Yx · b)) (fun a x b y => onO.colc y) (fun _ => res_wv _),
    ibil2 σ τ (fun b => vm 25 t (Zx · b)) (fun a x b y => by rw [co, bip.addr (ζ a) (υ a) (rap_orb b), onO.colc y, ← co, cz0 G, coG x y, vmZ]) (fun a => by simpa [res_wv] using (lin_res onO).lin 1 _ _ (ζ a) (υ a)),
    (lin_app (good_hK kF) (lin_hK kF) 0).bi.lclc rap_GI rap_GI, bip.lclc rap_GI rap_GI, bil_cg fun _ x _ y => mGF x y, bil_cg fun _ x _ y => (mGG x y).1, bil_cg XA_eq]
  have j1 := (ibil τ nN E1).1; have j3 := (ibil τ nN E3).1
  --> j1 : Integrable (fun y => bil nN E1 (fun x => res nN orb (z0 (lc 25 t GI) x) y) fun x => res nN orb (z0 (lc 25 t GI) x) y) volume
  --> j3 : Integrable (fun y => bil nN E3 (fun x => res nN orb (z0 (lc 25 t GI) x) y) fun x => res nN orb (z0 (lc 25 t GI) x) y) volume
  --> ⊢ (long)
  have R := integral_mono (g := fun y => ∑ a ∈ range nS, Lam a * res nN orb (z0 (lc 25 t GI) a) y ^ 2) (j1.sub j3) (by fun_prop) fun y => by
    --> y : Space
    --> ⊢ ((fun y => bil nN E1 (fun x => res nN orb (z0 (lc 25 t GI) x) y) fun x => res nN orb (z0 (lc 25 t GI) x) y) - fun y => bil nN E3 (fun x => res nN orb (z0 (lc 25 t GI) x) y) fun x => res nN orb (z0 (lc 25 t GI) x) y) y ≤ (fun y => ∑ a ∈ range nS, Lam a * res nN orb (z0 (lc 25 t GI) a) y ^ 2) y
    have := psd_bil f_Lam fun a => res nN orb (z0 (lc 25 t GI) a) y
    --> this : 0 ≤ bil nN (fun a b => (if a = b then if a < nS then Lam a else 0 else 0) - (Rm a b - eps * Numerics.dl a b)) (fun a => res nN orb (z0 (lc 25 t GI) a) y) fun a => res nN orb (z0 (lc 25 t GI) a) y
    rw [bil_sub, bil_diag] at this; simp only [ite_mul, zero_mul, sum_lt (show nS ≤ nN by omega), bil_sub, bil_mul] at this
    --> this : 0 ≤ ∑ i ∈ range nS, Lam i * res nN orb (z0 (lc 25 t GI) i) y ^ 2 - ((bil nN Rm … …) - eps * bil nN Numerics.dl (fun a => res nN orb (z0 (lc 25 t GI) a) y) fun a => res nN orb (z0 (lc 25 t GI) a) y)
    unfold E1 E3; simp only [Pi.sub_apply, bil_add, bil_mul]; /-> ⊢ (((bil nN H11 … …) + 2 * eps * bil nN Numerics.dl … …) + bil nN Rm (fun x => res nN orb (z0 (lc 25 t GI) x) y) fun x => res nN orb (z0 (lc 25 t GI) x) y) - ((bil nN H11 (fun x => res nN orb (z0 (lc 25 t GI) x) y) fun x => res nN orb (z0 (lc 25 t GI) x) y) + 3 * eps * bil nN Numerics.dl (fun x => res nN orb (z0 (lc 25 t GI) x) y) fun x => res nN orb (z0 (lc 25 t GI) x) y) ≤ … -/ linarith
  --> R : ∫ (x : Space), ((fun y => bil nN E1 (fun x => res nN orb (z0 (lc 25 t GI) x) y) fun x => res nN orb (z0 (lc 25 t GI) x) y) - fun y => bil nN E3 (fun x => res nN orb (z0 (lc 25 t GI) x) y) fun x => res nN orb (z0 (lc 25 t GI) x) y) x ≤ ∫ (x : Space), ∑ a ∈ range nS, Lam a * res nN orb (z0 (lc 25 t GI) a) x ^ 2
  --> ⊢ (long)
  rw [integral_sub' j1 j3, integral_finsetSum _ fun a _ => ((τ a).pow 2).integrable.const_mul _] at R; simp only [integral_const_mul, ip_sq] at R
  --> R : ((∫ (a : Space), bil nN E1 (fun x => res nN orb (z0 (lc 25 t GI) x) a) fun x => res nN orb (z0 (lc 25 t GI) x) a) - ∫ (a : Space), bil nN E3 (fun x => res nN orb (z0 (lc 25 t GI) x) a) fun x => res nN orb (z0 (lc 25 t GI) x) a) ≤ ∑ x ∈ range nS, Lam x * ip (res nN orb (z0 (lc 25 t GI) x)) (res nN orb (z0 (lc 25 t GI) x))
  --> ⊢ (long)
  have R' := R.trans (sum_le_sum fun a h => mul_le_mul_of_nonneg_left (rem1_le (by rw [mem_range] at h; omega) t) (f_Lam0 a (mem_range.1 h)))
  --> R' : ((∫ (a : Space), bil nN E1 (fun x => res nN orb (z0 (lc 25 t GI) x) a) fun x => res nN orb (z0 (lc 25 t GI) x) a) - ∫ (a : Space), bil nN E3 (fun x => res nN orb (z0 (lc 25 t GI) x) a) fun x => res nN orb (z0 (lc 25 t GI) x) a) ≤ ∑ i ∈ range nS, Lam i * (dt 25 t t * rem1 i)
  --> ⊢ (long)
  simp only [mul_left_comm _ (dt 25 t t), ← mul_sum] at R'; rw [← remS] at R'
  --> R' : … ≤ dt 25 t t * remS  ⊢ (long)
  simp only [bil_vm, bil_add, bil_sub, bil_mul, bil_sum, bil_dl, sum_add_distrib, sum_sub_distrib, show bil nN E2 (fun _ => 0) (fun _ => 0) = 0 by simp [bil], integral_zero]; linarith
lemma costI (t) : ip (app 1 (Pj 5 orb) (lc 25 t ZI)) (app 0 Rop (app 1 (Pj 5 orb) (lc 25 t ZI))) ≤ bil 25 XI t t := by
  have G : Rapid (lc 25 t GI) := rapid_lc rap_GI
  have Zr : Rapid (lc 25 t ZI) := rapid_lc rap_ZI
  have d : 5 ≤ nN := by have := f_dims; /-> this : 5 ≤ nM ∧ nM ≤ nU ∧ nU ≤ nN ∧ nM ≤ nS ∧ nS ≤ nN ∧ nU ≤ 256 -/ omega
  have o := onO.mono d; have ep := f_sca.2.2.1
  --> o : ON 5 orb;  ep : 0 < eps
  have e (y) : (fun x => app 1 (Pj 5 orb) (lc 25 t ZI) ![x, y]) = lc 5 (orb · y) (z1 (lc 25 t ZI)) := by funext x; simp only [app, Pj, up1]; rw [lc, lc]; sc; /-> x : Space;  x✝¹ : ℕ;  x✝ : x✝¹ ∈ range 5  ⊢ co orb (fun y_1 => lc 25 t ZI ![![x, y] 0, y_1]) x✝¹ * orb x✝¹ (![x, y] 1) = orb x✝¹ y * z1 (lc 25 t ZI) x✝¹ x -/ exact mul_comm ..
  rw [← (fubO good_R ((good_Pj o).rapN 2 1 _ Zr)).2]; simp only [e, lin_R.bi.lclc (rz1 Zr) (rz1 Zr)]; rw [(ibil rap_orb _ _).2]
  --> ⊢ ∑ a ∈ range 5, ∑ b ∈ range 5, ip (z1 (lc 25 t ZI) a) (Rop (z1 (lc 25 t ZI) b)) * ip (orb a) (orb b) ≤ bil 25 XI t t
  have X (E : Mat) (p : ∀ a < nN, ∀ b < nN, oc b ≠ oc a → E a b = 0) {i k} (hi : i < 25) : ∑ b ∈ range 5, ∑ a ∈ range nN, (if fg i b (oc a) = 0 then 0 else Zx i b a * ∑ t ∈ range (oN (oc a)), E a (om (oc a) t) * Zx k b (om (oc a) t)) = ∑ b ∈ range 5, bil nN E (Zx i b) (Zx k b) := by
    refine sum_congr rfl fun b y => ?_; rw [bil]; refine sum_congr rfl fun a x => ?_; rw [mem_range] at x y
    --> b : ℕ;  y : b < 5;  a : ℕ;  x : a < nN
    --> ⊢ (if fg i b (oc a) = 0 then 0 else …) = ∑ j ∈ range nN, Zx i b a * E a j * Zx k b j
    split_ifs with z; /-> z : fg i b (oc a) = 0  ⊢ 0 = ∑ j ∈ range nN, Zx i b a * E a j * Zx k b j -/ simp [Zx, fgz (b := b) hi (by omega) x z]
    --> z : ¬fg i b (oc a) = 0
    --> ⊢ Zx i b a * ∑ t ∈ range (oN (oc a)), E a (om (oc a) t) * Zx k b (om (oc a) t) = ∑ j ∈ range nN, Zx i b a * E a j * Zx k b j
    rw [obk x (fun c => E a c * Zx k b c) fun c u n => by simp [p a x c u n]]; /-> ⊢ Zx i b a * ∑ b_1 ∈ range nN, E a b_1 * Zx k b b_1 = ∑ j ∈ range nN, Zx i b a * E a j * Zx k b j -/ simp only [mul_sum, mul_assoc]
  rw [bil_cg (A := XI) fun i hi k _ => by rw [XI, X E1 (fun a x b y n => ((f_patE a x b y).resolve_left n).1) hi, X E2 (fun a x b y n => ((f_patE a x b y).resolve_left n).2.1) hi]]
  --> ⊢ … ≤ bil 25 (fun i k => ∑ b ∈ range 5, bil nN E1 (Zx i b) (Zx k b) + ∑ b ∈ range 5, bil nN E2 (Zx i b) (Zx k b) + remI * Numerics.dl i k) t t
  simp only [bil_add, bil_mul, bil_sum, ndl, bil_dl, remI]; rw [mul_sum, sum_mul]; simp only [← sum_add_distrib, ← bil_vm]; refine sum_le_sum fun b hb => ?_
  --> b : ℕ;  hb : b ∈ range 5
  --> ⊢ ∑ b_1 ∈ range 5, ip (z1 (lc 25 t ZI) b) (Rop (z1 (lc 25 t ZI) b_1)) * ip (orb b) (orb b_1) ≤ bil nN E1 (vm 25 t fun i => Zx i b) (vm 25 t fun i => Zx i b) + bil nN E2 (vm 25 t fun i => Zx i b) (vm 25 t fun i => Zx i b) + (Fmax + 3 * eps) * rem2 b * dt 25 t t
  have y : b < nN := by rw [mem_range] at hb; /-> hb : b < 5 -/ omega
  rw [sum_congr rfl fun c hc => by rw [o.on b (mem_range.1 hb) c (mem_range.1 hc)]]; simp only [dl, mul_ite, mul_one, mul_zero, sum_ite_eq, hb, if_true]
  --> ⊢ ip (z1 (lc 25 t ZI) b) (Rop (z1 (lc 25 t ZI) b)) ≤ …
  have τ := onO.rres (rz1 G b)
  --> τ : Rapid (res nN orb (z1 (lc 25 t GI) b))
  rw [show z1 (lc 25 t ZI) b = fun x => res nN orb (z1 (lc 25 t GI) b) x + wv (vm 25 t (Zx · b)) x from funext fun x => by
    --> x : Space  ⊢ z1 (lc 25 t ZI) b x = res nN orb (z1 (lc 25 t GI) b) x + wv (vm 25 t fun x => Zx x b) x
    rw [z1]; simp only [ZI_lc, FF1]; rw [bip.addr (rs1 G x) (sch_wv _).rapid (rap_orb b), onO.colc y, res, sub_add_eq_add_sub, add_sub_assoc]; refine congrArg₂ (· + ·) rfl ?_
    --> ⊢ wv (vm 25 t fun x => Yx x b) x = wv (vm 25 t fun x => Zx x b) x - lc nN (co orb (z1 (lc 25 t GI) b)) orb x
    unfold wv; rw [lc, lc, lc, ← sum_sub_distrib]; refine sum_congr rfl fun a h => ?_; rw [cz1 G, coG (mem_range.1 h) y, vmZ]; /-> a : ℕ;  h : a ∈ range nN  ⊢ vm 25 t (fun x => Yx x b) a * orb a x = (vm 25 t (fun x => Gx x b) a + vm 25 t (fun x => Yx x b) a) * orb a x - vm 25 t (fun x => Gx x b) a * orb a x -/ ring]
  --> ⊢ ip (fun x => res nN orb (z1 (lc 25 t GI) b) x + wv (vm 25 t fun x => Zx x b) x) (Rop fun x => res nN orb (z1 (lc 25 t GI) b) x + wv (vm 25 t fun x => Zx x b) x) ≤ …
  have c : ∀ a < nN, co orb (res nN orb (z1 (lc 25 t GI) b)) a = 0 := fun a h => onO.cores (rz1 G b) h
  have c' (a h) : _ + vm 25 t (Zx · b) a = vm 25 t (Zx · b) a := add_eq_right.2 (c a h)
  --> c' : ∀ a < nN, co orb (res nN orb (z1 (lc 25 t GI) b)) a + vm 25 t (fun x => Zx x b) a = vm 25 t (fun x => Zx x b) a
  have R := rem2_le y t; generalize res nN orb _ = g at *
  --> g : Space → ℝ;  τ : Rapid g;  c : ∀ a < nN, co orb g a = 0
  --> c' : ∀ a < nN, co orb g a + vm 25 t (fun x => Zx x b) a = vm 25 t (fun x => Zx x b) a
  --> R : ip g g ≤ dt 25 t t * rem2 b
  --> ⊢ ip (fun x => g x + wv (vm 25 t fun x => Zx x b) x) (Rop fun x => g x + wv (vm 25 t fun x => Zx x b) x) ≤ …
  have F (s) : Kf s (fun t => ip g (heat t g)) ≤ (∑ k ∈ range (gn s), |gw s k|) * ip g g := by
    rw [Kf, sum_mul]; refine sum_le_sum fun k _ => (le_abs_self _).trans ?_; rw [abs_mul]; /-> k : ℕ;  x✝ : k ∈ range (gn s)  ⊢ |gw s k| * |ip g (heat (gT s k) g)| ≤ |gw s k| * ip g g -/ grw [heat_le1 τ]
  grw [L1 τ]; rw [bil_congr (fun _ _ _ _ => rfl) c c, bil_congr (fun _ _ _ _ => rfl) c' c', ip_hK kF τ τ, KF, show bil nN E3 (fun _ => 0) (fun _ => 0) = 0 by simp [bil]]
  --> ⊢ ((Kf 6 fun t => ip g (heat t g)) + Kf 10 fun t => ip g (heat t g)) + 3 * eps * ip g g + bil nN E1 (vm 25 t fun x => Zx x b) (vm 25 t fun x => Zx x b) + bil nN E2 (vm 25 t fun x => Zx x b) (vm 25 t fun x => Zx x b) - 0 ≤ …
  have := mul_le_mul_of_nonneg_left R (show 0 ≤ Fmax + 3 * eps by unfold Fmax; /-> ⊢ 0 ≤ ∑ v192 ∈ range (gn 6), |gw 6 v192| + ∑ v193 ∈ range (gn 10), |gw 10 v193| + 3 * eps -/ positivity)
  --> this : (Fmax + 3 * eps) * ip g g ≤ (Fmax + 3 * eps) * (dt 25 t t * rem2 b)
  unfold Fmax at *; /-> this : (∑ v192 ∈ range (gn 6), |gw 6 v192| + ∑ v193 ∈ range (gn 10), |gw 10 v193| + 3 * eps) * ip g g ≤ (∑ v192 ∈ range (gn 6), |gw 6 v192| + ∑ v193 ∈ range (gn 10), |gw 10 v193| + 3 * eps) * (dt 25 t t * rem2 b)  ⊢ … ≤ … + (∑ v192 ∈ range (gn 6), |gw 6 v192| + ∑ v193 ∈ range (gn 10), |gw 10 v193| + 3 * eps) * rem2 b * dt 25 t t -/ linarith [F 6, F 10]
end Z
end
end

-- Module Baz
section
noncomputable section
namespace Z
open QM Finset Real
open Numerics hiding dl gm cf rad mom bet hcf hdD cx Bi
variable [Ok] {u : Config 2 → ℝ}
def pe2 (w : ℕ) := tp (orb (w / nM)) (orb (w % nM))
@[fun_prop] lemma rap_pe2 (w) : Rapid (pe2 w) := by unfold pe2; /-> ⊢ Rapid (tp (orb (w / nM)) (orb (w % nM))) -/ fun_prop
def cI (i : ℕ) := lc nP (Cu i) pe2
@[fun_prop] lemma rap_cI (i) : Rapid (cI i) := rapid_lc rap_pe2
lemma wlt {w} (h : w < nP) : w / nM < nN ∧ w % nM < nN := by
  have := f_dims; have := Nat.div_lt_of_lt_mul (show w < nM * nM from h); have := Nat.mod_lt w (show nM > 0 by omega); /-> this✝¹ : 5 ≤ nM ∧ nM ≤ nU ∧ nU ≤ nN ∧ nM ≤ nS ∧ nS ≤ nN ∧ nU ≤ 256;  this✝ : w / nM < nM;  this : w % nM < nM -/ omega
lemma onP : ON nP pe2 := ⟨rap_pe2, fun a x b y => by
  --> ⊢ ip (pe2 a) (pe2 b) = dl a b
  rw [ip, (integral_two_particles (by fun_prop)).1]; simp only [pe2, tp, Matrix.cons_val_zero, Matrix.cons_val_one, mul_mul_mul_comm (orb (a / nM) _) (orb (a % nM) _), integral_const_mul, integral_mul_const]
  --> ⊢ (∫ (a_1 : Space), orb (a / nM) a_1 * orb (b / nM) a_1) * ∫ (a_1 : Space), orb (a % nM) a_1 * orb (b % nM) a_1 = dl a b
  rw [← ip, ← ip, onO.on _ (wlt x).1 _ (wlt y).1, onO.on _ (wlt x).2 _ (wlt y).2]; /-> ⊢ dl (a / nM) (b / nM) * dl (a % nM) (b % nM) = dl a b -/ simp only [dl, ite_zero_mul_ite_zero, mul_one, ← Nat.ext_div_mod_iff]⟩
lemma kapb (r : Rapid u) : dt 25 (co cI u) (co cI u) ≤ kap * ip u u := by
  have Y := ip_young f_lk.2 r (rapid_lc (n := 25) (c := co cI u) rap_cI)
  --> Y : 2 * ip u (lc 25 (co cI u) cI) ≤ kap * ip u u + 1 / kap * ip (lc 25 (co cI u) cI) (lc 25 (co cI u) cI)
  have P := psd_bil f_kap (co cI u); rw [bil_sub, bil_mul, ndl, bil_dl, sub_nonneg] at P
  --> P : bil 25 (fun i k => ∑ v205 ∈ range nP, Cu i v205 * Cu k v205) (co cI u) (co cI u) ≤ kap * dt 25 (co cI u) (co cI u)
  rw [bip.lclc rap_cI rap_cI, ip_comm, bip.lcl rap_cI r] at Y; simp only [show ∀ a b, ip (cI a) (cI b) = _ from fun a b => onP.lclc] at Y
  --> Y : (2 * dt 25 (co cI u) fun a => ip (cI a) u) ≤ kap * ip u u + 1 / kap * bil 25 (fun a b => dt nP (Cu a) (Cu b)) (co cI u) (co cI u)
  have := mul_le_mul_of_nonneg_left P (one_div_pos.2 f_lk.2).le; rw [← mul_assoc, one_div_mul_cancel f_lk.2.ne'] at this
  --> this : 1 / kap * bil 25 (fun i k => ∑ v205 ∈ range nP, Cu i v205 * Cu k v205) (co cI u) (co cI u) ≤ 1 * dt 25 (co cI u) (co cI u)
  simp only [dt, co] at *; /-> P : … ≤ kap * ∑ i ∈ range 25, ip (cI i) u * ip (cI i) u;  Y : 2 * ∑ i ∈ range 25, ip (cI i) u * ip (cI i) u ≤ kap * ip u u + 1 / kap * bil 25 (fun a b => ∑ i ∈ range nP, Cu a i * Cu b i) (co cI u) (co cI u);  this : … ≤ 1 * ∑ i ∈ range 25, ip (cI i) u * ip (cI i) u  ⊢ ∑ i ∈ range 25, ip (cI i) u * ip (cI i) u ≤ kap * ip u u -/ linarith
lemma W0_eq : ∀ u < nP, ∀ w < nP, W0 u w = 2 * Ri u w - bil nP rho (Ri u) (Ri w) := by
  have z {u w} (n : pc w ≠ pc u) : Ri u w = 0 := if_neg n
  have B (F : Mat) {u w} (x : u < nP) (p : ∀ a < nP, pc a ≠ pc w → F w a = 0) : (if pc w = pc u then ∑ t ∈ range (pz (pc u)), Ri u (pm (pc u) t) * F w (pm (pc u) t) else 0) = ∑ a ∈ range nP, Ri u a * F w a := by
    rw [bucket f_pb1 f_pb2 (f_pb1 u x).1 (fun a => Ri u a * F w a) fun a _ n => by simp [z n], ite_eq_left_iff]; refine fun n => (sum_eq_zero fun a h => ?_).symm
    --> n : ¬pc w = pc u;  a : ℕ;  h : a ∈ range nP  ⊢ Ri u a * F w a = 0
    by_cases e : pc a = pc u; rw [p a (mem_range.1 h) (by omega), mul_zero]; /-> e : ¬pc a = pc u -/ simp [z e]
  intro u x w y; rw [W0]; simp only [lz]; rw [B RiR x fun a _ n => if_neg n, bil]; refine congrArg _ (sum_congr rfl fun a h => ?_)
  --> u : ℕ;  x : u < nP;  w : ℕ;  y : w < nP;  a : ℕ;  h : a ∈ range nP
  --> ⊢ Ri u a * RiR w a = ∑ j ∈ range nP, Ri u a * rho a j * Ri w j
  rw [RiR]; simp only [lz]; rw [B rho y fun b k n => (f_patR a (mem_range.1 h) b k).resolve_left n, mul_sum]; sc; /-> x✝ : x✝¹ ∈ range nP  ⊢ Ri u a * (Ri w x✝¹ * rho a x✝¹) = Ri u a * rho a x✝¹ * Ri w x✝¹ -/ ring
def fI (i : ℕ) := lc nP (fun w => fiN i (w / nM) (w % nM)) pe2
@[fun_prop] lemma rap_fI (i) : Rapid (fI i) := rapid_lc rap_pe2
lemma baz (r : Rapid u) : bil nP W1 (co pe2 u) (co pe2 u) + 4 * dt 25 (co cI u) (co fI u) + 4 * dt 25 (co cI u) (co GI u) + 2 * bil 25 Xd (co cI u) (co cI u) - etaR * ip u u ≤ ∫ x, 1 / ‖x 0 - x 1‖ * u x ^ 2 := by
  have l : Lin Rh := .mul (slow_gs (kK 7) (by fun_prop))
  have A (d t) := integral_mono_ae (μ := volume) (f := fun x => 2 * ((lc nP d pe2 x + 2 * lc 25 t GI x) * u x)) (g := fun x => 1 / ‖x 0 - x 1‖ * u x ^ 2 + etaR * (u x * u x) + (lc nP d pe2 x + 2 * lc 25 t GI x) * Rh (fun x => lc nP d pe2 x + 2 * lc 25 t GI x) x)
  have hx : ∀ i, co cI u i = dt nP (Cu i) (co pe2 u) := fun i => onP.lcl r
  have hf : co fI u = fun i => dt nP (fun w => fiN i (w / nM) (w % nM)) (co pe2 u) := funext fun i => onP.lcl r
  have hl (d) : ip (lc nP d pe2) u = _ := onP.lcl r
  --> hl : ∀ (d : ℕ → ℝ), ip (lc nP d pe2) u = dt nP d (co pe2 u)
  generalize co cI u = t at *; generalize co pe2 u = x at *
  --> t x : ℕ → ℝ;  hf : co fI u = fun i => dt nP (fun w => fiN i (w / nM) (w % nM)) x
  --> hl : ∀ (d : ℕ → ℝ), ip (lc nP d pe2) u = dt nP d x;  hx : ∀ (i : ℕ), t i = dt nP (Cu i) x
  --> ⊢ bil nP W1 x x + 4 * dt 25 t (co fI u) + 4 * dt 25 t (co GI u) + 2 * bil 25 Xd t t - etaR * ip u u ≤ …
  let b := vm 25 t Bu; let y := fun w => x w - 2 * b w; let d := vm nP y Ri
  have r1 : Rapid (lc nP d pe2) := rapid_lc rap_pe2
  have r2 : Rapid (lc 25 t GI) := rapid_lc rap_GI
  have r3 := r2.const_mul 2; have g := r1.add r3; have i := (g.mul_slow (l.rap _ g).slow).integrable
  --> r3 : Rapid fun x => 2 * lc 25 t GI x;  g : Rapid fun x => lc nP d pe2 x + 2 * lc 25 t GI x
  --> i : Integrable (fun x => (lc nP d pe2 x + 2 * lc 25 t GI x) * Rh (fun x => lc nP d pe2 x + 2 * lc 25 t GI x) x) volume
  replace A := A d t (by fun_prop) (.fun_add (by fun_prop) i) (by filter_upwards [ae_distinct] with x h using pw7 (norm_sub_pos_iff.2 (h 0 1 (by decide))) _ _)
  --> A : ∫ (x : Config 2), 2 * ((lc nP d pe2 x + 2 * lc 25 t GI x) * u x) ≤ ∫ (x : Config 2), 1 / ‖x 0 - x 1‖ * u x ^ 2 + etaR * (u x * u x) + (lc nP d pe2 x + 2 * lc 25 t GI x) * Rh (fun x => lc nP d pe2 x + 2 * lc 25 t GI x) x
  rw [integral_add (by fun_prop) i, integral_add (by fun_prop) (by fun_prop), integral_const_mul, integral_const_mul, ← ip.eq_1 u u, ← ip.eq_1 _ u, ← ip.eq_1 _ (Rh _), l.bi.addsq r1 r3, bip.addl r1 r3 r, bip.mull _ r2 r, hl, bip.lcl rap_GI r,
    l.bi.mull _ r2 r1, l.bi.mull _ r2 r3, l.bi.mulr _ r2 r2, l.bi.lclc rap_GI rap_GI, l.bi.lclc rap_pe2 rap_pe2, bil_cg fun _ x _ y => (mGG x y).2,
    bil_cg (A := fun a b => ip (pe2 a) (Rh (pe2 b))) (B := rho) fun a x b y => mVR (wlt x).1 (wlt y).1 (wlt x).2 (wlt y).2] at A
  --> A : 2 * (dt nP d x + 2 * dt 25 t fun a => ip (GI a) u) ≤ (∫ (a : Config 2), 1 / ‖a 0 - a 1‖ * u a ^ 2) + etaR * ip u u + (bil nP rho d d + 2 * (2 * ip (lc 25 t GI) (Rh (lc nP d pe2))) + 2 * (2 * bil 25 GrG t t))
  have X : ip (lc 25 t GI) (Rh (lc nP d pe2)) = dt nP d b := by
    rw [l.sym _ _ r2 r1, l.bi.lcl rap_pe2 r2]; unfold dt; refine sum_congr rfl fun w h => congrArg₂ (· * ·) rfl ((l.bi.lcr rap_GI (rap_pe2 w)).trans ?_)
    --> w : ℕ;  h : w ∈ range nP  ⊢ (dt 25 t fun a => ip (pe2 w) (Rh (GI a))) = b w
    exact sum_congr rfl fun i k => congrArg₂ (· * ·) rfl (mBx (mem_range.1 k) (wlt (mem_range.1 h)).1 (wlt (mem_range.1 h)).2)
  have Y : bil nP W0 y y = 2 * (dt nP d x - 2 * dt nP d b) - bil nP rho d d := by
    rw [bil_cg W0_eq, bil_sub, bil_mul, ← bil_vm, bil_dt (A := Ri)]; change 2 * dt nP d y - bil nP rho d d = _; /-> ⊢ 2 * dt nP d y - bil nP rho d d = 2 * (dt nP d x - 2 * dt nP d b) - bil nP rho d d -/ simp only [y, dt, mul_sub, sum_sub_distrib, mul_left_comm _ (2 : ℝ), ← mul_sum]
  have Y' : bil nP W0 y y = bil nP W0 x x - 2 * (bil nP W0 b x + bil nP W0 x b) + 4 * bil nP W0 b b := by simp only [y, bil, mul_sum, ← sum_add_distrib, ← sum_sub_distrib]; sc; /-> x✝³ : ℕ;  x✝² : x✝³ ∈ range nP;  x✝¹ : ℕ;  x✝ : x✝¹ ∈ range nP  ⊢ (x x✝³ - 2 * b x✝³) * W0 x✝³ x✝¹ * (x x✝¹ - 2 * b x✝¹) = x x✝³ * W0 x✝³ x✝¹ * x x✝¹ - 2 * (b x✝³ * W0 x✝³ x✝¹ * x x✝¹ + x x✝³ * W0 x✝³ x✝¹ * b x✝¹) + 4 * (b x✝³ * W0 x✝³ x✝¹ * b x✝¹) -/ ring
  have B (v) : dt nP (vm 25 t BW) v = bil nP W0 b v + bil nP W0 v b := by
    rw [show vm 25 t BW = vm nP b fun u w => W0 u w + W0 w u from funext fun w => (dt_vml 25 t Bu).symm, ← bil_dt, bil_add]; refine congrArg _ ?_; unfold bil; rw [sum_comm]; sc; /-> x✝³ : ℕ;  x✝² : x✝³ ∈ range nP;  x✝¹ : ℕ;  x✝ : x✝¹ ∈ range nP  ⊢ b x✝¹ * (fun u w => W0 w u) x✝¹ x✝³ * v x✝³ = v x✝³ * W0 x✝³ x✝¹ * b x✝¹ -/ ring
  have BB : bil 25 BWB t t = bil nP W0 b b := by
    have := B b; rw [dt_vm] at this; unfold BWB; simp only [div_eq_inv_mul, bil_mul]; unfold dt at this; /-> this : bil 25 (fun i k => ∑ i_1 ∈ range nP, BW i i_1 * Bu k i_1) t t = bil nP W0 b b + bil nP W0 b b  ⊢ 2⁻¹ * bil 25 (fun i j => ∑ v216 ∈ range nP, BW i v216 * Bu j v216) t t = bil nP W0 b b -/ linarith
  have W : bil nP W1 x x = bil nP W0 x x + ∑ i ∈ range 25, t i * dt nP (Lm i) x := by
    unfold W1; simp only [lz, bil_add, bil_sum, hx, dt, sum_mul_sum]; refine congrArg _ ?_; unfold bil; sc; /-> x✝⁵ : ℕ;  x✝⁴ : x✝⁵ ∈ range 25;  x✝³ : ℕ;  x✝² : x✝³ ∈ range nP;  x✝¹ : ℕ;  x✝ : x✝¹ ∈ range nP  ⊢ x x✝³ * (fun i j => Cu x✝⁵ i * Lm x✝⁵ j) x✝³ x✝¹ * x x✝¹ = Cu x✝⁵ x✝³ * x x✝³ * (Lm x✝⁵ x✝¹ * x x✝¹) -/ ring
  have L (i) : dt nP (Lm i) x = 4 * dt 25 (fun k => BWB i k - GrG i k - Xd i k / 2) t - 2 * dt nP (BW i) x - 4 * co fI u i := by
    rw [funext hx, ← dt_vml, hf]; simp only [dt, vm, Lm, mul_sum, ← sum_sub_distrib]; sc; simp only [← mul_sum]; /-> x✝ : x✝¹ ∈ range nP  ⊢ (4 * ∑ i_1 ∈ range 25, (BWB i i_1 - GrG i i_1 - Xd i i_1 / 2) * Cu i_1 x✝¹ - 2 * BW i x✝¹ - 4 * fiN i (x✝¹ / nM) (x✝¹ % nM)) * x x✝¹ = 4 * ((∑ x ∈ range 25, (BWB i x - GrG i x - Xd i x / 2) * Cu x x✝¹) * x x✝¹) - 2 * (BW i x✝¹ * x x✝¹) - 4 * (fiN i (x✝¹ / nM) (x✝¹ % nM) * x x✝¹) -/ ring
  have Q : ∑ i ∈ range 25, t i * dt nP (Lm i) x = 4 * bil 25 (fun i k => BWB i k - GrG i k - 1 / 2 * Xd i k) t t - 2 * dt 25 t (fun i => dt nP (BW i) x) - 4 * dt 25 t (co fI u) := by
    simp only [L]; simp only [bil, dt.eq_1 25, mul_sub, sum_sub_distrib, mul_sum]; /-> ⊢ ∑ x ∈ range 25, ∑ i ∈ range 25, t x * (4 * ((BWB x i - GrG x i - Xd x i / 2) * t i)) - ∑ x_1 ∈ range 25, t x_1 * (2 * dt nP (BW x_1) x) - ∑ x ∈ range 25, t x * (4 * co fI u x) = ∑ x ∈ range 25, ∑ i ∈ range 25, 4 * ((t x * BWB x i - t x * GrG x i - t x * (1 / 2 * Xd x i)) * t i) - ∑ i ∈ range 25, 2 * (t i * dt nP (BW i) x) - ∑ i ∈ range 25, 4 * (t i * co fI u i) -/ refine congrArg₂ (· - ·) (congrArg₂ (· - ·) ?_ ?_) ?_ <;> (try simp only [← sum_sub_distrib]) <;> sc <;> ring
  rw [← dt_vml, B] at Q; simp only [bil_sub, bil_mul] at Q; rw [X] at A; change 2 * (_ + 2 * dt 25 t (co GI u)) ≤ _ at A; /-> Q : … = 4 * (bil 25 BWB t t - bil 25 GrG t t - 1 / 2 * bil 25 Xd t t) - 2 * (bil nP W0 b x + bil nP W0 x b) - 4 * dt 25 t (co fI u);  A : 2 * (dt nP d x + 2 * dt 25 t (co GI u)) ≤ … + (bil nP rho d d + 2 * (2 * dt nP d b) + 2 * (2 * bil 25 GrG t t)) -/ linarith
def swp (f : Config 2 → ℝ) (x : Config 2) : ℝ := f ![x 1, x 0]
def tI (i : ℕ) := FF fun b a => if b < nM then Tx i a b else 0
lemma swFF (D : Mat) : swp (FF D) = FF fun b a => D a b := by funext x; simp only [swp, FF]; rw [sum_comm]; sc; /-> x : Config 2;  x✝³ : ℕ;  x✝² : x✝³ ∈ range nN;  x✝¹ : ℕ;  x✝ : x✝¹ ∈ range nN  ⊢ D x✝³ x✝¹ * tp (orb x✝¹) (orb x✝³) ![x 1, x 0] = D x✝³ x✝¹ * tp (orb x✝³) (orb x✝¹) x -/ simp [tp, mul_comm]
lemma lcP (F : Mat) (x) : lc nP (fun w => F (w / nM) (w % nM)) pe2 x = ∑ a ∈ range nM, ∑ b ∈ range nM, F a b * tp (orb a) (orb b) x := sum_range_div_mod nM nM fun a b => F a b * tp (orb a) (orb b) x
lemma swc {i} (h : i < 25) : swp (cI (trI i)) = cI i := by
  funext x; rw [swp, cI, cI]; unfold Cu; rw [lcP, lcP, sum_comm]; refine sum_congr rfl fun a y => sum_congr rfl fun b z => ?_
  --> x : Config 2;  a : ℕ;  y : a ∈ range nM;  b : ℕ;  z : b ∈ range nM
  --> ⊢ Cc (trI i) b a * tp (orb b) (orb a) ![x 1, x 0] = Cc i a b * tp (orb a) (orb b) x
  rw [f_Csym i h a (mem_range.1 y) b (mem_range.1 z)]; /-> ⊢ Cc i a b * tp (orb b) (orb a) ![x 1, x 0] = Cc i a b * tp (orb a) (orb b) x -/ simp [tp, mul_comm]
lemma ZI_eq (i) : ZI i = fun x => GI i x + (tI i x - swp (tI (trI i)) x + fI i x) := by
  have d : nM ≤ nN := by have := f_dims; omega
  funext x; rw [ZI, tI, tI, swFF, fI, lcP]; /-> x : Config 2  ⊢ GI i x + FF (Yx i) x = GI i x + (FF (fun b a => if b < nM then Tx i a b else 0) x - FF (fun b a => if a < nM then Tx (trI i) b a else 0) x + ∑ a ∈ range nM, ∑ b ∈ range nM, fiN i a b * tp (orb a) (orb b) x) -/ simp only [FF, Yx, add_mul, sub_mul, sum_add_distrib, sum_sub_distrib, ite_and, ite_mul, zero_mul, sum_ite_irrel, sum_const_zero, sum_lt d]
lemma rdm_sw {ψ : Config 6 → ℝ} {i j} (h : i ≠ j) (f g) : rdm₂ ψ i j (swp f) (swp g) = rdm₂ ψ j i f g := by
  unfold rdm₂; congr 1; funext x; refine congrArg₂ (· * ·) rfl ?_
  --> x : Config 6
  --> ⊢ ∫ (y : Config 2), swp g y * ψ (Function.update (Function.update x i (y 0)) j (y 1)) = ∫ (y : Config 2), g y * ψ (Function.update (Function.update x j (y 0)) i (y 1))
  rw [← (volume_measurePreserving_piCongrLeft (fun _ : Fin 2 => Space) (Equiv.swap 0 1)).symm.integral_comp']; congr 1; funext y
  --> y : Fin 2 → Space
  --> ⊢ swp g ((MeasurableEquiv.piCongrLeft (fun x => Space) (Equiv.swap 0 1)).symm y) * ψ (Function.update (Function.update x i ((MeasurableEquiv.piCongrLeft (fun x => Space) (Equiv.swap 0 1)).symm y 0)) j ((MeasurableEquiv.piCongrLeft (fun x => Space) (Equiv.swap 0 1)).symm y 1)) = …
  have e : (MeasurableEquiv.piCongrLeft (fun _ : Fin 2 => Space) (Equiv.swap 0 1)).symm y = ![y 1, y 0] := by funext a; /-> a : Fin 2  ⊢ (MeasurableEquiv.piCongrLeft (fun x => Space) (Equiv.swap 0 1)).symm y a = ![y 1, y 0] a -/ fin_cases a <;> rfl
  --> e : (MeasurableEquiv.piCongrLeft (fun x => Space) (Equiv.swap 0 1)).symm y = ![y 1, y 0]
  simp [e, swp, Function.update_comm h, show ![y 0, y 1] = y by funext a; /-> a : Fin (Nat.succ 0).succ  ⊢ ![y 0, y 1] a = y a -/ fin_cases a <;> rfl]
def tt (ψ : Config 6 → ℝ) (i j : Fin 6) : ℝ := ∑ I ∈ range 25, rdm₂ ψ i j (cI I) (tI I)
lemma pairL {ψ : Config 6 → ℝ} (r : Rapid ψ) {i j} (h : i ≠ j) : ∑ u ∈ range nP, ∑ w ∈ range nP, W1 u w * rdm₂ ψ i j (pe2 u) (pe2 w) + 2 * (2 * ∑ I ∈ range 25, rdm₂ ψ i j (cI I) (ZI I) + ∑ I ∈ range 25, ∑ J ∈ range 25, Xd I J * rdm₂ ψ i j (cI I) (cI J)) - 4 * (tt ψ i j - tt ψ j i) - etaR * ∫ x, ψ x ^ 2 ≤ ∫ x, 1 / ‖x i - x j‖ * ψ x ^ 2 := by
  have ov {f g : Config 2 → ℝ} (x : Rapid f) (y : Rapid g) : (ps h).Lifts ψ (fun u => ip f u * ip g u) (rdm₂ ψ i j f g) := by
    rw [← Slice.pair_rdm (Slice.injective_pair h)]; exact (ps h).lifts_overlaps r x.weight y.weight
  have rt (I) : Rapid (tI I) := rap_FF _
  have rs (I) : Rapid (swp (tI I)) := by rw [tI, swFF]; /-> ⊢ Rapid (FF fun b a => if a < nM then Tx I b a else 0) -/ exact rap_FF _
  have S : tt ψ j i = ∑ I ∈ range 25, rdm₂ ψ i j (cI I) (swp (tI (trI I))) := by
    symm; refine sum_nbij' trI trI (by decide) (by decide) (by decide) (by decide) fun I k => ?_
    --> I : ℕ;  k : I ∈ range 25
    --> ⊢ rdm₂ ψ i j (cI I) (swp (tI (trI I))) = rdm₂ ψ j i (cI (trI I)) (tI (trI I))
    rw [← rdm_sw h, swc (mem_range.1 k)]
  rw [S]
  --> ⊢ … - 4 * (tt ψ i j - ∑ I ∈ range 25, rdm₂ ψ i j (cI I) (swp (tI (trI I)))) - etaR * ∫ (x : Config 6), ψ x ^ 2 ≤ …
  refine ((((Slice.Lifts.sum (range nP) fun u _ => .sum (range nP) fun w _ => (ov (rap_pe2 u) (rap_pe2 w)).const_mul (W1 u w)).add ((((Slice.Lifts.sum (range 25) fun I _ => ov (rap_cI I) (rap_ZI I)).const_mul 2).add (.sum (range 25) fun I _ => .sum (range 25) fun J _ => (ov (rap_cI I) (rap_cI J)).const_mul (Xd I J))).const_mul 2)).sub
    (((Slice.Lifts.sum (range 25) fun I _ => ov (rap_cI I) (rt I)).sub (.sum (range 25) fun I _ => ov (rap_cI I) (rs (trI I)))).const_mul 4)).sub (((ps h).lifts_sq r).const_mul etaR)).le ((ps h).lifts_mean r (v := fun x => 1 / ‖x 0 - x 1‖) (by fun_prop)) fun x => ?_
  --> x : Config 6  ⊢ (long)
  have R := rapid_put (ps h) r x
  --> R : Rapid fun y => ψ ((ps h).put x y)  ⊢ (long)
  refine le_trans (le_of_eq ?_) (baz R); simp only [ip_sq]; generalize (fun y => ψ ((ps h).put x y)) = u at R
  --> u : Config 2 → ℝ;  R : Rapid u  ⊢ (long)
  simp only [ZI_eq, bip.addl (rap_GI _) (((rt _).sub (rs _)).add (rap_fI _)) R, bip.addl ((rt _).sub (rs _)) (rap_fI _) R, bip.subl (rt _) (rs _) R, bil, dt, co, mul_add, mul_sub, sum_add_distrib, sum_sub_distrib, mul_comm _ (W1 _ _), mul_comm _ (Xd _ _), mul_assoc]; ring
lemma oneL {ψ : Config 6 → ℝ} (t : Test ψ) (n : ip ψ ψ = 1) (i) : mu + ∑ p ∈ range nM, ∑ q ∈ range nM, Am p q * rdm₁ ψ i (orb p) (orb q) - ∑ j ∈ univ.erase i, (2 * ∑ I ∈ range 25, rdm₂ ψ i j (cI I) (ZI I) + ∑ I ∈ range 25, ∑ J ∈ range 25, Xd I J * rdm₂ ψ i j (cI I) (cI J) + ∑ k ∈ (univ.erase i).erase j, lamX * kap * (1 - ∑ p ∈ range 5, rdm₁ ψ k (orb p) (orb p))) ≤ TN i ψ - 12 * (∫ x, 1 / ‖x i - 0‖ * ψ x ^ 2) - ∫ x, 1 / ‖x i - RH‖ * ψ x ^ 2 := by
  have r := t.rapid; have o := onO.mono (m := 5) (by have := f_dims; /-> r : Rapid ψ;  this : 5 ≤ nM ∧ nM ≤ nU ∧ nU ≤ nN ∧ nM ≤ nS ∧ nS ≤ nN ∧ nU ≤ 256  ⊢ 5 ≤ nN -/ omega)
  --> r : Rapid ψ;  o : ON 5 orb
  obtain ⟨Ξ, rx, D⟩ := down o good_R lin_R R_pos rap_ZI rap_cI (X := Xd) (C := lamX * kap)
    (fun t => by have := psd_bil f_Xd t; simp only [bil_sub, bil_add, bil_mul] at this; /-> t : ℕ → ℝ;  this : 0 ≤ bil 25 Xd t t - (1.04 * bil 25 XA t t + 4 * bil 25 XI t t)  ⊢ 1.04 * ip (lc 25 t ZI) (app 0 Rop (lc 25 t ZI)) + 4 * ip (app 1 (Pj 5 orb) (lc 25 t ZI)) (app 0 Rop (app 1 (Pj 5 orb) (lc 25 t ZI))) ≤ bil 25 Xd t t -/ linarith [costA t, costI t])
    (fun u r => by have := psd_bil f_lam (co cI u); simp only [bil_sub, bil_add, bil_mul, ndl, bil_dl] at this; linarith [costA (co cI u), costI (co cI u), mul_le_mul_of_nonneg_left (kapb r) f_lk.1]) r i
  --> Ξ : Config 6 → ℝ;  rx : Rapid Ξ
  --> D : 2 * ip Ξ ψ + ip Ξ (app i Rop Ξ) ≤ ∑ j ∈ univ.erase i, (2 * ∑ I ∈ range 25, rdm₂ ψ i j (cI I) (ZI I) + ∑ I ∈ range 25, ∑ J ∈ range 25, Xd I J * rdm₂ ψ i j (cI I) (cI J) + ∑ k ∈ (univ.erase i).erase j, lamX * kap * ip ψ (app k (res 5 orb) ψ))
  have ov (k p q) : (Slice.one k).Lifts ψ (fun u => co orb u p * co orb u q) (rdm₁ ψ k (orb p) (orb q)) := by simpa [co, ip] using (Slice.one k).lifts_overlaps r (rap_orb p).weight (rap_orb q).weight
  have Q (k) : ip ψ (app k (res 5 orb) ψ) = 1 - ∑ p ∈ range 5, rdm₁ ψ k (orb p) (orb p) := by
    rw [← n, ← ip_sq, ← (ip_app (good_res o) r r).2, ← (((Slice.one k).lifts_sq r).sub (.sum (range 5) fun p _ => ov k p p)).2]
    --> ⊢ ∫ (x : Config 6), ip (fun y => ψ (Function.update x k y)) (res 5 orb fun y => ψ (Function.update x k y)) ∂(Slice.one k).rest = ∫ (x : Config 6), (fun u => (∫ (y : Space), u y ^ 2) - ∑ a ∈ range 5, co orb u a * co orb u a) fun y => ψ ((Slice.one k).put x y) ∂(Slice.one k).rest
    simp only [Slice.one_put, ip_res o (rapid_up r _ k) (rapid_up r _ k), ip_sq, dt]
  have A : ip ψ (app i (Mop nM Am) ψ) = ∑ p ∈ range nM, ∑ q ∈ range nM, Am p q * rdm₁ ψ i (orb p) (orb q) := by
    rw [← (ip_app (good_Mop _ _) r r).2, ← (Slice.Lifts.sum (range nM) fun p _ => .sum (range nM) fun q _ => (ov i p q).const_mul (Am p q)).2]
    --> ⊢ ∫ (x : Config 6), ip (fun y => ψ (Function.update x i y)) (Mop nM Am fun y => ψ (Function.update x i y)) ∂(Slice.one i).rest = ∫ (x : Config 6), (fun u => ∑ a ∈ range nM, ∑ a_1 ∈ range nM, Am a a_1 * (co orb u a * co orb u a_1)) fun y => ψ ((Slice.one i).put x y) ∂(Slice.one i).rest
    simp only [Slice.one_put, ip_Mop _ _ (rapid_up r _ i), bil, mul_comm _ (Am _ _), mul_assoc]
  simp only [Q] at D
  --> D : 2 * ip Ξ ψ + ip Ξ (app i Rop Ξ) ≤ ∑ x ∈ univ.erase i, (2 * ∑ I ∈ range 25, rdm₂ ψ i x (cI I) (ZI I) + ∑ I ∈ range 25, ∑ J ∈ range 25, Xd I J * rdm₂ ψ i x (cI I) (cI J) + ∑ x ∈ (univ.erase i).erase x, lamX * kap * (1 - ∑ p ∈ range 5, rdm₁ ψ x (orb p) (orb p)))
  have a := (good_Mop nM Am).rapN 6 i _ r; have b := good_R.rapN 6 i _ rx
  --> a : Rapid (app i (Mop nM Am) ψ);  b : Rapid (app i Rop Ξ)
  have K := le_TN t i (G := fun x => 12 * (1 / ‖x i - 0‖ * ψ x ^ 2) + 1 / ‖x i - RH‖ * ψ x ^ 2 + mu * (ψ x * ψ x) + ψ x * app i (Mop nM Am) ψ x - 2 * (Ξ x * ψ x) - Ξ x * app i Rop Ξ x) (by fun_prop) fun x => by
    --> x : Fin (5 + 1) → Space  ⊢ (long)
    have s : Sch fun y => ψ (Function.update x i y) := sch_test (by simpa using (Slice.one i).test t x)
    have z := rapid_up rx x i; have s' := s.rapid
    --> z : Rapid fun y => Ξ (Function.update x i y);  s' : Rapid fun y => ψ (Function.update x i y)
    --> ⊢ (long)
    have O := OB s (z.const_mul (-1))
    rw [bip.mull _ z s', lin_R.bi.mull _ z (z.const_mul _), lin_R.bi.mulr _ z z, ← ip_Mop _ _ s'] at O
    have a := (good_Mop nM Am).rap _ s'; have b := good_R.rap _ z
    --> a : Rapid (Mop nM Am fun y => ψ (Function.update x i y))
    --> b : Rapid (Rop fun y => Ξ (Function.update x i y))  ⊢ (long)
    simp only [app, Function.update_idem, Function.update_self]
    generalize Mop nM Am _ = A at a O; generalize Rop _ = B at b O
    --> A : Space → ℝ;  a : Rapid A;  B : Space → ℝ;  b : Rapid B
    --> O : (((12 * Vc 0 fun y => ψ (Function.update x i y)) + Vc RH fun y => ψ (Function.update x i y)) + mu * ip (fun y => ψ (Function.update x i y)) fun y => ψ (Function.update x i y)) + ip (fun y => ψ (Function.update x i y)) A + 2 * (-1 * ip (fun y => Ξ (Function.update x i y)) fun y => ψ (Function.update x i y)) - -1 * (-1 * ip (fun y => Ξ (Function.update x i y)) B) ≤ Tr fun y => ψ (Function.update x i y)
    --> ⊢ ∫ (y : Space), 12 * (1 / ‖y - 0‖ * ψ (Function.update x i y) ^ 2) + 1 / ‖y - RH‖ * ψ (Function.update x i y) ^ 2 + mu * (ψ (Function.update x i y) * ψ (Function.update x i y)) + ψ (Function.update x i y) * A y - 2 * (Ξ (Function.update x i y) * ψ (Function.update x i y)) - Ξ (Function.update x i y) * B y ≤ Tr fun y => ψ (Function.update x i y)
    isplit; simp only [Vc, ip] at O; /-> ⊢ (((((12 * ∫ (a : Space), 1 / ‖a - 0‖ * ψ (Function.update x i a) ^ 2) + ∫ (a : Space), 1 / ‖a - RH‖ * ψ (Function.update x i a) ^ 2) + mu * ∫ (a : Space), ψ (Function.update x i a) * ψ (Function.update x i a)) + ∫ (a : Space), ψ (Function.update x i a) * A a) - 2 * ∫ (a : Space), Ξ (Function.update x i a) * ψ (Function.update x i a)) - ∫ (a : Space), Ξ (Function.update x i a) * B a ≤ … -/ linarith
  --> K : ∫ (x : Config (5 + 1)), 12 * (1 / ‖x i - 0‖ * ψ x ^ 2) + 1 / ‖x i - RH‖ * ψ x ^ 2 + mu * (ψ x * ψ x) + ψ x * app i (Mop nM Am) ψ x - 2 * (Ξ x * ψ x) - Ξ x * app i Rop Ξ x ≤ TN i ψ
  generalize app i (Mop nM Am) ψ = α at *; generalize app i Rop Ξ = β at *
  --> α : Config 6 → ℝ;  A : ip ψ α = ∑ p ∈ range nM, ∑ q ∈ range nM, Am p q * rdm₁ ψ i (orb p) (orb q)
  --> a : Rapid α;  β : Config 6 → ℝ;  D : 2 * ip Ξ ψ + ip Ξ β ≤ …;  b : Rapid β
  --> K : ∫ (x : Config (5 + 1)), … + ψ x * α x - 2 * (Ξ x * ψ x) - Ξ x * β x ≤ TN i ψ
  isplit at K; unfold ip at n A D; rw [n] at K; linarith
end Z
end
end

-- Module Car
section
noncomputable section
namespace Z
open QM Finset CI
open Numerics (psd)
abbrev T4 := ℕ → ℕ → ℕ → ℕ → ℝ
variable {M K : ℕ} {u v : CI.Vec}
def S2 (M : ℕ) (f : ℕ → ℕ → ℝ) : ℝ := ∑ p ∈ range M, ∑ q ∈ range M, f p q
def S4 (M : ℕ) (f : T4) : ℝ := S2 M fun p q => S2 M fun r s => f p q r s
def G2 (K : ℕ) (u v : CI.Vec) (p q r s : ℕ) : ℝ := dot K (ann q (ann p u)) (ann s (ann r v))
def g1 (M : ℕ) (u v : CI.Vec) (p r : ℕ) : ℝ := ∑ a ∈ range 2, dot (2 * M) (ann (2 * p + a) u) (ann (2 * r + a) v)
def g2 (M : ℕ) (u v : CI.Vec) : T4 := fun p q r s => S2 2 fun a b => G2 (2 * M) u v (2 * p + a) (2 * q + b) (2 * r + a) (2 * s + b)
def Hm (M : ℕ) (c : ℝ) (h : ℕ → ℕ → ℝ) (W : T4) (v : CI.Vec) : ℝ := c * dot (2 * M) v v + S2 M (fun p r => h p r * g1 M v v p r) + S4 M (fun p q r s => W p q r s * g2 M v v p q r s) / 2
lemma G2l (p q r s) : G2 K u v q p r s = -G2 K u v p q r s := by rw [G2, ann_ann]; /-> ⊢ ((dot K) (-(ann q) ((ann p) u))) ((ann s) ((ann r) v)) = -G2 K u v p q r s -/ simp [G2]
lemma G2r (p q r s) : G2 K u v p q s r = -G2 K u v p q r s := by rw [G2, ann_ann r]; /-> ⊢ ((dot K) ((ann q) ((ann p) u))) (-(ann s) ((ann r) v)) = -G2 K u v p q r s -/ simp [G2]
lemma g2_sw (p q r s) : g2 M u v q p s r = g2 M u v p q r s := by unfold g2 S2; rw [sum_comm]; sc; beta_reduce; /-> x✝² : x✝³ ∈ range 2;  x✝ : x✝¹ ∈ range 2  ⊢ G2 (2 * M) u v (2 * q + x✝¹) (2 * p + x✝³) (2 * s + x✝¹) (2 * r + x✝³) = G2 (2 * M) u v (2 * p + x✝³) (2 * q + x✝¹) (2 * r + x✝³) (2 * s + x✝¹) -/ rw [G2l, G2r, neg_neg]
lemma S4_sw (f : T4) : S4 M (fun p q r s => f q p s r) = S4 M f := by unfold S4 S2; rw [sum_comm]; refine sum_congr rfl fun _ _ => sum_congr rfl fun _ _ => sum_comm
lemma S4_tr (f : T4) : S4 M (fun p q r s => f r s p q) = S4 M f := by unfold S4 S2; /-> ⊢ ∑ p ∈ range M, ∑ q ∈ range M, (fun p q => ∑ p_1 ∈ range M, ∑ q_1 ∈ range M, (fun r s => (fun p q r s => f r s p q) p q r s) p_1 q_1) p q = ∑ p ∈ range M, ∑ q ∈ range M, (fun p q => ∑ p_1 ∈ range M, ∑ q_1 ∈ range M, (fun r s => f p q r s) p_1 q_1) p q -/ exact sc22 ..
lemma S4_23 (f : T4) : S4 M (fun p q r s => f p r q s) = S4 M f := by unfold S4 S2; exact sum_congr rfl fun _ _ => sum_comm
lemma S4_34 (f : T4) : S4 M (fun p q r s => f p q s r) = S4 M f := by unfold S4 S2; exact sum_congr rfl fun _ _ => sum_congr rfl fun _ _ => sum_comm
lemma S4_cg {f g : T4} (h : ∀ p < M, ∀ q < M, ∀ r < M, ∀ s < M, f p q r s = g p q r s) : S4 M f = S4 M g := by unfold S4 S2; sc; simp_all
lemma S2_cg {f g : ℕ → ℕ → ℝ} (h : ∀ p < M, ∀ q < M, f p q = g p q) : S2 M f = S2 M g := by unfold S2; sc; simp_all
lemma S4_add (f g : T4) : S4 M (fun p q r s => f p q r s + g p q r s) = S4 M f + S4 M g := by simp [S4, S2, sum_add_distrib]
lemma S4_sub (f g : T4) : S4 M (fun p q r s => f p q r s - g p q r s) = S4 M f - S4 M g := by simp [S4, S2]
lemma S4_mul (c : ℝ) (f : T4) : S4 M (fun p q r s => c * f p q r s) = c * S4 M f := by simp [S4, S2, mul_sum]
lemma S4_sum {ι} (t : Finset ι) (f : ι → T4) : S4 M (fun p q r s => ∑ i ∈ t, f i p q r s) = ∑ i ∈ t, S4 M (f i) := by
  simp only [S4, S2, sum_comm (t := t)]
lemma S4_dl (f : T4) : S4 M (fun p q r s => if q = s then f p q r s else 0) = S2 M fun p r => ∑ q ∈ range M, f p q r q := by
  rw [← S4_23]; /-> ⊢ (S4 M fun p q r s => if r = s then f p r q s else 0) = S2 M fun p r => ∑ q ∈ range M, f p q r q -/ exact S2_cg fun _ _ _ _ => sum_congr rfl fun q h => by rw [sum_ite_eq, if_pos h]
lemma sum2 (f : ℕ → ℝ) : ∑ p ∈ range (2 * M), f p = ∑ p ∈ range M, ∑ a ∈ range 2, f (2 * p + a) := by
  rw [← sum_range_div_mod M 2 fun p a => f (2 * p + a), mul_comm M]; simp [Nat.div_add_mod]
def Supp (P : Finset ℕ → Prop) (v : CI.Vec) : Prop := ∀ A, v A ≠ 0 → P A
section red
variable {σ cnt : ℕ → ℕ} (m : QM.SpinOrbitals σ cnt)
def JJ (A : Finset ℕ) : ℕ → Module.End ℝ Fock | 0 => 1 | k + 1 => (if k ∈ A then m.a k else m.a k * m.c k) * JJ A k
lemma JJ_s (A k w) : JJ m A (k + 1) w = if k ∈ A then m.a k (JJ m A k w) else m.a k (m.c k (JJ m A k w)) := by rw [JJ]; /-> ⊢ ((if k ∈ A then m.a k else m.a k * m.c k) * JJ m A k) w = … -/ split_ifs <;> rfl
lemma JJ_ins (A) {p k} (h : k ≤ p) : JJ m (insert p A) k = JJ m A k := by
  induction k with
  --> h : 0 ≤ p  ⊢ JJ m (insert p A) 0 = JJ m A 0
  | zero => rfl
  --> ih : k ≤ p → JJ m (insert p A) k = JJ m A k;  h : k + 1 ≤ p
  --> ⊢ JJ m (insert p A) (k + 1) = JJ m A (k + 1)
  | succ k ih => simp [JJ, ih (by omega), show k ≠ p by omega]
lemma aa0 (p w) : m.a p (m.a p w) = 0 := by linear_combination (norm := module) (1 / 2 : ℝ) • m.aa p p w
lemma ph_s (k A) : phase (k + 1) A = (if k ∈ A then -1 else 1) * phase k A := by
  rw [← prod_ite_eq' A k fun _ => (-1 : ℝ), phase, phase, ← prod_mul_distrib]; refine prod_congr rfl fun q _ => ?_
  split_ifs <;> first | omega | simp
lemma JJ_hi (A w) {p k} (h : k ≤ p) : JJ m A k (m.a p w) = phase k A • m.a p (JJ m A k w) := by
  induction k with
  --> h : 0 ≤ p  ⊢ (JJ m A 0) ((m.a p) w) = phase 0 A • (m.a p) ((JJ m A 0) w)
  | zero => simp [JJ, phase]
  --> ih : k ≤ p → (JJ m A k) ((m.a p) w) = phase k A • (m.a p) ((JJ m A k) w);  h : k + 1 ≤ p
  --> ⊢ (JJ m A (k + 1)) ((m.a p) w) = phase (k + 1) A • (m.a p) ((JJ m A (k + 1)) w)
  | succ k ih => rw [JJ_s, JJ_s, ih (by omega), ph_s]; /-> ⊢ (if k ∈ A then (m.a k) (phase k A • (m.a p) ((JJ m A k) w)) else (m.a k) ((m.c k) (phase k A • (m.a p) ((JJ m A k) w)))) = ((if k ∈ A then -1 else 1) * phase k A) • (m.a p) (if k ∈ A then (m.a k) ((JJ m A k) w) else (m.a k) ((m.c k) ((JJ m A k) w))) -/ split_ifs <;> simp [m.aa p k, m.ac p k, SpinOrbitals.δ, show p ≠ k by omega]
lemma JJ_a (A w) {p k} (h : p < k) : JJ m A k (m.a p w) = (if p ∈ A then 0 else phase p A) • JJ m (insert p A) k w := by
  induction k, h using Nat.le_induction with
  --> ⊢ (JJ m A p.succ) ((m.a p) w) = (if p ∈ A then 0 else phase p A) • (JJ m (insert p A) p.succ) w
  | base => rw [JJ_s, JJ_s, JJ_hi m A w le_rfl, JJ_ins m A le_rfl]; /-> ⊢ (if p ∈ A then (m.a p) (phase p A • (m.a p) ((JJ m A p) w)) else (m.a p) ((m.c p) (phase p A • (m.a p) ((JJ m A p) w)))) = (if p ∈ A then 0 else phase p A) • if p ∈ insert p A then (m.a p) ((JJ m A p) w) else (m.a p) ((m.c p) ((JJ m A p) w)) -/ by_cases h : p ∈ A <;> simp [h, aa0, m.ac, SpinOrbitals.δ]
  --> h : p.succ ≤ k
  --> ih : (JJ m A k) ((m.a p) w) = (if p ∈ A then 0 else phase p A) • (JJ m (insert p A) k) w
  --> ⊢ (JJ m A (k + 1)) ((m.a p) w) = (if p ∈ A then 0 else phase p A) • (JJ m (insert p A) (k + 1)) w
  | succ k h ih => simp only [JJ_s, ih, map_smul, mem_insert, show k ≠ p by omega, false_or, smul_ite]
lemma JJ_in (k) (x y : Fock) : ∑ A ∈ (range k).powerset, inner ℝ (JJ m A k x) (JJ m A k y) = inner ℝ x y := by
  induction k with
  --> ⊢ ∑ A ∈ (range 0).powerset, inner ℝ ((JJ m A 0) x) ((JJ m A 0) y) = inner ℝ x y
  | zero => simp [JJ]
  | succ k ih =>
    --> ih : ∑ A ∈ (range k).powerset, inner ℝ ((JJ m A k) x) ((JJ m A k) y) = inner ℝ x y
    --> ⊢ ∑ A ∈ (range (k + 1)).powerset, inner ℝ ((JJ m A (k + 1)) x) ((JJ m A (k + 1)) y) = inner ℝ x y
    rw [range_add_one, sum_powerset_insert (by simp), ← sum_add_distrib, ← ih]; refine sum_congr rfl fun A h => ?_
    --> A : Finset ℕ;  h : A ∈ (range k).powerset
    --> ⊢ … + inner ℝ ((JJ m (insert k A) (k + 1)) x) ((JJ m (insert k A) (k + 1)) y) = inner ℝ ((JJ m A k) x) ((JJ m A k) y)
    have : k ∉ A := fun c => by simpa using mem_powerset.1 h c
    simp only [JJ_s, this, JJ_ins m A le_rfl, mem_insert_self, if_true, if_false]
    --> ⊢ inner ℝ ((m.a k) ((m.c k) ((JJ m A k) x))) ((m.a k) ((m.c k) ((JJ m A k) y))) + inner ℝ ((m.a k) ((JJ m A k) x)) ((m.a k) ((JJ m A k) y)) = …
    rw [m.ac k k (JJ m A k x), inner_sub_left, m.adjoint, aa0, m.ac, inner_sub_right, real_inner_comm (m.c _ _), m.adjoint]; /-> ⊢ inner ℝ (SpinOrbitals.δ k k • (JJ m A k) x) (SpinOrbitals.δ k k • (JJ m A k) y) - inner ℝ ((m.a k) ((JJ m A k) y)) ((m.a k) (SpinOrbitals.δ k k • (JJ m A k) x)) - inner ℝ ((m.a k) ((JJ m A k) x)) 0 + … = … -/ simp [SpinOrbitals.δ, real_inner_comm]
lemma JJ_tot (A s k) : m.total s (JJ m A k m.Ψ) = (cnt s - ∑ p ∈ range k, if p ∈ A then SpinOrbitals.δ (σ p) s else 0) • JJ m A k m.Ψ := by
  induction k with
  --> ⊢ (m.total s) ((JJ m A 0) m.Ψ) = (↑(cnt s) - ∑ p ∈ range 0, …) • (JJ m A 0) m.Ψ
  | zero => simp [JJ, m.total_Ψ]
  --> ih : (m.total s) ((JJ m A k) m.Ψ) = (↑(cnt s) - ∑ p ∈ range k, if p ∈ A then SpinOrbitals.δ (σ p) s else 0) • (JJ m A k) m.Ψ
  --> ⊢ (m.total s) ((JJ m A (k + 1)) m.Ψ) = (↑(cnt s) - ∑ p ∈ range (k + 1), …) • (JJ m A (k + 1)) m.Ψ
  | succ k ih => rw [JJ_s, sum_range_succ]; /-> ⊢ (m.total s) (if k ∈ A then (m.a k) ((JJ m A k) m.Ψ) else (m.a k) ((m.c k) ((JJ m A k) m.Ψ))) = (↑(cnt s) - ((∑ x ∈ range k, if x ∈ A then SpinOrbitals.δ (σ x) s else 0) + if k ∈ A then SpinOrbitals.δ (σ k) s else 0)) • if k ∈ A then (m.a k) ((JJ m A k) m.Ψ) else (m.a k) ((m.c k) ((JJ m A k) m.Ψ)) -/ split_ifs <;> simp only [m.total_a, m.total_c, ih, map_add, map_smul] <;> module
lemma ensemble (K) : ∃ (n : ℕ) (v : Fin n → CI.Vec), (∀ i, Supp (fun A => A ⊆ range K ∧ ∀ s, #{p ∈ A | σ p = s} ≤ cnt s) (v i)) ∧ ∑ i, dot K (v i) (v i) = 1 ∧
    (∀ p < K, ∀ r < K, ∑ i, dot K (ann p (v i)) (ann r (v i)) = m.γ p r) ∧ ∀ p < K, ∀ q < K, ∀ r < K, ∀ s < K, ∑ i, G2 K (v i) (v i) p q r s = m.Γ p q r s := by
  let e := Denumerable.eqv (Finset ℕ)
  obtain ⟨n, hn⟩ := ((range K).powerset.image e).exists_nat_subset_range
  --> n : ℕ;  hn : image (⇑e) (range K).powerset ⊆ range n
  obtain ⟨L, hL⟩ := psd_factor (Fock.psd_inner n fun i => JJ m (e.symm i) K m.Ψ) fun _ _ _ _ => real_inner_comm ..
  --> L : ℕ → Fin n → ℝ
  --> hL : ∀ i < n, ∀ j < n, inner ℝ ((JJ m (e.symm i) K) m.Ψ) ((JJ m (e.symm j) K) m.Ψ) = ∑ a, L i a * L j a
  let v (i) (A : Finset ℕ) := if A ⊆ range K then L (e A) i else 0
  let R (a b : Fin n → CI.Vec) (x y : Fock) := ∀ A ⊆ range K, ∀ B ⊆ range K, ∑ i, a i A * b i B = inner ℝ (JJ m A K x) (JJ m B K y)
  have r0 : R v v m.Ψ m.Ψ := fun A a B b => by
    --> A : Finset ℕ;  a : A ⊆ range K;  B : Finset ℕ;  b : B ⊆ range K
    --> ⊢ ∑ i, v i A * v i B = inner ℝ ((JJ m A K) m.Ψ) ((JJ m B K) m.Ψ)
    simpa [v, a, b] using (hL (e A) (mem_range.1 (hn (mem_image_of_mem _ (mem_powerset.2 a)))) (e B) (mem_range.1 (hn (mem_image_of_mem _ (mem_powerset.2 b))))).symm
  have st {a b x y p q} (hp : p < K) (hq : q < K) (r : R a b x y) : R (fun i => ann p (a i)) (fun i => ann q (b i)) (m.a p x) (m.a q y) := fun A α B β => by
    --> a b : Fin n → Vec;  x y : Fock;  p q : ℕ;  hp : p < K;  hq : q < K;  r : R a b x y;  A : Finset ℕ
    --> α : A ⊆ range K;  B : Finset ℕ;  β : B ⊆ range K
    --> ⊢ ∑ i, (fun i => (ann p) (a i)) i A * (fun i => (ann q) (b i)) i B = inner ℝ ((JJ m A K) ((m.a p) x)) ((JJ m B K) ((m.a q) y))
    rw [JJ_a m _ _ hp, JJ_a m _ _ hq, real_inner_smul_left, real_inner_smul_right, ← r _ (insert_subset (mem_range.2 hp) α) _ (insert_subset (mem_range.2 hq) β), mul_sum, mul_sum]
    --> ⊢ … = ∑ i, (if p ∈ A then 0 else phase p A) * ((if q ∈ B then 0 else phase q B) * (a i (insert p A) * b i (insert q B)))
    sc; simp only [ann_apply]; /-> x✝¹ : Fin n;  x✝ : x✝¹ ∈ univ  ⊢ ((if p ∈ A then 0 else phase p A * a x✝¹ (insert p A)) * if q ∈ B then 0 else phase q B * b x✝¹ (insert q B)) = (if p ∈ A then 0 else phase p A) * ((if q ∈ B then 0 else phase q B) * (a x✝¹ (insert p A) * b x✝¹ (insert q B))) -/ split_ifs <;> ring
  have fi {a b x y} (r : R a b x y) : ∑ i, dot K (a i) (b i) = inner ℝ x y := by
    simp only [dot_apply]; rw [sum_comm, ← JJ_in m K]; /-> ⊢ ∑ y ∈ (range K).powerset, ∑ x, a x y * b x y = ∑ A ∈ (range K).powerset, inner ℝ ((JJ m A K) x) ((JJ m A K) y) -/ exact sum_congr rfl fun A h => r _ (mem_powerset.1 h) _ (mem_powerset.1 h)
  refine ⟨n, v, fun i A h => ?_, (fi r0).trans m.normal, fun p a r b => fi (st a b r0), fun p a q b r c s d => fi (st b d (st a c r0))⟩
  --> i : Fin n;  A : Finset ℕ;  h : v i A ≠ 0
  --> ⊢ (fun A => A ⊆ range K ∧ ∀ (s : ℕ), #({p ∈ A | σ p = s}) ≤ cnt s) A
  have a : A ⊆ range K := by by_contra c; /-> c : ¬A ⊆ range K  ⊢ False -/ simp [v, c] at h
  refine ⟨a, fun s => ?_⟩
  --> s : ℕ  ⊢ #({p ∈ A | σ p = s}) ≤ cnt s
  have t := m.le_total s ∅ (JJ m A K m.Ψ) (by simp)
  --> t : ∑ p ∈ ∅, inner ℝ ((m.a p) ((JJ m A K) m.Ψ)) ((m.a p) ((JJ m A K) m.Ψ)) ≤ inner ℝ ((JJ m A K) m.Ψ) ((m.total s) ((JJ m A K) m.Ψ))
  rw [JJ_tot, real_inner_smul_right, ← r0 A a A a, sum_empty] at t
  --> t : 0 ≤ (↑(cnt s) - ∑ p ∈ range K, if p ∈ A then SpinOrbitals.δ (σ p) s else 0) * ∑ i, v i A * v i A
  simpa [inter_eq_right.2 a, SpinOrbitals.δ] using nonneg_of_mul_nonneg_left t (sum_pos' (fun _ _ => mul_self_nonneg _) ⟨i, mem_univ _, mul_self_pos.2 h⟩)
end red
lemma Hm_sum {ι} (t : Finset ι) (v : ι → CI.Vec) (c h W) : ∑ i ∈ t, Hm M c h W (v i) = c * ∑ i ∈ t, dot (2 * M) (v i) (v i) + S2 M (fun p r => h p r * ∑ a ∈ range 2, ∑ i ∈ t, dot (2 * M) (ann (2 * p + a) (v i)) (ann (2 * r + a) (v i))) +
    S4 M (fun p q r s => W p q r s * S2 2 fun a b => ∑ i ∈ t, G2 (2 * M) (v i) (v i) (2 * p + a) (2 * q + b) (2 * r + a) (2 * s + b)) / 2 := by
  simp only [Hm, S4, S2, g1, g2, sum_add_distrib, ← sum_div, mul_sum, sum_comm (t := t)]
lemma Hm_split {Γ : Type} [AddCommGroup Γ] [Fintype Γ] [DecidableEq Γ] (g : ℕ → Γ) (c) {h : ℕ → ℕ → ℝ} {W : T4} (hh : ∀ p < M, ∀ r < M, g p = g r ∨ h p r = 0)
    (hW : ∀ p < M, ∀ q < M, ∀ r < M, ∀ s < M, g p + g q = g r + g s ∨ W p q r s = 0) (v : CI.Vec) : ∑ l : Γ, Hm M c h W (fun A => if ∑ p ∈ A, g (p / 2) = l then v A else 0) = Hm M c h W v := by
  let π (d l : Γ) (v : CI.Vec) : CI.Vec := fun A => if d + ∑ p ∈ A, g (p / 2) = l then v A else 0
  have a (d l v p) : ann p (π d l v) = π (d + g (p / 2)) l (ann p v) := by
    funext A; /-> A : Finset ℕ  ⊢ (ann p) (π d l v) A = π (d + g (p / 2)) l ((ann p) v) A -/ by_cases h : p ∈ A <;> simp [π, ann_apply, h, add_assoc]
  have b (d u v) : ∑ l, dot (2 * M) (π d l u) (π d l v) = dot (2 * M) u v := by simp only [dot_apply]; rw [sum_comm]; /-> ⊢ ∑ y ∈ (range (2 * M)).powerset, ∑ x, π d x u y * π d x v y = ∑ A ∈ (range (2 * M)).powerset, u A * v A -/ simp [π]
  have d {a} (h : a ∈ range 2) (p) : (2 * p + a) / 2 = p := by simp at h; /-> h : a ≤ 1 -/ omega
  trans ∑ l, Hm M c h W (π 0 l v)
  --> ⊢ (∑ l, Hm M c h W fun A => if ∑ p ∈ A, g (p / 2) = l then v A else 0) = ∑ l, Hm M c h W (π 0 l v)
  · simp only [π, zero_add]
  --> ⊢ ∑ l, Hm M c h W (π 0 l v) = Hm M c h W v
  clear_value π
  rw [Hm_sum, b, Hm]; refine congrArg₂ (· + ·) (congrArg₂ (· + ·) rfl ?_) (congrArg (· / 2) ?_)
  --> ⊢ (S2 M fun p r => h p r * ∑ a ∈ range 2, ∑ i, ((dot (2 * M)) ((ann (2 * p + a)) (π 0 i v))) ((ann (2 * r + a)) (π 0 i v))) = S2 M fun p r => h p r * g1 M v v p r
  · refine S2_cg fun p x r y => ?_; rcases hh p x r y with e | e; swap; /-> p : ℕ;  x : p < M;  r : ℕ;  y : r < M;  e : h p r = 0  ⊢ … = h p r * g1 M v v p r -/ simp [e]
    --> p : ℕ;  x : p < M;  r : ℕ;  y : r < M;  e : g p = g r  ⊢ … = h p r * g1 M v v p r
    unfold g1; refine congrArg₂ (· * ·) rfl (sum_congr rfl fun _ h => ?_); /-> hh : ∀ p < M, ∀ r < M, g p = g r ∨ h✝ p r = 0;  h : x✝ ∈ range 2  ⊢ ∑ i, ((dot (2 * M)) ((ann (2 * p + x✝)) (π 0 i v))) ((ann (2 * r + x✝)) (π 0 i v)) = ((dot (2 * M)) ((ann (2 * p + x✝)) v)) ((ann (2 * r + x✝)) v) -/ simp only [a, d h, e, b]
  --> ⊢ (S4 M fun p q r s => W p q r s * S2 2 fun a b => ∑ i, G2 (2 * M) (π 0 i v) (π 0 i v) (2 * p + a) (2 * q + b) (2 * r + a) (2 * s + b)) = S4 M fun p q r s => W p q r s * g2 M v v p q r s
  · refine S4_cg fun p x q y r z s w => ?_; rcases hW p x q y r z s w with e | e; swap; /-> p : ℕ;  x : p < M;  q : ℕ;  y : q < M;  r : ℕ;  z : r < M;  s : ℕ;  w : s < M;  e : W p q r s = 0  ⊢ (W p q r s * …) = W p q r s * g2 M v v p q r s -/ simp [e]
    --> p : ℕ;  x : p < M;  q : ℕ;  y : q < M;  r : ℕ;  z : r < M;  s : ℕ;  w : s < M
    --> e : g p + g q = g r + g s  ⊢ (W p q r s * …) = W p q r s * g2 M v v p q r s
    unfold g2 S2; refine congrArg₂ (· * ·) rfl (sum_congr rfl fun _ h => sum_congr rfl fun _ k => ?_); /-> hh : ∀ p < M, ∀ r < M, g p = g r ∨ h✝ p r = 0;  h : x✝¹ ∈ range 2;  k : x✝ ∈ range 2  ⊢ (fun a b => …) x✝¹ x✝ = (fun a b => G2 (2 * M) v v (2 * p + a) (2 * q + b) (2 * r + a) (2 * s + b)) x✝¹ x✝ -/ simp only [G2, a, d h, d k, zero_add, e, b]
abbrev Cn (n : ℝ) := Supp fun A => (A.card : ℝ) = n
lemma Cn.ann {n} (h : Cn n v) (p) : Cn (n - 1) (ann p v) := fun A z => by
  --> ⊢ (fun A => ↑(#A) = n - 1) A
  rw [ann_apply] at z; split_ifs at z with k; /-> k : p ∈ A;  z : 0 ≠ 0  ⊢ ↑(#A) = n - 1 -/ simp at z
  --> k : p ∉ A;  z : phase p A * v (insert p A) ≠ 0  ⊢ ↑(#A) = n - 1
  have := h _ (right_ne_zero_of_mul z); simp [k] at this; beta_reduce; /-> this : ↑(#A) + 1 = n -/ linarith
lemma num_op (e : ℕ → ℝ) : ∑ q ∈ range K, e q * dot K (ann q u) (ann q v) = ∑ A ∈ (range K).powerset, (∑ q ∈ A, e q) * (u A * v A) := by
  rw [sum_congr rfl fun q h => by rw [← dot_cre (mem_range.1 h)]]
  --> ⊢ ∑ q ∈ range K, e q * ((dot K) ((cre q) ((ann q) u))) v = …
  have k (q A) : cre q (ann q u) A = if q ∈ A then u A else 0 := by
    rw [cre_apply, ann_apply]; rw [if_neg (notMem_erase q A)]; split_ifs with h <;> try rfl
    --> h : q ∈ A  ⊢ phase q A * (phase q (A.erase q) * u (insert q (A.erase q))) = u A
    have : phase q A * phase q A = 1 := by rw [phase, ← prod_mul_distrib]; /-> ⊢ (∏ x ∈ A, (if x < q then -1 else 1) * if x < q then -1 else 1) = 1 -/ exact prod_eq_one fun _ _ => by split_ifs <;> simp
    simp [phase_erase h, ← mul_assoc, this, insert_erase h]
  simp only [dot_apply, k, mul_sum]; rw [sum_comm]; refine sum_congr rfl fun A h => ?_
  --> A : Finset ℕ;  h : A ∈ (range K).powerset
  --> ⊢ ∑ x ∈ range K, e x * ((if x ∈ A then u A else 0) * v A) = (∑ q ∈ A, e q) * (u A * v A)
  simp [inter_eq_right.2 (mem_powerset.1 h), sum_mul]
lemma Cn.tr {n} (h : Cn n v) (u) : ∑ q ∈ range M, g1 M u v q q = n * dot (2 * M) u v := by
  have := num_op (K := 2 * M) (u := u) (v := v) fun _ => 1
  --> this : ∑ q ∈ range (2 * M), 1 * ((dot (2 * M)) ((CI.ann q) u)) ((CI.ann q) v) = ∑ A ∈ (range (2 * M)).powerset, (∑ q ∈ A, 1) * (u A * v A)
  simp only [one_mul] at this; rw [sum2] at this; refine this.trans ?_; rw [dot_apply, mul_sum]; refine sum_congr rfl fun A _ => ?_
  --> this : ∑ p ∈ range M, ∑ a ∈ range 2, ((dot (2 * M)) ((CI.ann (2 * p + a)) u)) ((CI.ann (2 * p + a)) v) = …
  --> A : Finset ℕ;  x✝ : A ∈ (range (2 * M)).powerset  ⊢ (∑ q ∈ A, 1) * (u A * v A) = n * (u A * v A)
  by_cases z : v A = 0; simp [z]; /-> z : ¬v A = 0 -/ simp [← h A z]
lemma Cn.con {n} (h : Cn n v) (f : ℕ → ℕ → ℝ) : S4 M (fun p q r s => (if q = s then f p r else 0) * g2 M u v p q r s) = S2 M fun p r => (n - 1) * f p r * g1 M u v p r := by
  simp only [ite_mul, zero_mul, S4_dl]; refine S2_cg fun p _ r _ => ?_
  --> p : ℕ;  x✝¹ : p < M;  r : ℕ;  x✝ : r < M
  --> ⊢ ∑ q ∈ range M, f p r * g2 M u v p q r q = (n - 1) * f p r * g1 M u v p r
  rw [← mul_sum, mul_comm (n - 1), mul_assoc]; congr 1; simp only [g2, S2, g1, mul_sum]; rw [sum_comm]; /-> ⊢ ∑ y ∈ range 2, ∑ x ∈ range M, ∑ x_1 ∈ range 2, G2 (2 * M) u v (2 * p + y) (2 * x + x_1) (2 * r + y) (2 * x + x_1) = ∑ i ∈ range 2, (n - 1) * ((dot (2 * M)) ((CI.ann (2 * p + i)) u)) ((CI.ann (2 * r + i)) v) -/ exact sum_congr rfl fun a _ => (h.ann _).tr _
lemma S2_dl (d : ℕ → ℝ) (g : ℕ → ℕ → ℝ) : S2 M (fun p r => d p * dl p r * g p r) = ∑ p ∈ range M, d p * g p p := sum_congr rfl fun p h => by simp [dl, mem_range.1 h]
def Hp (M : ℕ) (W : T4) : LinearMap.BilinForm ℝ CI.Vec := (1 / 2 : ℝ) • ∑ p ∈ range M, ∑ q ∈ range M, ∑ r ∈ range M, ∑ s ∈ range M, W p q r s • ∑ a ∈ range 2, ∑ b ∈ range 2, (dot (2 * M)).compl₁₂ (ann (2 * q + b) * ann (2 * p + a)) (ann (2 * s + b) * ann (2 * r + a))
lemma Hp_eq (W) : Hp M W u v = S4 M (fun p q r s => W p q r s * g2 M u v p q r s) / 2 := by simp [Hp, S4, S2, g2, G2, div_eq_inv_mul]
def PW (W : T4) (h : ℕ → ℕ → ℝ) : T4 := fun p q r s => W p q r s + (if q = s then h p r else 0) + (if p = r then h q s else 0)
lemma Hp_PW (k : Cn 6 v) (c h W) : Hp M (PW W fun p r => (h p r + c / 6 * dl p r) / 5) v v = Hm M c h W v := by
  rw [Hp_eq, Hm]; simp only [PW, add_mul _ _ (g2 _ _ _ _ _ _ _), S4_add]
  --> ⊢ (((S4 M fun p q r s => W p q r s * g2 M v v p q r s) + S4 M fun p q r s => (if q = s then (h p r + c / 6 * dl p r) / 5 else 0) * g2 M v v p q r s) + S4 M fun p q r s => (if p = r then (h q s + c / 6 * dl q s) / 5 else 0) * g2 M v v p q r s) / 2 = (c * ((dot (2 * M)) v) v + S2 M fun p r => h p r * g1 M v v p r) + (S4 M fun p q r s => W p q r s * g2 M v v p q r s) / 2
  rw [← S4_sw fun p q r s => (if p = r then _ else 0) * g2 M v v p q r s, S4_cg (f := fun p q r s => (if q = s then (h p r + c / 6 * dl p r) / 5 else 0) * g2 M v v q p s r) fun p _ q _ r _ s _ => by rw [g2_sw], k.con]
  --> ⊢ ((… + S2 M fun p r => (6 - 1) * ((h p r + c / 6 * dl p r) / 5) * g1 M v v p r) + S2 M fun p r => (6 - 1) * ((h p r + c / 6 * dl p r) / 5) * g1 M v v p r) / 2 = …
  have := S2_dl (M := M) (fun _ => c / 6) (g1 M v v); rw [← mul_sum, k.tr] at this
  --> this : (S2 M fun p r => c / 6 * dl p r * g1 M v v p r) = c / 6 * (6 * ((dot (2 * M)) v) v)
  simp only [show ∀ x : ℝ, (6 - 1) * (x / 5) = x by intro; ring, S2, add_mul, sum_add_distrib] at this ⊢; linarith
def P4 (M : ℕ) (Y : T4) : Prop := ∀ x : ℕ → ℕ → ℝ, 0 ≤ S4 M fun p q r s => x p q * Y p q r s * x r s
lemma P4.gram {Y} (h : P4 M Y) (w : ℕ → ℕ → CI.Vec) : 0 ≤ S4 M fun p q r s => Y p q r s * dot (2 * M) (w p q) (w r s) := by
  simp only [dot_apply, mul_sum, S4_sum]; /-> ⊢ 0 ≤ ∑ i ∈ (range (2 * M)).powerset, S4 M fun p q r s => Y p q r s * (w p q i * w r s i) -/ exact sum_nonneg fun A _ => (h fun p q => w p q A).trans (S4_cg (by intros; ring)).le
lemma bil_pair (A : ℕ → ℕ → ℝ) (x y : ℕ → ℝ) : bil (M * M) A x y = S4 M fun p q r s => x (p * M + q) * A (p * M + q) (r * M + s) * y (r * M + s) := by
  have k (f : ℕ → ℝ) : ∑ u ∈ range (M * M), f u = S2 M fun p q => f (p * M + q) := by rw [S2, ← sum_range_div_mod]; /-> ⊢ ∑ u ∈ range (M * M), f u = ∑ p ∈ range (M * M), f (p / M * M + p % M) -/ simp [Nat.div_add_mod']
  simp only [bil, k, S4]
lemma dm {q} (h : q < M) (p) : (p * M + q) / M = p ∧ (p * M + q) % M = q := by rw [add_comm, Nat.add_mul_div_right _ _ (by omega)]; simp [Nat.mod_eq_of_lt h, h]
lemma P4.of {Y : T4} (h : psd (M * M) fun u w => Y (u / M) (u % M) (w / M) (w % M)) : P4 M Y := fun x =>
  (psd_bil h fun u => x (u / M) (u % M)).trans (by rw [bil_pair]; /-> ⊢ (S4 M fun p q r s => x ((p * M + q) / M) ((p * M + q) % M) * Y ((p * M + q) / M) ((p * M + q) % M) ((r * M + s) / M) ((r * M + s) % M) * x ((r * M + s) / M) ((r * M + s) % M)) ≤ S4 M fun p q r s => x p q * Y p q r s * x r s -/ exact (S4_cg fun p _ q a r _ s b => by simp only [dm a, dm b]).le)
lemma crude {n : ℝ} (k : Cn n v) {W YS YT : T4} (s : P4 M YS) (t : P4 M YT) {h hc : ℕ → ℕ → ℝ} {d : ℕ → ℝ}
    (e : ∀ p r, (n - 1) * hc p r = h p r - ∑ q ∈ range M, (YS p q r q + 3 * YT p q r q) - d p * dl p r) {Wc : T4}
    (w : ∀ p q r s, Wc p q r s = W p q r s / 2 + (if q = s then hc p r else 0) - (YS p r s q - YT p r s q) + 2 * YT p s r q)
    (P : P4 M fun p q r s => Wc p q r s + Wc q p s r) (c) : c * dot (2 * M) v v + ∑ p ∈ range M, d p * g1 M v v p p ≤ Hm M c h W v := by
  have A : 0 ≤ S4 M fun p q r s => (Wc p q r s + Wc q p s r) * g2 M v v p q r s := by
    simp only [g2, S2, mul_sum, S4_sum]; /-> ⊢ 0 ≤ ∑ x ∈ range 2, ∑ i ∈ range 2, S4 M fun p q r s => (Wc p q r s + Wc q p s r) * G2 (2 * M) v v (2 * p + x) (2 * q + i) (2 * r + x) (2 * s + i) -/ exact sum_nonneg fun _ _ => sum_nonneg fun _ _ => P.gram _
  simp only [add_mul, S4_add] at A
  --> A : 0 ≤ (S4 M fun p q r s => Wc p q r s * g2 M v v p q r s) + S4 M fun p q r s => Wc q p s r * g2 M v v p q r s
  rw [S4_cg (f := fun p q r s => Wc q p s r * g2 M v v p q r s) fun p _ q _ r _ s _ => by rw [← g2_sw], S4_sw fun p q r s => Wc p q r s * g2 M v v p q r s] at A
  --> A : 0 ≤ (S4 M fun p q r s => Wc p q r s * g2 M v v p q r s) + S4 M fun p q r s => Wc p q r s * g2 M v v p q r s
  simp only [w, add_mul, sub_mul, S4_add, S4_sub, k.con, div_eq_inv_mul, mul_assoc (2 : ℝ), mul_assoc (2⁻¹ : ℝ), S4_mul] at A
  simp only [← S2_dl]
  --> ⊢ (c * ((dot (2 * M)) v) v + S2 M fun p r => d p * dl p r * g1 M v v p r) ≤ Hm M c h W v
  have E : S2 M (fun p r => (n * hc p r * g1 M v v p r - 1 * hc p r * g1 M v v p r)) = S2 M (fun p r => h p r * g1 M v v p r) - S4 M (fun p q r s => if q = s then (YS p q r s + 3 * YT p q r s) * g1 M v v p r else 0) - S2 M (fun p r => d p * dl p r * g1 M v v p r) := by
    rw [S4_dl]; simp only [S2, ← sum_sub_distrib, ← sum_mul]; sc; rw [← sub_mul, ← sub_mul, e]; /-> x✝² : x✝³ ∈ range M;  x✝ : x✝¹ ∈ range M  ⊢ (h x✝³ x✝¹ - ∑ q ∈ range M, (YS x✝³ q x✝¹ q + 3 * YT x✝³ q x✝¹ q) - d x✝³ * dl x✝³ x✝¹) * g1 M v v x✝³ x✝¹ = h x✝³ x✝¹ * g1 M v v x✝³ x✝¹ - (∑ i ∈ range M, (YS x✝³ i x✝¹ i + 3 * YT x✝³ i x✝¹ i)) * g1 M v v x✝³ x✝¹ - d x✝³ * dl x✝³ x✝¹ * g1 M v v x✝³ x✝¹ -/ ring
  let g (a b p q : ℕ) := cre (2 * q + b) (ann (2 * p + a) v)
  have G (a b c d p q r s) (hq : q < M) (hb : b < 2) (hd : d < 2) : dot (2 * M) (g a b p q) (g c d r s) = (if q = s ∧ b = d then dot (2 * M) (ann (2 * p + a) v) (ann (2 * r + c) v) else 0) - dot (2 * M) (ann (2 * p + a) v) (cre (2 * s + d) (ann (2 * q + b) (ann (2 * r + c) v))) := by
    simp only [g]; rw [dot_cre (by omega), ann_cre]; simp only [show 2 * q + b = 2 * s + d ↔ q = s ∧ b = d by omega]; /-> ⊢ … ((if q = s ∧ b = d then (ann (2 * r + c)) v else 0) - (cre (2 * s + d)) …) = (if q = s ∧ b = d then ((dot (2 * M)) ((ann (2 * p + a)) v)) ((ann (2 * r + c)) v) else 0) - ((dot (2 * M)) ((ann (2 * p + a)) v)) ((cre (2 * s + d)) ((ann (2 * q + b)) ((ann (2 * r + c)) v))) -/ split_ifs <;> simp
  have G' (x q r s) (h : s < 2 * M) : dot (2 * M) (ann x v) (cre s (ann q (ann r v))) = G2 (2 * M) v v x s r q := by rw [dot_comm, dot_cre h, dot_comm]; /-> ⊢ ((dot (2 * M)) ((ann s) ((ann x) v))) ((ann q) ((ann r) v)) = G2 (2 * M) v v x s r q -/ rfl
  have B := add_nonneg (add_nonneg (s.gram fun p q => g 0 0 p q + g 1 1 p q) (t.gram fun p q => g 0 0 p q - g 1 1 p q)) (mul_nonneg two_pos.le (add_nonneg (t.gram (g 0 1)) (t.gram (g 1 0))))
  --> B : 0 ≤ ((S4 M fun p q r s => YS p q r s * ((dot (2 * M)) (g 0 0 p q + g 1 1 p q)) (g 0 0 r s + g 1 1 r s)) + S4 M fun p q r s => YT p q r s * ((dot (2 * M)) (g 0 0 p q - g 1 1 p q)) (g 0 0 r s - g 1 1 r s)) + 2 * ((S4 M fun p q r s => YT p q r s * ((dot (2 * M)) (g 0 1 p q)) (g 0 1 r s)) + S4 M fun p q r s => YT p q r s * ((dot (2 * M)) (g 1 0 p q)) (g 1 0 r s))
  simp only [← S4_add, ← S4_mul] at B
  --> B : 0 ≤ S4 M fun p q r s => … + … + 2 * (… + …)
  rw [S4_cg (g := fun p q r s => (if q = s then (YS p q r s + 3 * YT p q r s) * g1 M v v p r else 0) + (YS p q r s * g2 M v v p s q r - YT p q r s * g2 M v v p s q r) - 2 * (YT p q r s * g2 M v v p s r q))] at B
  --> B : 0 ≤ S4 M fun p q r s => (if q = s then (YS p q r s + 3 * YT p q r s) * g1 M v v p r else 0) + (YS p q r s * g2 M v v p s q r - YT p q r s * g2 M v v p s q r) - 2 * (YT p q r s * g2 M v v p s r q)
  · simp only [S4_add, S4_sub, S4_mul] at B
    --> B : 0 ≤ (S4 M fun p q r s => if q = s then … else 0) + ((S4 M fun p q r s => YS p q r s * g2 M v v p s q r) - S4 M fun p q r s => YT p q r s * g2 M v v p s q r) - 2 * S4 M fun p q r s => YT p q r s * g2 M v v p s r q
    have x (Y : T4) : S4 M (fun p q r s => Y p q r s * g2 M v v p s q r) = S4 M fun p q r s => Y p r s q * g2 M v v p q r s := by rw [← S4_34, ← S4_23]
    have y : S4 M (fun p q r s => YT p q r s * g2 M v v p s r q) = S4 M fun p q r s => YT p s r q * g2 M v v p q r s := by rw [← S4_23, ← S4_34, ← S4_23]
    rw [x, x, y] at B; rw [Hm]; /-> B : 0 ≤ … + ((S4 M fun p q r s => YS p r s q * g2 M v v p q r s) - S4 M fun p q r s => YT p r s q * g2 M v v p q r s) - 2 * S4 M fun p q r s => YT p s r q * g2 M v v p q r s  ⊢ … ≤ (c * ((dot (2 * M)) v) v + S2 M fun p r => h p r * g1 M v v p r) + (S4 M fun p q r s => W p q r s * g2 M v v p q r s) / 2 -/ linarith
  intro p _ q hq r _ s hs
  --> p : ℕ;  a✝¹ : p < M;  q : ℕ;  hq : q < M;  r : ℕ;  a✝ : r < M;  s : ℕ;  hs : s < M  ⊢ (long)
  simp only [map_add, map_sub, LinearMap.add_apply, LinearMap.sub_apply]
  simp (disch := omega) only [G, G']
  simp only [g1, g2, S2, sum_range_succ, sum_range_zero, G2r (2 * p + _) _ (2 * r + _) (2 * q + _)]
  by_cases z : q = s <;> simp [z] <;> ring
def Ws (W : T4) : T4 := fun p q r s => if p % 2 = r % 2 ∧ q % 2 = s % 2 then W (p / 2) (q / 2) (r / 2) (s / 2) else 0
lemma Hp_spin (W) : S4 M (fun p q r s => W p q r s * g2 M u v p q r s) = S4 (2 * M) fun p q r s => Ws W p q r s * G2 (2 * M) u v p q r s := by
  have d (p : ℕ) : (2 * p + 1) / 2 = p := by omega
  simp [S4, S2, sum2, g2, sum_range_succ, Ws, d, mul_add, sum_add_distrib]
lemma Hm_el (c h) (W : T4) : CI.element (2 * M) (· % 2) c (fun p q => h (p / 2) (q / 2)) (fun p q r s => W (p / 2) (r / 2) (q / 2) (s / 2)) v v = Hm M c h W v := by
  have d (p : ℕ) : (2 * p + 1) / 2 = p := by omega
  rw [Hm, Hp_spin, ← S4_23, CI.element]; congr 2
  --> ⊢ ∑ p ∈ range (2 * M), ∑ q ∈ range (2 * M), (if p % 2 = q % 2 then h (p / 2) (q / 2) else 0) * ((dot (2 * M)) ((ann p) v)) ((ann q) v) = S2 M fun p r => h p r * g1 M v v p r
  simp [S2, sum2, g1, sum_range_succ, d, mul_add, sum_add_distrib]
def k4 (a b c d : ℕ) : CI.Vec := cre a (cre b (cre c (cre d (basis ∅))))
def st (a b c d e f : ℕ) : Finset ℕ := {f, e, d, c, b, a}
lemma cre_min {a} {A : Finset ℕ} (h : ∀ q ∈ A, a < q) : cre a (basis A) = basis (insert a A) := by
  rw [cre_basis, if_neg fun k => lt_irrefl _ (h a k), phase, prod_eq_one fun q k => if_neg (h q k).le.not_gt, one_smul]
lemma k4_eq {a b c d} (h : a < b ∧ b < c ∧ c < d) : k4 a b c d = basis {a, b, c, d} := by
  rw [k4, cre_min, cre_min, cre_min, cre_min]; rfl; /-> ⊢ ∀ q ∈ insert b (insert c (insert d ∅)), a < q -/ all_goals simp <;> omega
lemma list_inj {l m : List ℕ} (a : l.Pairwise (· < ·)) (b : m.Pairwise (· < ·)) (h : ∀ x, x ∈ l ↔ x ∈ m) : l = m := a.eq_of_mem_iff b h
lemma dot_k4 {a b c d a' b' c' d'} (h : a < b ∧ b < c ∧ c < d) (k : a' < b' ∧ b' < c' ∧ c' < d') (l : d < K) : dot K (k4 a b c d) (k4 a' b' c' d') = if a = a' ∧ b = b' ∧ c = c' ∧ d = d' then 1 else 0 := by
  rw [k4_eq h, k4_eq k, dot_basis (by intro x; simp; omega), basis, Pi.single_apply]; refine if_congr ⟨fun e => ?_, by simp +contextual⟩ rfl rfl
  --> e : {a, b, c, d} = {a', b', c', d'}  ⊢ a = a' ∧ b = b' ∧ c = c' ∧ d = d'
  simpa using list_inj (l := [a, b, c, d]) (m := [a', b', c', d']) (by simp; omega) (by simp; omega) (by simpa using Finset.ext_iff.1 e)
abbrev Srt (a b c d e f : ℕ) : Prop := a < b ∧ b < c ∧ c < d ∧ d < e ∧ e < f
lemma st_inj {a b c d e f a' b' c' d' e' f'} (h : Srt a b c d e f) (k : Srt a' b' c' d' e' f') : st a b c d e f = st a' b' c' d' e' f' ↔ a = a' ∧ b = b' ∧ c = c' ∧ d = d' ∧ e = e' ∧ f = f' := by
  refine ⟨fun z => ?_, by simp +contextual⟩; unfold Srt at *
  --> h : a < b ∧ b < c ∧ c < d ∧ d < e ∧ e < f;  k : a' < b' ∧ b' < c' ∧ c' < d' ∧ d' < e' ∧ e' < f'
  --> z : st a b c d e f = st a' b' c' d' e' f'  ⊢ a = a' ∧ b = b' ∧ c = c' ∧ d = d' ∧ e = e' ∧ f = f'
  simpa using list_inj (l := [a, b, c, d, e, f]) (m := [a', b', c', d', e', f']) (by simp; omega) (by simp; omega) (fun x => by rw [← List.mem_reverse, ← List.mem_reverse (as := a' :: _)]; /-> x : ℕ  ⊢ x ∈ [a, b, c, d, e, f].reverse ↔ x ∈ [a', b', c', d', e', f'].reverse -/ simpa [st] using Finset.ext_iff.1 z x)
lemma st_sum {G : Type} [AddCommMonoid G] {a b c d e f} (h : Srt a b c d e f) (g : ℕ → G) : ∑ p ∈ st a b c d e f, g p = g a + g b + g c + g d + g e + g f := by
  unfold Srt at h; rw [st, sum_insert, sum_insert, sum_insert, sum_insert, sum_insert, sum_singleton]; abel; /-> h : a < b ∧ b < c ∧ c < d ∧ d < e ∧ e < f  ⊢ b ∉ {a} -/ all_goals simp; omega
def P15 (a b c d e f : ℕ) (F : ℕ → ℕ → ℕ → ℕ → ℕ → ℕ → ℝ) : ℝ :=
  F c d e f a b - F b d e f a c + F a d e f b c + F b c e f a d - F a c e f b d + F a b e f c d - F b c d f a e + F a c d f b e - F a b d f c e + F a b c f d e + F b c d e a f - F a c d e b f + F a b d e c f - F a b c e d f + F a b c d e f
lemma pairs {a b c d e f} (h : Srt a b c d e f) (l : f < K) (F : ℕ → ℕ → ℝ) (L : ℕ → ℕ → CI.Vec →ₗ[ℝ] ℝ) :
    S2 K (fun p q => L p q (ann q (ann p (basis (st a b c d e f))))) = P15 a b c d e f fun a b c d p q => L p q (k4 a b c d) - L q p (k4 a b c d) := by
  unfold Srt at h
  --> h : a < b ∧ b < c ∧ c < d ∧ d < e ∧ e < f
  have E : basis (st a b c d e f) = cre a (cre b (k4 c d e f)) := by
    rw [k4_eq (by omega), cre_min, cre_min]; congr 1; ext; simp [st]; tauto; /-> ⊢ ∀ q ∈ {b, c, d, e, f}, a < q -/ all_goals simp; omega
  have z (p) : ann p (basis ∅) = 0 := by simp [ann_basis]
  have i {V : Type} [AddCommGroup V] [Module ℝ V] (T : CI.Vec →ₗ[ℝ] V) (p q : ℕ) (v) : T (if p = q then v else 0) = if p = q then T v else 0 := by split_ifs <;> simp
  simp only [E, k4, P15, S2, ann_cre, z, map_sub, map_zero, i, sub_zero, sum_sub_distrib, sum_ite_irrel, sum_const_zero, sum_ite_eq', mem_range, l, show a < K ∧ b < K ∧ c < K ∧ d < K ∧ e < K by omega, if_true]; ring
lemma P15_cg {a b c d e f F G} (h : Srt a b c d e f) (k : ∀ x y z w p q, x < y ∧ y < z ∧ z < w → w ≤ f → p ≤ f → q ≤ f → b ≤ y → y ≤ d → F x y z w p q = G x y z w p q) : P15 a b c d e f F = P15 a b c d e f G := by
  unfold Srt at h; /-> h : a < b ∧ b < c ∧ c < d ∧ d < e ∧ e < f -/ simp (disch := omega) only [P15, k]
lemma Hp_st {a b c d e f a' b' c' d' e' f'} (h : Srt a b c d e f) (k : Srt a' b' c' d' e' f') (l : f < 2 * M) (l' : f' < 2 * M) {W : T4} (sw : ∀ p < M, ∀ q < M, ∀ r < M, ∀ s < M, W q p s r = W p q r s) :
    Hp M W (basis (st a b c d e f)) (basis (st a' b' c' d' e' f')) = P15 a b c d e f fun x y z w p q => P15 a' b' c' d' e' f' fun x' y' z' w' r s => if x = x' ∧ y = y' ∧ z = z' ∧ w = w' then Ws W p q r s - Ws W p q s r else 0 := by
  have A := pairs h l 0 fun p q => ∑ r ∈ range (2 * M), ∑ s ∈ range (2 * M), Ws W p q r s • (dot (2 * M)).flip (ann s (ann r (basis (st a' b' c' d' e' f'))))
  have B (p q v) := pairs k l' 0 fun r s => Ws W p q r s • dot (2 * M) v
  --> B : ∀ (p q : ℕ) (v : Vec), (S2 (2 * M) fun p_1 q_1 => (Ws W p q p_1 q_1 • (dot (2 * M)) v) ((ann q_1) ((ann p_1) (basis (st a' b' c' d' e' f'))))) = P15 a' b' c' d' e' f' fun a b c d p_1 q_1 => (Ws W p q p_1 q_1 • (dot (2 * M)) v) (k4 a b c d) - (Ws W p q q_1 p_1 • (dot (2 * M)) v) (k4 a b c d)
  simp only [LinearMap.sum_apply, LinearMap.smul_apply, LinearMap.BilinForm.flip_apply, smul_eq_mul, S2] at A B
  --> B : ∀ (p q : ℕ) (v : Vec), ∑ x ∈ range (2 * M), ∑ x_1 ∈ range (2 * M), Ws W p q x x_1 * ((dot (2 * M)) v) ((ann x_1) ((ann x) (basis (st a' b' c' d' e' f')))) = P15 a' b' c' d' e' f' fun a b c d p_1 q_1 => Ws W p q p_1 q_1 * ((dot (2 * M)) v) (k4 a b c d) - Ws W p q q_1 p_1 * ((dot (2 * M)) v) (k4 a b c d)
  rw [Hp_eq, Hp_spin]; simp only [S4, S2, G2]; rw [A]; simp only [B]
  have dv (a b c d e f F) : P15 a b c d e f F / 2 = P15 a b c d e f fun x y z w p q => F x y z w p q / 2 := by simp only [P15]; ring
  have sb (F G) : P15 a' b' c' d' e' f' F - P15 a' b' c' d' e' f' G = P15 a' b' c' d' e' f' fun x y z w p q => F x y z w p q - G x y z w p q := by simp only [P15]; ring
  simp only [sb, dv]; refine P15_cg h fun x y z w p q o _ _ _ _ _ => P15_cg k fun x' y' z' w' r s o' _ _ _ _ _ => ?_
  --> x y z w p q : ℕ;  o : x < y ∧ y < z ∧ z < w;  x✝⁹ : w ≤ f;  x✝⁸ : p ≤ f;  x✝⁷ : q ≤ f;  x✝⁶ : b ≤ y
  --> x✝⁵ : y ≤ d;  x' y' z' w' r s : ℕ;  o' : x' < y' ∧ y' < z' ∧ z' < w';  x✝⁴ : w' ≤ f';  x✝³ : r ≤ f'
  --> x✝² : s ≤ f';  x✝¹ : b' ≤ y';  x✝ : y' ≤ d'
  --> ⊢ (Ws W p q r s * ((dot (2 * M)) (k4 x y z w)) (k4 x' y' z' w') - Ws W p q s r * ((dot (2 * M)) (k4 x y z w)) (k4 x' y' z' w') - (Ws W q p r s * ((dot (2 * M)) (k4 x y z w)) (k4 x' y' z' w') - Ws W q p s r * ((dot (2 * M)) (k4 x y z w)) (k4 x' y' z' w'))) / 2 = …
  have S (r s) (_ : r ≤ f') (_ : s ≤ f') : Ws W q p s r = Ws W p q r s := if_congr and_comm (by apply sw <;> omega) rfl
  rw [dot_k4 o o' (by omega), S r s ‹_› ‹_›, S s r ‹_› ‹_›]; /-> ⊢ (((Ws W p q r s * if x = x' ∧ y = y' ∧ z = z' ∧ w = w' then 1 else 0) - Ws W p q s r * if x = x' ∧ y = y' ∧ z = z' ∧ w = w' then 1 else 0) - ((Ws W p q s r * if x = x' ∧ y = y' ∧ z = z' ∧ w = w' then 1 else 0) - Ws W p q r s * if x = x' ∧ y = y' ∧ z = z' ∧ w = w' then 1 else 0)) / 2 = … -/ split_ifs <;> ring
lemma peel (n m : ℕ) (f : Finset ℕ → ℝ) : ∑ A ∈ powersetCard (n + 1) (range m), f A = ∑ x ∈ range m, ∑ A ∈ powersetCard n (range x), f (insert x A) := by
  induction m with
  --> ⊢ ∑ A ∈ powersetCard (n + 1) (range 0), f A = ∑ x ∈ range 0, ∑ A ∈ powersetCard n (range x), f (insert x A)
  | zero => rw [powersetCard_eq_empty.2 (by simp)]; /-> ⊢ ∑ A ∈ ∅, f A = ∑ x ∈ range 0, ∑ A ∈ powersetCard n (range x), f (insert x A) -/ simp
  | succ m ih =>
    --> ih : ∑ A ∈ powersetCard (n + 1) (range m), f A = ∑ x ∈ range m, ∑ A ∈ powersetCard n (range x), f (insert x A)
    --> ⊢ ∑ A ∈ powersetCard (n + 1) (range (m + 1)), f A = ∑ x ∈ range (m + 1), …
    rw [sum_range_succ, ← ih]; simp only [powersetCard_eq_filter, sum_filter]; rw [range_add_one, sum_powerset_insert (by simp)]; congr 1
    --> ⊢ (∑ t ∈ (range m).powerset, if #(insert m t) = n + 1 then f (insert m t) else 0) = ∑ a ∈ (range m).powerset, if #a = n then f (insert m a) else 0
    refine sum_congr rfl fun A h => ?_; rw [card_insert_of_notMem fun c => by simpa using mem_powerset.1 h c]; /-> A : Finset ℕ;  h : A ∈ (range m).powerset  ⊢ (if #A + 1 = n + 1 then f (insert m A) else 0) = if #A = n then f (insert m A) else 0 -/ simp
end Z
end
end

-- Module Fesh
section
noncomputable section
namespace Z
open QM Finset CI
open Numerics hiding dl
lemma ndl' : Numerics.dl = dl := by funext a b; simp [Numerics.dl, dl]
variable [Ok] {M : ℕ} {v : CI.Vec}
def dA (d : ℕ) := st (dO d 0) (dO d 1) (dO d 2) (dO d 3) (dO d 4) (dO d 5)
lemma dS {d} (h : d < nD) : Srt (dO d 0) (dO d 1) (dO d 2) (dO d 3) (dO d 4) (dO d 5) := by have := f_dets d h; unfold Srt; /-> this : dO d 0 < dO d 1 ∧ dO d 1 < dO d 2 ∧ dO d 2 < dO d 3 ∧ dO d 3 < dO d 4 ∧ dO d 4 < dO d 5 ∧ dO d 5 < 2 * nU  ⊢ dO d 0 < dO d 1 ∧ dO d 1 < dO d 2 ∧ dO d 2 < dO d 3 ∧ dO d 3 < dO d 4 ∧ dO d 4 < dO d 5 -/ omega
def Phi (k : ℕ) : CI.Vec := ∑ d ∈ range nD, if ds d = k then dc d • basis (dA d) else 0
lemma Phi_lin (L : CI.Vec →ₗ[ℝ] ℝ) (k) : L (Phi k) = ∑ d ∈ range nD, if ds d = k then dc d * L (basis (dA d)) else 0 := by rw [Phi, map_sum]; sc; /-> x✝ : x✝¹ ∈ range nD  ⊢ L (if ds x✝¹ = k then dc x✝¹ • basis (dA x✝¹) else 0) = if ds x✝¹ = k then dc x✝¹ * L (basis (dA x✝¹)) else 0 -/ split_ifs <;> simp
lemma Phi_ap (k A) : Phi k A = ∑ d ∈ range nD, if ds d = k ∧ dA d = A then dc d else 0 := by
  refine (Phi_lin (.proj A) k).trans ?_; /-> ⊢ (∑ d ∈ range nD, if ds d = k then dc d * (LinearMap.proj A) (basis (dA d)) else 0) = … -/ simp [basis, Pi.single_apply, ite_and, eq_comm (a := A)]
lemma Phi_supp (k) : Supp (fun A => ∃ d < nD, ds d = k ∧ dA d = A) (Phi k) := fun A h => by
  --> ⊢ (fun A => ∃ d < nD, ds d = k ∧ dA d = A) A
  rw [Phi_ap] at h; obtain ⟨d, a, b⟩ := exists_ne_zero_of_sum_ne_zero h; /-> h : (∑ d ∈ range nD, if ds d = k ∧ dA d = A then dc d else 0) ≠ 0;  d : ℕ;  a : d ∈ range nD;  b : (if ds d = k ∧ dA d = A then dc d else 0) ≠ 0  ⊢ ∃ d < nD, ds d = k ∧ dA d = A -/ exact ⟨d, mem_range.1 a, (ite_ne_right_iff.1 b).1⟩
def sge (W : T4) (y p q e : ℕ) : ℝ := if ekey e = y then dc (e / 15) * uS (e % 15) * (Ws W p q (dO (e / 15) (uI (e % 15))) (dO (e / 15) (uJ (e % 15))) - Ws W p q (dO (e / 15) (uJ (e % 15))) (dO (e / 15) (uI (e % 15)))) else 0
def sg (W : T4) (k a b c d e f : ℕ) : ℝ := P15 a b c d e f fun a b c d p q => ∑ t ∈ range (elen (keyN k a b c d % 40000003)), sge W (keyN k a b c d) p q (emem (keyN k a b c d % 40000003) t)
def sgH (W : T4) (k l : ℕ) : ℝ := ∑ d ∈ range nD, if ds d = k then dc d * sg W l (dO d 0) (dO d 1) (dO d 2) (dO d 3) (dO d 4) (dO d 5) else 0
abbrev Sw (M : ℕ) (W : T4) := ∀ p < M, ∀ q < M, ∀ r < M, ∀ s < M, W q p s r = W p q r s
lemma dig {a b : ℕ} (x y) (h : a < 512) (k : b < 512) : a + 512 * x = b + 512 * y ↔ a = b ∧ x = y := by omega
lemma sg_eq {W} (sw : Sw M W) (m : M ≤ 256) {k} (hk : ∀ d < nD, ds d = k → dO d 5 < 2 * M) {a b c d e f} (h : Srt a b c d e f) (l : f < 2 * M) : Hp M W (basis (st a b c d e f)) (Phi k) = sg W k a b c d e f := by
  have B (y p q) := bucket f_eb1 f_eb2 (Nat.mod_lt y (by norm_num)) (sge W y p q) fun e _ n => if_neg fun z => n (by rw [ehash, z])
  --> B : ∀ (y p q : ℕ), ∑ t ∈ range (elen (y % 40000003)), sge W y p q (emem (y % 40000003) t) = ∑ a ∈ range nE, sge W y p q a
  have C (y p q) : ∑ e ∈ range nE, sge W y p q e = ∑ d ∈ range nD, dc d * P15 (dO d 0) (dO d 1) (dO d 2) (dO d 3) (dO d 4) (dO d 5) fun a b c e r s => if keyN (ds d) a b c e = y then Ws W p q r s - Ws W p q s r else 0 := by
    refine .trans (sum_congr (show range nE = range (nD * 15) from rfl) fun e _ => by simp only [mul_ite_zero]; rfl) <| (sum_range_div_mod nD 15 fun d u => dc d * uS u * if keyN (ds d) (dO d (uK0 u)) (dO d (uK1 u)) (dO d (uK2 u)) (dO d (uK3 u)) = y then Ws W p q (dO d (uI u)) (dO d (uJ u)) - Ws W p q (dO d (uJ u)) (dO d (uI u)) else 0).trans (sum_congr rfl fun d _ => ?_)
    --> h : Srt a b c d✝ e f;  x✝ : d ∈ range nD
    --> ⊢ (∑ j ∈ range 15, dc d * uS j * if keyN (ds d) (dO d (uK0 j)) (dO d (uK1 j)) (dO d (uK2 j)) (dO d (uK3 j)) = y then Ws W p q (dO d (uI j)) (dO d (uJ j)) - Ws W p q (dO d (uJ j)) (dO d (uI j)) else 0) = …
    simp only [sum_range_succ, sum_range_zero, P15, uS, uI, uJ, uK0, uK1, uK2, uK3, Nat.reduceEqDiff, if_true, if_false, Nat.reduceAdd, Nat.reduceMod]; ring
  have S (F : ℕ → ℕ → ℕ → ℕ → ℕ → ℕ → ℕ → ℝ) : P15 a b c d e f (fun x y z w p q => ∑ i ∈ range nD, dc i * F i x y z w p q) = ∑ i ∈ range nD, dc i * P15 a b c d e f (F i) := by simp only [P15, mul_add, mul_sub, sum_add_distrib, sum_sub_distrib]
  simp only [sg, B, C]; rw [S, Phi_lin]; refine sum_congr rfl fun i hi => ?_
  --> i : ℕ;  hi : i ∈ range nD
  --> ⊢ (if ds i = k then dc i * ((Hp M W) (basis (st a b c d e f))) (basis (dA i)) else 0) = dc i * P15 a b c d e f fun a b c d p q => P15 (dO i 0) (dO i 1) (dO i 2) (dO i 3) (dO i 4) (dO i 5) fun a_1 b_1 c_1 e r s => if keyN (ds i) a_1 b_1 c_1 e = keyN k a b c d then Ws W p q r s - Ws W p q s r else 0
  rw [mem_range] at hi; have u := (f_dets i hi).2.2.2.2.2; have := f_dims
  --> hi : i < nD;  u : dO i 5 < 2 * nU;  this : 5 ≤ nM ∧ nM ≤ nU ∧ nU ≤ nN ∧ nM ≤ nS ∧ nS ≤ nN ∧ nU ≤ 256
  rw [P15_cg h (G := fun x y z w p q => P15 (dO i 0) (dO i 1) (dO i 2) (dO i 3) (dO i 4) (dO i 5) fun x' y' z' w' r s => if ds i = k ∧ x = x' ∧ y = y' ∧ z = z' ∧ w = w' then Ws W p q r s - Ws W p q s r else 0)
    fun x y z w p q o _ _ _ _ _ => P15_cg (dS hi) fun x' y' z' w' r s o' _ _ _ _ _ => if_congr (by simp (disch := omega) only [keyN, dig]; omega) rfl rfl]
  --> ⊢ … = dc i * P15 a b c d e f fun x y z w p q => P15 (dO i 0) (dO i 1) (dO i 2) (dO i 3) (dO i 4) (dO i 5) fun x' y' z' w' r s => if ds i = k ∧ x = x' ∧ y = y' ∧ z = z' ∧ w = w' then Ws W p q r s - Ws W p q s r else 0
  by_cases z : ds i = k
  --> z : ds i = k
  · simp only [z, if_true, true_and, dA, Hp_st h (dS hi) l (hk i hi z) sw]
  --> z : ¬ds i = k
  · simp [z, P15]
lemma sgH_eq {W} (sw : Sw M W) (m : M ≤ 256) {k l} (hk : ∀ d < nD, ds d = k → dO d 5 < 2 * M) (hl : ∀ d < nD, ds d = l → dO d 5 < 2 * M) : Hp M W (Phi k) (Phi l) = sgH W k l :=
  (Phi_lin ((Hp M W).flip (Phi l)) k).trans <| sum_congr rfl fun d h => if_ctx_congr Iff.rfl (fun z => congrArg _ (sg_eq sw m hl (dS (mem_range.1 h)) (hk d (mem_range.1 h) z))) fun _ => rfl
lemma Sw.pw {W} (s : Sw M W) (h) : Sw M (PW W h) := fun p a q b r c t d => by simp only [PW, s p a q b r c t d]; /-> ⊢ ((W p q r t + if p = r then h q t else 0) + if q = t then h p r else 0) = (W p q r t + if q = t then h p r else 0) + if p = r then h q t else 0 -/ ring
lemma sw6 : Sw nM W6 := Sw.pw (W := Wm) (fun _ _ _ _ _ _ _ _ => by unfold Wm; ring) hM5
lemma H6_eq (k : Cn 6 v) : Hp nM W6 v v = Hm nM (-E0) hMod Wm v := by rw [← Hp_PW k]; simp only [neg_div, neg_mul, ← sub_eq_add_neg, ← ndl']; /-> ⊢ ((Hp nM W6) v) v = ((Hp nM (PW Wm fun p r => (hMod p r - E0 / 6 * Numerics.dl p r) / 5)) v) v -/ rfl
lemma crudeN {n : ℕ} (h : n < 5) (k : Cn (n + 2) v) : ∑ p ∈ range nM, (if n = 4 then (en p : ℝ) / 100 - (e0 0 : ℝ) / 600 else 0) * g1 nM v v p p ≤ Hm nM (-E0) hMod Wm v := by
  have Y {Y} (y : psd nG Y) : P4 nM fun p q r s => if (p < 5 ∨ q < 5) ∧ (r < 5 ∨ s < 5) then Y (gi p q) (gi r s) else 0 := fun x => by
    --> Y : ℕ → ℕ → ℝ;  y : psd nG Y;  x : ℕ → ℕ → ℝ
    --> ⊢ 0 ≤ S4 nM fun p q r s => x p q * (fun p q r s => if (p < 5 ∨ q < 5) ∧ (r < 5 ∨ s < 5) then Y (gi p q) (gi r s) else 0) p q r s * x r s
    have := psd_reindex y (range nM ×ˢ range nM) (fun a => gi a.1 a.2) (fun a h => by simp only [mem_product, mem_range] at h; exact f_gi _ h.1 _ h.2) fun a => if a.1 < 5 ∨ a.2 < 5 then x a.1 a.2 else 0
    --> this : 0 ≤ ∑ a ∈ range nM ×ˢ range nM, ∑ b ∈ range nM ×ˢ range nM, (if a.1 < 5 ∨ a.2 < 5 then x a.1 a.2 else 0) * Y (gi a.1 a.2) (gi b.1 b.2) * if b.1 < 5 ∨ b.2 < 5 then x b.1 b.2 else 0
    simp only [sum_product] at this; refine this.trans (le_of_eq ?_); unfold S4 S2; sc; simp only [ite_and]; split_ifs <;> simp
  have := crude k (W := Wm) (YS := YSf n) (YT := YTf n) (Y (f_Ysd n h).1) (Y (f_Ysd n h).2) (h := hMod) (hc := hcr n) (d := fun p => (if n = 4 then (en p : ℝ) / 100 - (e0 0 : ℝ) / 600 else 0) + E0 / (n + 2))
    (fun p r => by rw [hcr, show (n : ℝ) + 2 - 1 = (n + 1 : ℕ) by push_cast; ring, mul_div_cancel₀ _ (by positivity)]; push_cast; rw [ndl']) (Wc := Wc n) (fun _ _ _ _ => rfl) (.of (f_crude n h)) (-E0)
  --> this : -E0 * ((dot (2 * nM)) v) v + ∑ p ∈ range nM, ((if n = 4 then ↑(en p) / 100 - ↑(e0 0) / 600 else 0) + E0 / (↑n + 2)) * g1 nM v v p p ≤ Hm nM (-E0) hMod Wm v
  simp only [add_mul, sum_add_distrib, ← mul_sum] at this; rw [k.tr, ← mul_assoc, div_mul_cancel₀ _ (by positivity)] at this; /-> this : -E0 * ((dot (2 * nM)) v) v + (∑ x ∈ range nM, (if n = 4 then ↑(en x) / 100 - ↑(e0 0) / 600 else 0) * g1 nM v v x x + E0 * ((dot (2 * nM)) v) v) ≤ Hm nM (-E0) hMod Wm v -/ linarith
def Cl (c : ℕ) (A : Finset ℕ) : Prop := A ⊆ range (2 * nM) ∧ A.card = 6 ∧ ∑ p ∈ A, p % 2 = 3 ∧ (∑ p ∈ A, px (p / 2)) % 2 + 2 * ((∑ p ∈ A, py (p / 2)) % 2) = c
lemma Cl_st {k a b c d e f} (h : Srt a b c d e f) (l : f < 2 * nM) (k4 : k < 4) : Cl k (st a b c d e f) ↔ cls a b c d e f = k := by
  have : st a b c d e f ⊆ range (2 * nM) := by unfold Srt at h; intro x; simp [st]; /-> h : a < b ∧ b < c ∧ c < d ∧ d < e ∧ e < f;  x : ℕ  ⊢ x = f ∨ x = e ∨ x = d ∨ x = c ∨ x = b ∨ x = a → x < 2 * nM -/ omega
  simp only [Cl, this, card_eq_sum_ones, st_sum h, cls, true_and]; split_ifs with z <;> simp [z]; /-> z : ¬a % 2 + b % 2 + c % 2 + d % 2 + e % 2 + f % 2 = 3  ⊢ ¬4 = k -/ omega
def Lp (F : ℕ → ℕ → ℕ → ℕ → ℕ → ℕ → ℝ) : ℝ := ∑ f ∈ range (2 * nM), ∑ e ∈ range f, ∑ d ∈ range e, ∑ c ∈ range d, ∑ b ∈ range c, ∑ a ∈ range b, F a b c d e f
lemma sgL_eq : sgL = sg W6 := rfl
lemma sgLH_eq : sgLH = sgH W6 := by unfold sgLH sgH; /-> ⊢ (fun k l => ∑ v221 ∈ range nD, if ds v221 = k then dc v221 * sgL l (dO v221 0) (dO v221 1) (dO v221 2) (dO v221 3) (dO v221 4) (dO v221 5) else 0) = fun k l => ∑ d ∈ range nD, if ds d = k then dc d * sg W6 l (dO d 0) (dO d 1) (dO d 2) (dO d 3) (dO d 4) (dO d 5) else 0 -/ rw [sgL_eq]
lemma nzf_z {k a b c d} (hk : k < 36) (ha : a < 512) (hb : b < 512) (hc : c < 512) (hd : d < 512) (h : nzf k a b c d = 0) (p q) : sgLk (keyN k a b c d) p q = 0 := by
  rw [sgLk]; refine sum_eq_zero fun t m => ?_
  --> t : ℕ;  m : t ∈ range (elen (keyN k a b c d % 40000003))
  --> ⊢ sgLe (keyN k a b c d) p q (emem (keyN k a b c d % 40000003) t) = 0
  rw [sgLe, if_neg]; intro e; by_cases z : b < 10
  --> e : ekey (emem (keyN k a b c d % 40000003) t) = keyN k a b c d;  z : b < 10  ⊢ False
  · rw [nzf, if_pos z, nzT, nzk, sum_eq_zero_iff] at h; have := h t m; rw [if_pos e] at this; /-> h : ∀ i ∈ range (elen (keyN k a b c d % 40000003)), (if ekey (emem (keyN k a b c d % 40000003) i) = keyN k a b c d then 1 else 0) = 0;  this : 1 = 0 -/ exact one_ne_zero this
  --> e : ekey (emem (keyN k a b c d % 40000003) t) = keyN k a b c d;  z : ¬b < 10  ⊢ False
  · have := f_ekb _ (f_eb2 _ (Nat.mod_lt _ (by norm_num)) t (mem_range.1 m)).1
    --> this : 2473901162496 ≤ ekey (emem (keyN k a b c d % 40000003) t) ∨ ekey (emem (keyN k a b c d % 40000003) t) / 512 % 512 < 10
    rw [e, keyN] at this; clear e h m; /-> this : 2473901162496 ≤ a + 512 * (b + 512 * (c + 512 * (d + 512 * k))) ∨ (a + 512 * (b + 512 * (c + 512 * (d + 512 * k)))) / 512 % 512 < 10 -/ omega
lemma sgf_eq {k a b c d} (p q) (hk : k < 36) (ha : a < 512) (hb : b < 512) (hc : c < 512) (hd : d < 512) : sgf k a b c d p q = sgLk (keyN k a b c d) p q := by
  rw [sgf]; /-> ⊢ (if nzf k a b c d = 0 then 0 else sgLk (keyN k a b c d) p q) = sgLk (keyN k a b c d) p q -/ exact ite_eq_right_iff.2 fun h => (nzf_z hk ha hb hc hd h p q).symm
lemma nz6_z {c k a b x d e f} (h : nz6 c k a b x d e f = 0) (z : cls a b x d e f = c) : sgT k a b x d e f = 0 := by
  rw [nz6, if_pos z] at h; simp only [Nat.add_eq_zero_iff] at h
  --> h : (((((((((((((nzf k x d e f = 0 ∧ nzf k b d e f = 0) ∧ nzf k a d e f = 0) ∧ nzf k b x e f = 0) ∧ nzf k a x e f = 0) ∧ nzf k a b e f = 0) ∧ nzf k b x d f = 0) ∧ nzf k a x d f = 0) ∧ nzf k a b d f = 0) ∧ nzf k a b x f = 0) ∧ nzf k b x d e = 0) ∧ nzf k a x d e = 0) ∧ nzf k a b d e = 0) ∧ nzf k a b x e = 0) ∧ nzf k a b x d = 0
  simp only [sgT, sgf, h, if_true]; /-> ⊢ 0 - 0 + 0 + 0 - 0 + 0 - 0 + 0 - 0 + 0 + 0 - 0 + 0 - 0 + 0 = 0 -/ norm_num
lemma resid2_eq (c k) (hk : k < 36) (m : nM ≤ 256) : resid2 c k = resid c k := by
  rw [resid2, resid]
  refine sum_congr rfl fun f hf => sum_congr rfl fun e he => sum_congr rfl fun d hd => sum_congr rfl fun x hx => ?_
  --> f : ℕ;  hf : f ∈ range (2 * nM);  e : ℕ;  he : e ∈ range f;  d : ℕ;  hd : d ∈ range e;  x : ℕ
  --> hx : x ∈ range d  ⊢ (long)
  have S {a b} (p : b ∈ range (min x 10)) (q : a ∈ range b) : sgL k a b x d e f = sgT k a b x d e f := by
    rw [mem_range] at hf he hd hx p q; /-> hf : f < 2 * nM;  he : e < f;  hd : d < e;  hx : x < d;  p : b < min x 10;  q : a < b -/ simp (disch := omega) only [sgT, sgL, sgf_eq]
  have T {a b} (h : nz6 c k a b x d e f = 0) (D : ℝ) : (if cls a b x d e f = c ∧ e0 0 < esum a b x d e f then sgT k a b x d e f ^ 2 / D else 0) = 0 :=
    ite_eq_right_iff.2 fun z => by rw [nz6_z h z.1]; /-> a b : ℕ;  h : nz6 c k a b x d e f = 0;  D : ℝ;  z : cls a b x d e f = c ∧ e0 0 < esum a b x d e f  ⊢ 0 ^ 2 / D = 0 -/ simp
  split
  --> h✝ : ∑ x1 ∈ range (min x 10), ∑ x0 ∈ range x1, nz6 c k x0 x1 x d e f = 0
  --> ⊢ 0 = ∑ x1 ∈ range (min x 10), ∑ x0 ∈ range x1, if cls x0 x1 x d e f = c ∧ e0 0 < esum x0 x1 x d e f then sgL k x0 x1 x d e f ^ 2 / ((↑(esum x0 x1 x d e f) - ↑(e0 0)) / 100) else 0
  · rename_i h; /-> h : ∑ x1 ∈ range (min x 10), ∑ x0 ∈ range x1, nz6 c k x0 x1 x d e f = 0 -/ exact (sum_eq_zero fun b p => sum_eq_zero fun a q => by rw [S p q]; exact T (sum_eq_zero_iff.1 (sum_eq_zero_iff.1 h b p) a q) _).symm
  --> h✝ : ¬∑ x1 ∈ range (min x 10), ∑ x0 ∈ range x1, nz6 c k x0 x1 x d e f = 0
  --> ⊢ (∑ x1 ∈ range (min x 10), ∑ x0 ∈ range x1, if nz6 c k x0 x1 x d e f = 0 then 0 else if cls x0 x1 x d e f = c ∧ e0 0 < esum x0 x1 x d e f then sgT k x0 x1 x d e f ^ 2 / ((↑(esum x0 x1 x d e f) - ↑(e0 0)) / 100) else 0) = ∑ x1 ∈ range (min x 10), ∑ x0 ∈ range x1, if cls x0 x1 x d e f = c ∧ e0 0 < esum x0 x1 x d e f then sgL k x0 x1 x d e f ^ 2 / ((↑(esum x0 x1 x d e f) - ↑(e0 0)) / 100) else 0
  · exact sum_congr rfl fun b p => sum_congr rfl fun a q => by rw [S p q]; /-> b : ℕ;  p : b ∈ range (min x 10);  a : ℕ;  q : a ∈ range b  ⊢ (if nz6 c k a b x d e f = 0 then 0 else if cls a b x d e f = c ∧ e0 0 < esum a b x d e f then sgT k a b x d e f ^ 2 / ((↑(esum a b x d e f) - ↑(e0 0)) / 100) else 0) = if cls a b x d e f = c ∧ e0 0 < esum a b x d e f then sgT k a b x d e f ^ 2 / ((↑(esum a b x d e f) - ↑(e0 0)) / 100) else 0 -/ exact ite_eq_right_iff.2 fun h => (T h _).symm
lemma olab_aux (s x y a b : ℕ) (h : s ≤ 4) : (s + 5 * (x % 2) + 10 * (y % 2)) % 5 = s ∧ (a + (s + 5 * (x % 2) + 10 * (y % 2)) / 5) % 2 = (a + x) % 2 ∧ (b + (s + 5 * (x % 2) + 10 * (y % 2)) / 10) % 2 = (b + y) % 2 := ⟨by omega, by omega, by omega⟩
lemma ctb_eq (a b x d e f) : ctb (olab x d e f) b a = cls a b x d e f := by
  have h : x % 2 + d % 2 + e % 2 + f % 2 ≤ 4 := by omega
  obtain ⟨p, q, r⟩ := olab_aux _ (px (x / 2) + px (d / 2) + px (e / 2) + px (f / 2)) (py (x / 2) + py (d / 2) + py (e / 2) + py (f / 2)) (px (a / 2) + px (b / 2)) (py (a / 2) + py (b / 2)) h
  --> p : (x % 2 + d % 2 + e % 2 + f % 2 + 5 * ((px (x / 2) + px (d / 2) + px (e / 2) + px (f / 2)) % 2) + 10 * ((py (x / 2) + py (d / 2) + py (e / 2) + py (f / 2)) % 2)) % 5 = x % 2 + d % 2 + e % 2 + f % 2
  --> q : (px (a / 2) + px (b / 2) + (x % 2 + d % 2 + e % 2 + f % 2 + 5 * ((px (x / 2) + px (d / 2) + px (e / 2) + px (f / 2)) % 2) + 10 * ((py (x / 2) + py (d / 2) + py (e / 2) + py (f / 2)) % 2)) / 5) % 2 = (px (a / 2) + px (b / 2) + (px (x / 2) + px (d / 2) + px (e / 2) + px (f / 2))) % 2
  --> r : (py (a / 2) + py (b / 2) + (x % 2 + d % 2 + e % 2 + f % 2 + 5 * ((px (x / 2) + px (d / 2) + px (e / 2) + px (f / 2)) % 2) + 10 * ((py (x / 2) + py (d / 2) + py (e / 2) + py (f / 2)) % 2)) / 10) % 2 = (py (a / 2) + py (b / 2) + (py (x / 2) + py (d / 2) + py (e / 2) + py (f / 2))) % 2
  rw [ctb, olab, p, q, r, cls]; simp only [← add_assoc]
lemma resid3_eq (c k) : resid3 c k = resid2 c k := by
  rw [resid3, resid2]
  iterate 4 refine sum_congr rfl fun _ _ => ?_
  --> x✝⁶ : x✝⁷ ∈ range (2 * nM);  x✝⁴ : x✝⁵ ∈ range x✝⁷;  x✝² : x✝³ ∈ range x✝⁵;  x✝ : x✝¹ ∈ range x✝³
  --> ⊢ rin (olab x✝¹ x✝³ x✝⁵ x✝⁷) c k x✝¹ x✝³ x✝⁵ x✝⁷ = if ∑ x1 ∈ range (min x✝¹ 10), ∑ x0 ∈ range x1, nz6 c k x0 x1 x✝¹ x✝³ x✝⁵ x✝⁷ = 0 then 0 else ∑ x1 ∈ range (min x✝¹ 10), ∑ x0 ∈ range x1, if nz6 c k x0 x1 x✝¹ x✝³ x✝⁵ x✝⁷ = 0 then 0 else if cls x0 x1 x✝¹ x✝³ x✝⁵ x✝⁷ = c ∧ e0 0 < esum x0 x1 x✝¹ x✝³ x✝⁵ x✝⁷ then sgT k x0 x1 x✝¹ x✝³ x✝⁵ x✝⁷ ^ 2 / ((↑(esum x0 x1 x✝¹ x✝³ x✝⁵ x✝⁷) - ↑(e0 0)) / 100) else 0
  have h (a b x d e f) : (if ctb (olab x d e f) b a = c then nz7 0 c k a b x d e f else 0) = nz6 c k a b x d e f := by rw [ctb_eq, nz6, nz7]
  simp only [rin, h]
lemma fesh {c} (hc : c < 4) (sv : Supp (Cl c) v) : 0 ≤ Hp nM W6 v v := by
  have m : nM ≤ 256 := by have := f_dims; omega
  have dL {k} (hk : k < nk c) (d) (h : d < nD) (z : ds d = ko c + k) := (f_detL c hc k hk d h).resolve_left (not_not.2 z)
  --> dL : ∀ {k : ℕ}, k < nk c → ∀ d < nD, ds d = ko c + k → dO d 3 < 10 ∧ dO d 5 < 2 * nM ∧ cls (dO d 0) (dO d 1) (dO d 2) (dO d 3) (dO d 4) (dO d 5) = c
  have d5 {k} (hk : k < nk c) (d h z) := (dL hk d h z).2.1
  --> d5 : ∀ {k : ℕ}, k < nk c → ∀ d < nD, ds d = ko c + k → dO d 5 < 2 * nM
  let I (m) := st (io (ko c + m) 0) (io (ko c + m) 1) (io (ko c + m) 2) (io (ko c + m) 3) (io (ko c + m) 4) (io (ko c + m) 5)
  obtain ⟨t, ht⟩ := solve (n := nk c) (Numerics.Bi c) (fun t z => by
    --> t : ℕ → ℝ;  z : ∀ m < nk c, vm (nk c) t (Numerics.Bi c) m = 0  ⊢ dt (nk c) t t ≤ 0
    have := psd_bil (f_Bi c hc) t
    --> this : 0 ≤ bil (nk c) (fun k l => ∑ v224 ∈ range (nk c), Numerics.Bi c k v224 * Numerics.Bi c l v224 - 0.1 * Numerics.dl k l) t t
    change 0 ≤ bil _ (fun k l => dt _ (Numerics.Bi c k) (Numerics.Bi c l) - 0.1 * Numerics.dl k l) t t at this
    --> this : 0 ≤ bil (nk c) (fun k l => dt (nk c) (Numerics.Bi c k) (Numerics.Bi c l) - 0.1 * Numerics.dl k l) t t
    rw [bil_sub, bil_mul, ndl', bil_dl, ← dt_vm, dt, sum_eq_zero fun i h => by rw [z i (mem_range.1 h), zero_mul]] at this; linarith) fun m => v (I m)
  --> t : ℕ → ℝ;  ht : ∀ m < nk c, vm (nk c) t (Numerics.Bi c) m = v (I m)
  obtain ⟨χ, rfl⟩ : ∃ χ, v = χ + ∑ k ∈ range (nk c), t k • Phi (ko c + k) := ⟨_, (sub_add_cancel _ _).symm⟩
  --> ⊢ 0 ≤ ((Hp nM W6) (χ + ∑ k ∈ range (nk c), t k • Phi (ko c + k))) (χ + ∑ k ∈ range (nk c), t k • Phi (ko c + k))
  have χI (m) (h : m < nk c) : χ (I m) = 0 := by
    have e (k) : Phi (ko c + k) (I m) = Numerics.Bi c k m := (Phi_ap ..).trans (sum_congr rfl fun d hd => if_congr (and_congr_right' (st_inj (dS (mem_range.1 hd)) (f_io c hc m h))) rfl rfl)
    simpa [vm, e] using ht m h
  have sχ : Supp (Cl c) χ := fun A z => by
    --> A : Finset ℕ;  z : χ A ≠ 0  ⊢ Cl c A
    by_contra n; refine n (sv A ?_)
    --> n : ¬Cl c A  ⊢ (χ + ∑ k ∈ range (nk c), t k • Phi (ko c + k)) A ≠ 0
    rwa [Pi.add_apply, Finset.sum_apply, sum_eq_zero, add_zero]
    --> ⊢ ∀ x ∈ range (nk c), (t x • Phi (ko c + x)) A = 0
    intro k hk; rw [mem_range] at hk; refine mul_eq_zero_of_right _ (by_contra fun y => n ?_)
    --> k : ℕ;  hk : k < nk c;  y : ¬Phi (ko c + k) A = 0  ⊢ Cl c A
    obtain ⟨d, a, b, rfl⟩ := Phi_supp _ A y; /-> d : ℕ;  a : d < nD;  b : ds d = ko c + k;  z : χ (dA d) ≠ 0;  n : ¬Cl c (dA d);  y : ¬Phi (ko c + k) (dA d) = 0  ⊢ Cl c (dA d) -/ exact (Cl_st (dS a) (d5 hk d a b) hc).2 (dL hk d a b).2.2
  have c6 : Cn 6 χ := fun A z => by simp [(sχ A z).2.1]
  have sy (u w) : Hp nM W6 u w = Hp nM W6 w u := by
    rw [Hp_eq, Hp_eq, ← S4_tr]; refine congrArg (· / 2) ?_; refine S4_cg fun p a q b r x s y => ?_
    --> p : ℕ;  a : p < nM;  q : ℕ;  b : q < nM;  r : ℕ;  x : r < nM;  s : ℕ;  y : s < nM
    --> ⊢ W6 r s p q * g2 nM u w r s p q = W6 p q r s * g2 nM w u p q r s
    have h (p) (a : p < nM) (r) (b : r < nM) : hM5 r p = hM5 p r := by by_cases z : p = r; rw [z]; /-> z : ¬p = r -/ simp [hM5, hMod, f_Asym p a r b, Numerics.dl, z, Ne.symm z]
    refine congrArg₂ (· * ·) ?_ ?_; simp only [W6, Wm, h p a r x, h q b s y, eq_comm (a := s), eq_comm (a := r)]; ring; unfold g2 S2; sc; /-> x✝² : x✝³ ∈ range 2;  x✝ : x✝¹ ∈ range 2  ⊢ (fun a b => G2 (2 * nM) u w (2 * r + a) (2 * s + b) (2 * p + a) (2 * q + b)) x✝³ x✝¹ = (fun a b => G2 (2 * nM) w u (2 * p + a) (2 * q + b) (2 * r + a) (2 * s + b)) x✝³ x✝¹ -/ exact dot_comm ..
  have ex (F : Finset ℕ → ℝ) : ∑ A ∈ (range (2 * nM)).powerset, χ A * F A = Lp fun a b c d e f => χ (st a b c d e f) * F (st a b c d e f) := by
    rw [← sum_filter_of_ne (p := fun A => A.card = 6) fun A _ z => (sχ A (left_ne_zero_of_mul z)).2.1, ← powersetCard_eq_filter]; simp only [peel, powersetCard_zero, sum_singleton]; /-> ⊢ ∑ x ∈ range (2 * nM), ∑ x_1 ∈ range x, ∑ x_2 ∈ range x_1, ∑ x_3 ∈ range x_2, ∑ x_4 ∈ range x_3, ∑ x_5 ∈ range x_4, χ (insert x (insert x_1 (insert x_2 (insert x_3 (insert x_4 (insert x_5 ∅)))))) * F (insert x (insert x_1 (insert x_2 (insert x_3 (insert x_4 (insert x_5 ∅)))))) = … -/ rfl
  have C := crudeN (n := 4) (by norm_num) (v := χ) (by norm_num; /-> ⊢ Cn 6 χ -/ exact c6)
  --> C : ∑ p ∈ range nM, (if 4 = 4 then ↑(en p) / 100 - ↑(e0 0) / 600 else 0) * g1 nM χ χ p p ≤ Hm nM (-E0) hMod Wm χ
  have N := num_op (K := 2 * nM) (u := χ) (v := χ) fun p => (en (p / 2) : ℝ) / 100 - (e0 0 : ℝ) / 600
  --> N : ∑ q ∈ range (2 * nM), (↑(en (q / 2)) / 100 - ↑(e0 0) / 600) * ((dot (2 * nM)) ((ann q) χ)) ((ann q) χ) = ∑ A ∈ (range (2 * nM)).powerset, (∑ q ∈ A, (↑(en (q / 2)) / 100 - ↑(e0 0) / 600)) * (χ A * χ A)
  rw [sum2, sum_congr rfl fun p _ => sum_congr rfl fun a h => by rw [show (2 * p + a) / 2 = p by simp at h; omega]] at N
  --> N : ∑ p ∈ range nM, ∑ a ∈ range 2, (↑(en p) / 100 - ↑(e0 0) / 600) * ((dot (2 * nM)) ((ann (2 * p + a)) χ)) ((ann (2 * p + a)) χ) = …
  simp only [if_true, g1, mul_sum] at C; rw [N, ← H6_eq c6] at C; simp only [mul_left_comm _ (χ _) (χ _)] at C; rw [ex] at C
  --> C : (Lp fun a b c d e f => χ (st a b c d e f) * ((∑ q ∈ st a b c d e f, (↑(en (q / 2)) / 100 - ↑(e0 0) / 600)) * χ (st a b c d e f))) ≤ ((Hp nM W6) χ) χ
  have X (w) : Hp nM W6 χ w = ∑ A ∈ (range (2 * nM)).powerset, χ A * Hp nM W6 (basis A) w := by
    have : χ = ∑ A ∈ (range (2 * nM)).powerset, χ A • basis A := by
      funext A; simp [basis, Pi.single_apply]; /-> A : Finset ℕ  ⊢ ¬A ⊆ range (2 * nM) → χ A = 0 -/ exact fun n => by_contra fun z => n (sχ A z).1
    conv_lhs => rw [this]
    --> ⊢ ((Hp nM W6) (∑ A ∈ (range (2 * nM)).powerset, χ A • basis A)) w = …
    simp
  have F := psd_bil (f_fesh c hc) t; rw [bil_sub, bil_diag] at F
  --> F : 0 ≤ bil (nk c) (HK c) t t - ∑ i ∈ range (nk c), omg (ko c + i) * rs c i * t i ^ 2
  have HH : Hp nM W6 (∑ k ∈ range (nk c), t k • Phi (ko c + k)) (∑ k ∈ range (nk c), t k • Phi (ko c + k)) = bil (nk c) (HK c) t t := by
    rw [LinearMap.BilinForm.sum_left]; refine sum_congr rfl fun k a => ?_; rw [map_sum]; refine sum_congr rfl fun l b => ?_
    --> k : ℕ;  a : k ∈ range (nk c);  l : ℕ;  b : l ∈ range (nk c)
    --> ⊢ ((Hp nM W6) (t k • Phi (ko c + k))) (t l • Phi (ko c + l)) = t k * HK c k l * t l
    rw [mem_range] at a b; rw [HK, if_pos ⟨a, b⟩, sgLH_eq, ← sgH_eq sw6 m (d5 a) (d5 b)]; simp; /-> a : k < nk c;  b : l < nk c  ⊢ t l * (t k * ((Hp nM W6) (Phi (ko c + k))) (Phi (ko c + l))) = t k * ((Hp nM W6) (Phi (ko c + k))) (Phi (ko c + l)) * t l -/ ring
  have R : ∑ k ∈ range (nk c), omg (ko c + k) * rs c k * t k ^ 2 = Lp fun a b x d e f => ∑ k ∈ range (nk c), omg (ko c + k) * t k ^ 2 * if b < 10 then (if cls a b x d e f = c ∧ e0 0 < esum a b x d e f then sg W6 (ko c + k) a b x d e f ^ 2 / (((esum a b x d e f : ℝ) - e0 0) / 100) else 0) else 0 := by
    simp only [Lp, sum_comm (t := range (nk c)), ← mul_sum]; refine sum_congr rfl fun k a => ?_
    --> k : ℕ;  a : k ∈ range (nk c)
    --> ⊢ omg (ko c + k) * rs c k * t k ^ 2 = omg (ko c + k) * t k ^ 2 * ∑ i ∈ range (2 * nM), ∑ i_1 ∈ range i, ∑ i_2 ∈ range i_1, ∑ i_3 ∈ range i_2, ∑ i_4 ∈ range i_3, ∑ i_5 ∈ range i_4, if i_4 < 10 then if cls i_5 i_4 i_3 i_2 i_1 i = c ∧ e0 0 < esum i_5 i_4 i_3 i_2 i_1 i then sg W6 (ko c + k) i_5 i_4 i_3 i_2 i_1 i ^ 2 / ((↑(esum i_5 i_4 i_3 i_2 i_1 i) - ↑(e0 0)) / 100) else 0 else 0
    rw [rs, if_pos (mem_range.1 a), mul_right_comm, resid3_eq, resid2_eq _ _ (by have := f_k36 c hc; have := mem_range.1 a; omega) m, resid, sgL_eq]; refine congrArg₂ (· * ·) rfl ?_
    --> ⊢ (∑ x5 ∈ range (2 * nM), ∑ x4 ∈ range x5, ∑ x3 ∈ range x4, ∑ x2 ∈ range x3, ∑ x1 ∈ range (min x2 10), ∑ x0 ∈ range x1, if cls x0 x1 x2 x3 x4 x5 = c ∧ e0 0 < esum x0 x1 x2 x3 x4 x5 then sg W6 (ko c + k) x0 x1 x2 x3 x4 x5 ^ 2 / ((↑(esum x0 x1 x2 x3 x4 x5) - ↑(e0 0)) / 100) else 0) = …
    iterate 4 refine sum_congr rfl fun _ _ => ?_
    --> x✝⁶ : x✝⁷ ∈ range (2 * nM);  x✝⁴ : x✝⁵ ∈ range x✝⁷;  x✝² : x✝³ ∈ range x✝⁵;  x✝ : x✝¹ ∈ range x✝³
    --> ⊢ (long)
    simp only [sum_ite_irrel, sum_const_zero]; rw [← sum_filter]; exact sum_congr (by ext; simp) fun _ _ => rfl
  simp only [map_add, LinearMap.add_apply]; rw [HH, sy (∑ _ ∈ _, _) χ, X (∑ _ ∈ _, _), ex]
  --> ⊢ 0 ≤ (((Hp nM W6) χ) χ + Lp fun a b c_1 d e f => χ (st a b c_1 d e f) * ((Hp nM W6) (basis (st a b c_1 d e f))) (∑ x ∈ range (nk c), t x • Phi (ko c + x))) + ((Lp fun a b c_1 d e f => χ (st a b c_1 d e f) * ((Hp nM W6) (basis (st a b c_1 d e f))) (∑ x ∈ range (nk c), t x • Phi (ko c + x))) + bil (nk c) (HK c) t t)
  refine (show ∀ a b c d r : ℝ, a ≤ b → 0 ≤ d - r → 0 ≤ a + (c + c) + r → 0 ≤ b + c + (c + d) by intros; linarith) _ _ _ _ _ C F ?_
  --> ⊢ 0 ≤ (Lp fun a b c d e f => χ (st a b c d e f) * ((∑ q ∈ st a b c d e f, (↑(en (q / 2)) / 100 - ↑(e0 0) / 600)) * χ (st a b c d e f))) + (… + Lp fun a b c_1 d e f => χ (st a b c_1 d e f) * ((Hp nM W6) (basis (st a b c_1 d e f))) (∑ x ∈ range (nk c), t x • Phi (ko c + x))) + ∑ i ∈ range (nk c), omg (ko c + i) * rs c i * t i ^ 2
  rw [R]; simp only [Lp, ← sum_add_distrib]
  refine sum_nonneg fun f hf => sum_nonneg fun e he => sum_nonneg fun d hd => sum_nonneg fun x hx => sum_nonneg fun b hb => sum_nonneg fun a ha => ?_
  --> f : ℕ;  hf : f ∈ range (2 * nM);  e : ℕ;  he : e ∈ range f;  d : ℕ;  hd : d ∈ range e;  x : ℕ
  --> hx : x ∈ range d;  b : ℕ;  hb : b ∈ range x;  a : ℕ;  ha : a ∈ range b
  --> ⊢ 0 ≤ χ (st a b x d e f) * ((∑ q ∈ st a b x d e f, …) * χ (st a b x d e f)) + (χ (st a b x d e f) * ((Hp nM W6) (basis (st a b x d e f))) … + χ (st a b x d e f) * ((Hp nM W6) (basis (st a b x d e f))) …) + ∑ k ∈ range (nk c), omg (ko c + k) * t k ^ 2 * if b < 10 then if cls a b x d e f = c ∧ e0 0 < esum a b x d e f then sg W6 (ko c + k) a b x d e f ^ 2 / ((↑(esum a b x d e f) - ↑(e0 0)) / 100) else 0 else 0
  clear C N F R HH X ex ht; rw [mem_range] at *
  --> hf : f < 2 * nM;  he : e < f;  hd : d < e;  hx : x < d;  hb : b < x;  ha : a < b
  have s : Srt a b x d e f := ⟨ha, hb, hx, hd, he⟩
  have D0 (h : e0 0 < esum a b x d e f) : 0 < ((esum a b x d e f : ℝ) - e0 0) / 100 := div_pos (sub_pos.2 (mod_cast h)) (by norm_num)
  have ω (k) (h : k ∈ range (nk c)) := f_omg c hc k (mem_range.1 h)
  --> ω : ∀ k ∈ range (nk c), 0 < omg (ko c + k)
  by_cases z : χ (st a b x d e f) = 0
  --> z : χ (st a b x d e f) = 0
  · simp only [z, zero_mul, zero_add]; refine sum_nonneg fun k h => mul_nonneg (by have := ω k h; positivity) ?_
    --> k : ℕ;  h : k ∈ range (nk c)
    --> ⊢ 0 ≤ if b < 10 then if cls a b x d e f = c ∧ e0 0 < esum a b x d e f then sg W6 (ko c + k) a b x d e f ^ 2 / ((↑(esum a b x d e f) - ↑(e0 0)) / 100) else 0 else 0
    split_ifs with _ y; have := D0 y.2; positivity; rfl; /-> _ : ¬b < 10  ⊢ 0 ≤ 0 -/ rfl
  --> z : ¬χ (st a b x d e f) = 0
  have cl := (Cl_st s hf hc).1 (sχ _ z)
  --> cl : cls a b x d e f = c
  rw [show ∑ q ∈ st a b x d e f, ((en (q / 2) : ℝ) / 100 - (e0 0 : ℝ) / 600) = ((esum a b x d e f : ℝ) - e0 0) / 100 by rw [st_sum s, esum]; push_cast; ring, map_sum]
  --> ⊢ 0 ≤ χ (st a b x d e f) * ((↑(esum a b x d e f) - ↑(e0 0)) / 100 * χ (st a b x d e f)) + (χ (st a b x d e f) * ∑ x_1 ∈ range (nk c), … (t x_1 • Phi (ko c + x_1)) + χ (st a b x d e f) * ∑ x_1 ∈ range (nk c), … (t x_1 • Phi (ko c + x_1))) + …
  by_cases b10 : b < 10
  --> b10 : b < 10
  · have p : e0 0 < esum a b x d e f := by
      rcases f_cover f hf e he d hd x hx b (lt_min hb b10) a ha with h | h | h; exact h; /-> h : cls a b x d e f = 4 -/ omega
      --> h : 0 < hit (cls a b x d e f) a b x d e f
      rw [cl, hit] at h; obtain ⟨m, h1, h2⟩ := exists_ne_zero_of_sum_ne_zero h.ne'
      --> h : 0 < ∑ m ∈ range (nk c), if a = io (ko c + m) 0 ∧ b = io (ko c + m) 1 ∧ x = io (ko c + m) 2 ∧ d = io (ko c + m) 3 ∧ e = io (ko c + m) 4 ∧ f = io (ko c + m) 5 then 1 else 0
      --> m : ℕ;  h1 : m ∈ range (nk c)
      --> h2 : (if a = io (ko c + m) 0 ∧ b = io (ko c + m) 1 ∧ x = io (ko c + m) 2 ∧ d = io (ko c + m) 3 ∧ e = io (ko c + m) 4 ∧ f = io (ko c + m) 5 then 1 else 0) ≠ 0
      obtain ⟨rfl, rfl, rfl, rfl, rfl, rfl⟩ := (ite_ne_right_iff.1 h2).1
      --> b10 : io (ko c + m) 1 < 10;  ha : io (ko c + m) 0 < io (ko c + m) 1
      --> hb : io (ko c + m) 1 < io (ko c + m) 2;  hx : io (ko c + m) 2 < io (ko c + m) 3
      --> hd : io (ko c + m) 3 < io (ko c + m) 4;  hf : io (ko c + m) 5 < 2 * nM
      --> he : io (ko c + m) 4 < io (ko c + m) 5
      --> s : Srt (io (ko c + m) 0) (io (ko c + m) 1) (io (ko c + m) 2) (io (ko c + m) 3) (io (ko c + m) 4) (io (ko c + m) 5)
      --> D0 : e0 0 < esum (io (ko c + m) 0) (io (ko c + m) 1) (io (ko c + m) 2) (io (ko c + m) 3) (io (ko c + m) 4) (io (ko c + m) 5) → 0 < (↑(esum (io (ko c + m) 0) (io (ko c + m) 1) (io (ko c + m) 2) (io (ko c + m) 3) (io (ko c + m) 4) (io (ko c + m) 5)) - ↑(e0 0)) / 100
      --> z : ¬χ (st (io (ko c + m) 0) (io (ko c + m) 1) (io (ko c + m) 2) (io (ko c + m) 3) (io (ko c + m) 4) (io (ko c + m) 5)) = 0
      --> cl : cls (io (ko c + m) 0) (io (ko c + m) 1) (io (ko c + m) 2) (io (ko c + m) 3) (io (ko c + m) 4) (io (ko c + m) 5) = c
      --> h : 0 < ∑ m_1 ∈ range (nk c), if io (ko c + m) 0 = io (ko c + m_1) 0 ∧ io (ko c + m) 1 = io (ko c + m_1) 1 ∧ io (ko c + m) 2 = io (ko c + m_1) 2 ∧ io (ko c + m) 3 = io (ko c + m_1) 3 ∧ io (ko c + m) 4 = io (ko c + m_1) 4 ∧ io (ko c + m) 5 = io (ko c + m_1) 5 then 1 else 0
      --> h2 : (if io (ko c + m) 0 = io (ko c + m) 0 ∧ io (ko c + m) 1 = io (ko c + m) 1 ∧ io (ko c + m) 2 = io (ko c + m) 2 ∧ io (ko c + m) 3 = io (ko c + m) 3 ∧ io (ko c + m) 4 = io (ko c + m) 4 ∧ io (ko c + m) 5 = io (ko c + m) 5 then 1 else 0) ≠ 0
      --> ⊢ e0 0 < esum (io (ko c + m) 0) (io (ko c + m) 1) (io (ko c + m) 2) (io (ko c + m) 3) (io (ko c + m) 4) (io (ko c + m) 5)
      exact absurd (χI m (mem_range.1 h1)) z
    simp only [b10, cl, p, and_self, if_true]; have D := D0 p
    --> D : 0 < (↑(esum a b x d e f) - ↑(e0 0)) / 100
    --> ⊢ 0 ≤ … + ∑ x_1 ∈ range (nk c), omg (ko c + x_1) * t x_1 ^ 2 * (sg W6 (ko c + x_1) a b x d e f ^ 2 / …)
    generalize ((esum a b x d e f : ℝ) - e0 0) / 100 = δ at D; generalize χ _ = y
    --> δ : ℝ;  D : 0 < δ;  y : ℝ
    --> ⊢ 0 ≤ y * (δ * y) + (y * … + y * …) + ∑ x_1 ∈ range (nk c), omg (ko c + x_1) * t x_1 ^ 2 * (sg W6 (ko c + x_1) a b x d e f ^ 2 / δ)
    have := mul_le_of_le_one_left (show 0 ≤ y * (δ * y) by nlinarith [sq_nonneg y]) (f_omg1 c hc)
    --> this : (∑ v225 ∈ range (nk c), 1 / omg (ko c + v225)) * (y * (δ * y)) ≤ y * (δ * y)
    grw [← this]; rw [sum_mul, mul_sum]; simp only [← sum_add_distrib]; refine sum_nonneg fun k h => ?_
    --> k : ℕ;  h : k ∈ range (nk c)
    --> ⊢ 0 ≤ 1 / omg (ko c + k) * (y * (δ * y)) + (y * … (t k • Phi (ko c + k)) + y * … (t k • Phi (ko c + k))) + omg (ko c + k) * t k ^ 2 * (sg W6 (ko c + k) a b x d e f ^ 2 / δ)
    rw [map_smul, sg_eq sw6 m (d5 (mem_range.1 h)) s hf, smul_eq_mul]; have := ω k h
    --> this : 0 < omg (ko c + k)
    --> ⊢ 0 ≤ 1 / omg (ko c + k) * (y * (δ * y)) + (y * (t k * sg W6 (ko c + k) a b x d e f) + y * (t k * sg W6 (ko c + k) a b x d e f)) + …
    refine (show 0 ≤ (δ * y + omg (ko c + k) * t k * sg W6 (ko c + k) a b x d e f) ^ 2 / (omg (ko c + k) * δ) by positivity).trans (le_of_eq ?_); field_simp; /-> ⊢ (δ * y + omg (ko c + k) * t k * sg W6 (ko c + k) a b x d e f) ^ 2 = δ * y * (δ * y + omg (ko c + k) * t k * sg W6 (ko c + k) a b x d e f * (1 + 1)) + omg (ko c + k) ^ 2 * t k ^ 2 * sg W6 (ko c + k) a b x d e f ^ 2 -/ ring
  --> b10 : ¬b < 10
  have E (p) (h : b ≤ p) (k : p ≤ f) := (f_emin (p / 2) (by omega)).resolve_left (by omega)
  --> E : ∀ (p : ℕ), b ≤ p → p ≤ f → e0 0 < 5 * en (p / 2)
  have D := D0 (by have := E b; have := E x; have := E d; have := E e; have := E f; unfold esum; /-> this✝³ : b ≤ b → b ≤ f → e0 0 < 5 * en (b / 2);  this✝² : b ≤ x → x ≤ f → e0 0 < 5 * en (x / 2);  this✝¹ : b ≤ d → d ≤ f → e0 0 < 5 * en (d / 2);  this✝ : b ≤ e → e ≤ f → e0 0 < 5 * en (e / 2);  this : b ≤ f → f ≤ f → e0 0 < 5 * en (f / 2)  ⊢ e0 0 < en (a / 2) + en (b / 2) + en (x / 2) + en (d / 2) + en (e / 2) + en (f / 2) -/ omega)
  --> D : 0 < (↑(esum a b x d e f) - ↑(e0 0)) / 100
  rw [sum_eq_zero fun k h => ?_]; simp only [b10, if_false, mul_zero, sum_const_zero]; /-> ⊢ 0 ≤ χ (st a b x d e f) * ((↑(esum a b x d e f) - ↑(e0 0)) / 100 * χ (st a b x d e f)) + (0 + 0) + 0 -/ nlinarith [sq_nonneg (χ (st a b x d e f))]
  --> k : ℕ;  h : k ∈ range (nk c)  ⊢ ((Hp nM W6) (basis (st a b x d e f))) (t k • Phi (ko c + k)) = 0
  rw [map_smul, Phi_lin, sum_eq_zero, smul_zero]; intro i hi; rw [mem_range] at h hi; refine ite_eq_right_iff.2 fun y => ?_
  --> h : k < nk c;  i : ℕ;  hi : i < nD;  y : ds i = ko c + k
  --> ⊢ dc i * ((Hp nM W6) (basis (st a b x d e f))) (basis (dA i)) = 0
  have L := dL h i hi y
  --> L : dO i 3 < 10 ∧ dO i 5 < 2 * nM ∧ cls (dO i 0) (dO i 1) (dO i 2) (dO i 3) (dO i 4) (dO i 5) = c
  rw [dA, Hp_st s (dS hi) hf L.2.1 sw6, P15_cg s fun _ _ _ _ _ _ _ _ _ _ _ _ => P15_cg (G := fun _ _ _ _ _ _ => 0) (dS hi) fun _ _ _ _ _ _ _ _ _ _ _ _ => if_neg (by omega)]; /-> ⊢ (dc i * P15 a b x d e f fun x x_1 x_2 x_3 x_4 x_5 => P15 (dO i 0) (dO i 1) (dO i 2) (dO i 3) (dO i 4) (dO i 5) fun x x_6 x_7 x_8 x_9 x_10 => 0) = 0 -/ simp [P15]
lemma finite_model (sv : Supp (fun A => A ⊆ range (2 * nM) ∧ ∀ s, #{p ∈ A | p % 2 = s} ≤ spinCount 6 3 s) v) : 0 ≤ Hm nM (-E0) hMod Wm v := by
  rw [← Hm_split (fun p => ((1 : ZMod 7), (px p : ZMod 2), (py p : ZMod 2))) _
    (fun p a r b => (f_symh p a r b).imp_left fun h => by simp only [Prod.mk.injEq, ZMod.natCast_eq_natCast_iff', true_and]; /-> p : ℕ;  a : p < nM;  r : ℕ;  b : r < nM;  h : (px p + px r) % 2 = 0 ∧ (py p + py r) % 2 = 0  ⊢ px p % 2 = px r % 2 ∧ py p % 2 = py r % 2 -/ omega)
    (fun p a q b r c s d => (f_symW p a q b r c s d).imp_left fun h => by simp only [Prod.mk_add_mk, ← Nat.cast_add, Prod.mk.injEq, ZMod.natCast_eq_natCast_iff', true_and]; /-> p : ℕ;  a : p < nM;  q : ℕ;  b : q < nM;  r : ℕ;  c : r < nM;  s : ℕ;  d : s < nM;  h : (px p + px q + px r + px s) % 2 = 0 ∧ (py p + py q + py r + py s) % 2 = 0  ⊢ (px p + px q) % 2 = (px r + px s) % 2 ∧ (py p + py q) % 2 = (py r + py s) % 2 -/ omega)]
  --> ⊢ 0 ≤ ∑ l, Hm nM (-E0) hMod Wm fun A => if ∑ p ∈ A, (1, ↑(px (p / 2)), ↑(py (p / 2))) = l then v A else 0
  refine sum_nonneg fun l _ => ?_
  --> l : ZMod 7 × ZMod 2 × ZMod 2;  x✝ : l ∈ univ
  --> ⊢ 0 ≤ Hm nM (-E0) hMod Wm fun A => if ∑ p ∈ A, (1, ↑(px (p / 2)), ↑(py (p / 2))) = l then v A else 0
  have S : Supp (fun A => A.card = l.1.val ∧ (l.1.val = 6 → Cl (l.2.1.val + 2 * l.2.2.val) A)) fun A => if ∑ p ∈ A, ((1 : ZMod 7), (px (p / 2) : ZMod 2), (py (p / 2) : ZMod 2)) = l then v A else 0 := fun A z => by
    --> A : Finset ℕ;  z : (fun A => if ∑ p ∈ A, (1, ↑(px (p / 2)), ↑(py (p / 2))) = l then v A else 0) A ≠ 0
    --> ⊢ (fun A => #A = l.1.val ∧ (l.1.val = 6 → Cl (l.2.1.val + 2 * l.2.2.val) A)) A
    obtain ⟨rfl, z'⟩ := ite_ne_right_iff.1 z; obtain ⟨a, b⟩ := sv A z'
    --> z' : v A ≠ 0;  x✝ : ∑ p ∈ A, (1, ↑(px (p / 2)), ↑(py (p / 2))) ∈ univ
    --> z : (fun A_1 => if ∑ p ∈ A_1, (1, ↑(px (p / 2)), ↑(py (p / 2))) = … then v A_1 else 0) A ≠ 0
    --> a : A ⊆ range (2 * nM);  b : ∀ (s : ℕ), #({p ∈ A | p % 2 = s}) ≤ spinCount 6 3 s
    --> ⊢ #A = (∑ p ∈ A, (1, ↑(px (p / 2)), ↑(py (p / 2)))).1.val ∧ ((∑ p ∈ A, (1, ↑(px (p / 2)), ↑(py (p / 2)))).1.val = 6 → Cl ((∑ p ∈ A, (1, ↑(px (p / 2)), ↑(py (p / 2)))).2.1.val + 2 * (∑ p ∈ A, (1, ↑(px (p / 2)), ↑(py (p / 2)))).2.2.val) A)
    have b0 : _ ≤ 3 := b 0; have b1 : _ ≤ 3 := b 1
    --> b0 : #({p ∈ A | p % 2 = 0}) ≤ 3;  b1 : #({p ∈ A | p % 2 = 1}) ≤ 3
    have t := card_filter_add_card_filter_not (s := A) fun p => p % 2 = 0; simp only [Nat.mod_two_not_eq_zero] at t
    --> t : #({p ∈ A | p % 2 = 0}) + #({x ∈ A | x % 2 = 1}) = #A
    have : ∑ p ∈ A, p % 2 = #{p ∈ A | p % 2 = 1} := by rw [card_filter]; sc; /-> x✝¹ : ℕ;  x✝ : x✝¹ ∈ A  ⊢ x✝¹ % 2 = if x✝¹ % 2 = 1 then 1 else 0 -/ split_ifs <;> omega
    simp only [Cl, a, Prod.fst_sum, Prod.snd_sum, ← Nat.cast_sum, sum_const, nsmul_one, ZMod.val_natCast, true_and, and_true]; /-> ⊢ #A = #A % 7 ∧ (#A % 7 = 6 → #A = 6 ∧ ∑ p ∈ A, p % 2 = 3) -/ omega
  generalize (fun A : Finset ℕ => if ∑ p ∈ A, ((1 : ZMod 7), (px (p / 2) : ZMod 2), (py (p / 2) : ZMod 2)) = l then v A else 0) = w at S
  --> w : Finset ℕ → ℝ
  --> S : Supp (fun A => #A = l.1.val ∧ (l.1.val = 6 → Cl (l.2.1.val + 2 * l.2.2.val) A)) w
  --> ⊢ 0 ≤ Hm nM (-E0) hMod Wm w
  have C : Cn l.1.val w := fun A z => congrArg Nat.cast (S A z).1
  have := l.1.val_lt; have x := l.2.1.val_lt; have y := l.2.2.val_lt
  --> this : l.1.val < 7;  x : l.2.1.val < 2;  y : l.2.2.val < 2
  generalize l.1.val = n at *
  --> n : ℕ;  S : Supp (fun A => #A = n ∧ (n = 6 → Cl (l.2.1.val + 2 * l.2.2.val) A)) w;  C : Cn (↑n) w
  --> this : n < 7
  have z {n : ℝ} {w} (C : Cn n w) (h : n < 0) : w = 0 := funext fun A => by_contra fun z => (C A z ▸ h).not_ge (by positivity)
  rcases (by omega : n = 6 ∨ n < 2 ∨ 2 ≤ n ∧ n < 6) with rfl | h | h
  --> S : Supp (fun A => #A = 6 ∧ (6 = 6 → Cl (l.2.1.val + 2 * l.2.2.val) A)) w;  C : Cn (↑6) w
  --> this : 6 < 7
  · rw [← H6_eq (mod_cast C)]; /-> ⊢ 0 ≤ ((Hp nM W6) w) w -/ exact fesh (by omega) fun A z => (S A z).2 rfl
  --> h : n < 2
  · have n1 : (n : ℝ) ≤ 1 := mod_cast Nat.le_of_lt_succ h
    have Z (p q) := z ((C.ann p).ann q) (by linarith)
    --> Z : ∀ (p q : ℕ), (ann q) ((ann p) w) = 0
    have P : 0 ≤ S2 nM fun p r => (hMod p r - E0 * dl p r) * g1 nM w w p r := by
      simp only [S2, g1, dot_apply, mul_sum]; rw [sc22]; refine sum_nonneg fun a _ => sum_nonneg fun A _ => (f_crude1 fun p => ann (2 * p + a) w A).trans (le_of_eq ?_); sc; simp only [ndl']; /-> a : ℕ;  x✝⁵ : a ∈ range 2;  A : Finset ℕ;  x✝⁴ : A ∈ (range (2 * nM)).powerset;  x✝² : x✝³ ∈ range nM;  x✝ : x✝¹ ∈ range nM  ⊢ (ann (2 * x✝³ + a)) w A * (hMod x✝³ x✝¹ - E0 * dl x✝³ x✝¹) * (ann (2 * x✝¹ + a)) w A = (hMod x✝³ x✝¹ - E0 * dl x✝³ x✝¹) * ((ann (2 * x✝³ + a)) w A * (ann (2 * x✝¹ + a)) w A) -/ ring
    have T := S2_dl (M := nM) (fun _ => E0) (g1 nM w w); rw [← mul_sum, C.tr] at T
    --> T : (S2 nM fun p r => E0 * dl p r * g1 nM w w p r) = E0 * (↑n * ((dot (2 * nM)) w) w)
    have d : 0 ≤ dot (2 * nM) w w := by rw [dot_apply]; /-> ⊢ 0 ≤ ∑ A ∈ (range (2 * nM)).powerset, w A * w A -/ exact sum_nonneg fun _ _ => mul_self_nonneg _
    simp only [Hm, S4, S2, g2, G2, Z, map_zero, sum_const_zero, mul_zero, sub_mul, sum_sub_distrib] at P T ⊢
    --> P : 0 ≤ ∑ x ∈ range nM, ∑ x_1 ∈ range nM, hMod x x_1 * g1 nM w w x x_1 - ∑ x ∈ range nM, ∑ x_1 ∈ range nM, E0 * dl x x_1 * g1 nM w w x x_1
    --> T : ∑ x ∈ range nM, ∑ x_1 ∈ range nM, E0 * dl x x_1 * g1 nM w w x x_1 = E0 * (↑n * ((dot (2 * nM)) w) w)
    --> ⊢ 0 ≤ -E0 * ((dot (2 * nM)) w) w + ∑ x ∈ range nM, ∑ x_1 ∈ range nM, hMod x x_1 * g1 nM w w x x_1 + 0 / 2
    nlinarith [mul_nonneg (mul_nonneg (neg_nonneg.2 f_E0) d) (sub_nonneg.2 n1)]
  --> h : 2 ≤ n ∧ n < 6
  · obtain ⟨k, rfl⟩ := Nat.exists_eq_add_of_le' h.1
    --> k : ℕ;  S : Supp (fun A => #A = k + 2 ∧ (k + 2 = 6 → Cl (l.2.1.val + 2 * l.2.2.val) A)) w
    --> C : Cn (↑(k + 2)) w;  this : k + 2 < 7;  h : 2 ≤ k + 2 ∧ k + 2 < 6
    simpa [show k ≠ 4 by omega] using crudeN (n := k) (v := w) (by omega) (mod_cast C)
end Z
end
end

-- Module Lower
section
noncomputable section
namespace Z
open QM Finset Real
open Numerics hiding dl gm cf rad mom bet hcf hdD cx Bi
variable [Ok]
lemma model {ψ : Config 6 → ℝ} (r : Rapid ψ) (P : Pauli 3 ψ) (n : ip ψ ψ = 1) : 0 ≤ -E0 + ∑ i, S2 nM (fun p q => hMod p q * rdm₁ ψ i (orb p) (orb q)) + (∑ i, ∑ j ∈ univ.erase i, ∑ u ∈ range nP, ∑ w ∈ range nP, W1 u w * rdm₂ ψ i j (pe2 u) (pe2 w)) / 2 := by
  have d := f_dims
  --> d : 5 ≤ nM ∧ nM ≤ nU ∧ nU ≤ nN ∧ nM ≤ nS ∧ nS ≤ nN ∧ nU ≤ 256
  obtain ⟨m, h1, h2⟩ := exists_spinOrbitals (n := 2 * nM) (· % 2) (f := fun p => orb (p / 2)) (by norm_num) P r (by rwa [ip_sq]) (fun _ _ => rap_orb _) (psd_congr (A := fun _ _ => 0) (fun _ => by simp) fun p a q b => by
    --> p : ℕ;  a : p < 2 * nM;  q : ℕ;  b : q < 2 * nM
    --> ⊢ 0 = SpinOrbitals.δ p q - SpinOrbitals.δ (p % 2) (q % 2) * ∫ (y : Space), orb (p / 2) y * orb (q / 2) y
    rw [← ip, onO.on _ (by omega) _ (by omega)]; unfold dl SpinOrbitals.δ; /-> ⊢ 0 = (if p = q then 1 else 0) - (if p % 2 = q % 2 then 1 else 0) * if p / 2 = q / 2 then 1 else 0 -/ split_ifs <;> first | omega | simp)
  --> m : SpinOrbitals (fun x => x % 2) (spinCount 6 3)
  --> h1 : ∀ p < 2 * nM, ∀ q < 2 * nM, p % 2 = q % 2 → m.γ p q = spinRdm₁ 3 ψ (p % 2) (orb (p / 2)) (orb (q / 2))
  --> h2 : ∀ p < 2 * nM, ∀ q < 2 * nM, ∀ r < 2 * nM, ∀ s < 2 * nM, p % 2 = r % 2 → q % 2 = s % 2 → m.Γ p q r s = spinRdm₂ 3 ψ (p % 2) (q % 2) (orb (p / 2)) (orb (q / 2)) (orb (r / 2)) (orb (s / 2))
  obtain ⟨k, v, s, e0, e1, e2⟩ := ensemble m (2 * nM)
  --> k : ℕ;  v : Fin k → CI.Vec
  --> s : ∀ (i : Fin k), Supp (fun A => A ⊆ range (2 * nM) ∧ ∀ (s : ℕ), #({p ∈ A | p % 2 = s}) ≤ spinCount 6 3 s) (v i)
  --> e0 : ∑ i, ((CI.dot (2 * nM)) (v i)) (v i) = 1
  --> e1 : ∀ p < 2 * nM, ∀ r < 2 * nM, ∑ i, ((CI.dot (2 * nM)) ((CI.ann p) (v i))) ((CI.ann r) (v i)) = m.γ p r
  --> e2 : ∀ p < 2 * nM, ∀ q < 2 * nM, ∀ r < 2 * nM, ∀ s < 2 * nM, ∑ i, G2 (2 * nM) (v i) (v i) p q r s = m.Γ p q r s
  have W (v) : Hm nM (-E0) hMod Wm v = Hm nM (-E0) hMod W2 v := by
    have a (W : T4) : S4 nM (fun p q r s => W q p s r * g2 nM v v p q r s) = S4 nM fun p q r s => W p q r s * g2 nM v v p q r s := by rw [← S4_sw]; /-> ⊢ (S4 nM fun p q r s => W p q r s * g2 nM v v q p s r) = S4 nM fun p q r s => W p q r s * g2 nM v v p q r s -/ exact S4_cg fun _ _ _ _ _ _ _ _ => by rw [g2_sw]
    have b (W : T4) : S4 nM (fun p q r s => W r s p q * g2 nM v v p q r s) = S4 nM fun p q r s => W p q r s * g2 nM v v p q r s := by rw [← S4_tr]; /-> ⊢ (S4 nM fun p q r s => W p q r s * g2 nM v v r s p q) = S4 nM fun p q r s => W p q r s * g2 nM v v p q r s -/ exact S4_cg fun _ _ _ _ _ _ _ _ => by unfold g2 S2; congr 1; sc; /-> x✝¹⁰ : x✝¹¹ < nM;  x✝⁸ : x✝⁹ < nM;  x✝⁶ : x✝⁷ < nM;  x✝⁴ : x✝⁵ < nM;  x✝² : x✝³ ∈ range 2;  x✝ : x✝¹ ∈ range 2  ⊢ (fun a b => G2 (2 * nM) v v (2 * x✝⁷ + a) (2 * x✝⁵ + b) (2 * x✝¹¹ + a) (2 * x✝⁹ + b)) x✝³ x✝¹ = (fun a b => G2 (2 * nM) v v (2 * x✝¹¹ + a) (2 * x✝⁹ + b) (2 * x✝⁷ + a) (2 * x✝⁵ + b)) x✝³ x✝¹ -/ exact CI.dot_comm ..
    simp only [Hm, Wm, div_eq_inv_mul, mul_assoc, S4_mul, add_mul, S4_add]; linarith [a W2, b W2, a fun p q r s => W2 r s p q]
  have H := sum_nonneg (s := univ) fun i _ => finite_model (s i)
  --> H : 0 ≤ ∑ i, Hm nM (-E0) hMod Wm (v i)
  simp only [W] at H; rw [Hm_sum, e0, mul_one] at H
  --> H : 0 ≤ (-E0 + S2 nM fun p r => hMod p r * ∑ a ∈ range 2, ∑ i, ((CI.dot (2 * nM)) ((CI.ann (2 * p + a)) (v i))) ((CI.ann (2 * r + a)) (v i))) + (S4 nM fun p q r s => W2 p q r s * S2 2 fun a b => ∑ i, G2 (2 * nM) (v i) (v i) (2 * p + a) (2 * q + b) (2 * r + a) (2 * s + b)) / 2
  have D {a} (h : a < 2) (p) : (2 * p + a) / 2 = p ∧ (2 * p + a) % 2 = a := by omega
  refine H.trans (le_of_eq (congrArg₂ (· + ·) (congrArg₂ (· + ·) rfl ?_) (congrArg (· / 2) ?_)))
  --> ⊢ (S2 nM fun p r => hMod p r * ∑ a ∈ range 2, ∑ i, ((CI.dot (2 * nM)) ((CI.ann (2 * p + a)) (v i))) ((CI.ann (2 * r + a)) (v i))) = …
  · simp only [S2, sum_comm (s := (univ : Finset (Fin 6))), ← mul_sum]; refine sum_congr rfl fun p x => sum_congr rfl fun q y => congrArg _ ?_
    --> p : ℕ;  x : p ∈ range nM;  q : ℕ;  y : q ∈ range nM
    --> ⊢ ∑ a ∈ range 2, ∑ i, … ((CI.ann (2 * q + a)) (v i)) = ∑ i, rdm₁ ψ i (orb p) (orb q)
    rw [sum_by_spin 3 fun i => rdm₁ ψ i _ _]; refine sum_congr rfl fun a z => ?_; rw [mem_range] at *
    --> x : p < nM;  y : q < nM;  a : ℕ;  z : a < 2  ⊢ … = ∑ i with spin 3 i = a, rdm₁ ψ i (orb p) (orb q)
    rw [e1 _ (by omega) _ (by omega), h1 _ (by omega) _ (by omega) (by omega)]; simp only [D z]; /-> ⊢ spinRdm₁ 3 ψ a (orb p) (orb q) = ∑ i with spin 3 i = a, rdm₁ ψ i (orb p) (orb q) -/ rfl
  --> ⊢ (S4 nM fun p q r s => W2 p q r s * S2 2 fun a b => ∑ i, G2 (2 * nM) (v i) (v i) (2 * p + a) (2 * q + b) (2 * r + a) (2 * s + b)) = ∑ i, …
  · have B (A : Mat) := bil_pair (M := nM) A (fun _ => 1) fun _ => 1
    --> B : ∀ (A : Mat), (bil (nM * nM) A (fun x => 1) fun x => 1) = S4 nM fun p q r s => 1 * A (p * nM + q) (r * nM + s) * 1
    simp only [bil, one_mul, mul_one] at B; simp only [nP, B, ← S4_sum, ← mul_sum]; refine S4_cg fun p x q y r z s w => congrArg₂ (· * ·) rfl ?_
    --> B : ∀ (A : Mat), ∑ x ∈ range (nM * nM), ∑ x_1 ∈ range (nM * nM), A x x_1 = S4 nM fun p q r s => A (p * nM + q) (r * nM + s)
    --> p : ℕ;  x : p < nM;  q : ℕ;  y : q < nM;  r : ℕ;  z : r < nM;  s : ℕ;  w : s < nM
    --> ⊢ (S2 2 …) = ∑ i, ∑ i_1 ∈ univ.erase i, rdm₂ ψ i i_1 (pe2 (p * nM + q)) (pe2 (r * nM + s))
    rw [sum_by_spin 3, S2]; refine sum_congr rfl fun a ha => ?_
    --> a : ℕ;  ha : a ∈ range 2
    --> ⊢ ∑ q_1 ∈ range 2, ∑ i, G2 (2 * nM) (v i) (v i) (2 * p + a) (2 * q + q_1) (2 * r + a) (2 * s + q_1) = ∑ i with spin 3 i = a, …
    simp only [← filter_ne', sum_filter (p := fun a => a ≠ _)]; simp only [fun F => sum_by_spin (N := 6) 3 F]; symm; rw [sum_comm]; refine sum_congr rfl fun b hb => ?_; rw [mem_range] at *
    --> ha : a < 2;  b : ℕ;  hb : b < 2
    --> ⊢ (∑ x with spin 3 x = a, ∑ a with spin 3 a = b, if a ≠ x then rdm₂ ψ x a (pe2 (p * nM + q)) (pe2 (r * nM + s)) else 0) = ∑ i, G2 (2 * nM) (v i) (v i) (2 * p + a) (2 * q + b) (2 * r + a) (2 * s + b)
    rw [e2 _ (by omega) _ (by omega) _ (by omega) _ (by omega), h2 _ (by omega) _ (by omega) _ (by omega) _ (by omega) (by omega) (by omega)]
    --> ⊢ … = spinRdm₂ 3 ψ ((2 * p + a) % 2) ((2 * q + b) % 2) (orb ((2 * p + a) / 2)) (orb ((2 * q + b) / 2)) (orb ((2 * r + a) / 2)) (orb ((2 * s + b) / 2))
    simp only [D ha, D hb, pe2, dm y, dm w, spinRdm₂, ← sum_filter, filter_filter]; /-> ⊢ ∑ x with spin 3 x = a, ∑ x_1 with spin 3 x_1 = b ∧ x_1 ≠ x, rdm₂ ψ x x_1 (tp (orb p) (orb q)) (tp (orb r) (orb s)) = ∑ x with spin 3 x = a, ∑ x_1 with spin 3 x_1 = b ∧ x_1 ≠ x, rdm₂ ψ x x_1 (fun y => orb p (y 0) * orb q (y 1)) fun y => orb r (y 0) * orb s (y 1) -/ rfl
lemma lower (ψ : Config 6 → ℝ) (t : Test ψ) (P : Pauli 3 ψ) (n : ip ψ ψ = 1) : Ebd 0 ≤ EN ψ := by
  have M := model t.rapid P n
  --> M : 0 ≤ (-E0 + ∑ i, S2 nM fun p q => hMod p q * rdm₁ ψ i (orb p) (orb q)) + (∑ i, ∑ j ∈ univ.erase i, ∑ u ∈ range nP, ∑ w ∈ range nP, W1 u w * rdm₂ ψ i j (pe2 u) (pe2 w)) / 2
  have A := sum_le_sum (s := univ) fun i _ => oneL t n i
  --> A : ∑ i, (mu + ∑ p ∈ range nM, ∑ q ∈ range nM, Am p q * rdm₁ ψ i (orb p) (orb q) - ∑ j ∈ univ.erase i, (2 * ∑ I ∈ range 25, rdm₂ ψ i j (cI I) (ZI I) + ∑ I ∈ range 25, ∑ J ∈ range 25, Xd I J * rdm₂ ψ i j (cI I) (cI J) + ∑ k ∈ (univ.erase i).erase j, lamX * kap * (1 - ∑ p ∈ range 5, rdm₁ ψ k (orb p) (orb p)))) ≤ ∑ i, ((TN i ψ - 12 * ∫ (x : Config 6), 1 / ‖x i - 0‖ * ψ x ^ 2) - ∫ (x : Config 6), 1 / ‖x i - RH‖ * ψ x ^ 2)
  have B := sum_le_sum (s := univ) fun i _ => sum_le_sum (s := univ.erase i) fun j h => pairL t.rapid (ne_of_mem_erase h).symm
  --> B : ∑ i, ∑ i_1 ∈ univ.erase i, (∑ u ∈ range nP, ∑ w ∈ range nP, W1 u w * rdm₂ ψ i i_1 (pe2 u) (pe2 w) + 2 * (2 * ∑ I ∈ range 25, rdm₂ ψ i i_1 (cI I) (ZI I) + ∑ I ∈ range 25, ∑ J ∈ range 25, Xd I J * rdm₂ ψ i i_1 (cI I) (cI J)) - 4 * (tt ψ i i_1 - tt ψ i_1 i) - etaR * ∫ (x : Config 6), ψ x ^ 2) ≤ ∑ i, ∑ i_1 ∈ univ.erase i, ∫ (x : Config 6), 1 / ‖x i - x i_1‖ * ψ x ^ 2
  have h (i) : S2 nM (fun p q => hMod p q * rdm₁ ψ i (orb p) (orb q)) = ∑ p ∈ range nM, ∑ q ∈ range nM, Am p q * rdm₁ ψ i (orb p) (orb q) + cN * ∑ p ∈ range 5, rdm₁ ψ i (orb p) (orb p) := by
    simp only [S2, hMod, add_mul, sum_add_distrib]; rw [← sum_lt f_dims.1, mul_sum]; refine congrArg _ (sum_congr rfl fun p h => ?_); /-> p : ℕ;  h : p ∈ range nM  ⊢ ∑ x ∈ range nM, (cN * if p < 5 then Numerics.dl p x else 0) * rdm₁ ψ i (orb p) (orb x) = cN * if p < 5 then rdm₁ ψ i (orb p) (orb p) else 0 -/ split_ifs <;> simp [Numerics.dl, mem_range.1 h]
  have sw : ∑ i, ∑ j ∈ univ.erase i, tt ψ j i = ∑ i, ∑ j ∈ univ.erase i, tt ψ i j := sum_comm' (by simp [eq_comm])
  have V (F : Fin 6 → Fin 6 → ℝ) (s : ∀ i j, F i j = F j i) : ∑ i, ∑ j ∈ univ.erase i, F i j = 2 * ∑ i, ∑ j ∈ Iio i, F i j := by
    have : ∑ i, ∑ j ∈ Ioi i, F i j = ∑ i, ∑ j ∈ Iio i, F i j := (sum_comm' (by simp)).trans (sum_congr rfl fun i _ => sum_congr rfl fun j _ => s j i)
    rw [two_mul]; nth_rw 1 [← this]; rw [← sum_add_distrib]; refine sum_congr rfl fun i _ => ?_; rw [← sum_union (disjoint_Ioi_Iio i)]; congr 1; ext; simp; /-> i : Fin 6;  x✝ : i ∈ univ;  a✝ : Fin 6  ⊢ ¬a✝ = i ↔ ¬i = a✝ -/ omega
  have C (F : Fin 6 → ℝ) : ∑ i, ∑ j ∈ univ.erase i, ∑ k ∈ (univ.erase i).erase j, F k = 20 * ∑ k, F k := by
    rw [sum_congr rfl fun i _ => sum_congr rfl fun j h => sum_erase_eq_sub h]; simp [sum_erase_eq_sub, ← mul_sum]; /-> ⊢ 6 * (5 * ∑ x, F x) - 5 * ∑ x, F x - (6 * ∑ x, F x - ∑ x, F x) = 20 * ∑ x, F x -/ ring
  rw [V (fun i j => ∫ x, 1 / ‖x i - x j‖ * ψ x ^ 2) fun i j => by simp only [norm_sub_rev], ip_sq, n] at B
  --> B : ∑ i, ∑ i_1 ∈ univ.erase i, (… - etaR * 1) ≤ 2 * ∑ i, ∑ j < i, ∫ (x : Config 6), 1 / ‖x i - x j‖ * ψ x ^ 2
  simp only [h, E0, cN, sum_add_distrib, ← mul_sum] at M
  --> M : 0 ≤ -(Ebd 0 - 7.5 - 6 * (mu - 20 * lamX * kap) + 15 * etaR) + (∑ x, ∑ p ∈ range nM, ∑ q ∈ range nM, Am p q * rdm₁ ψ x (orb p) (orb q) + 20 * lamX * kap * ∑ i, ∑ p ∈ range 5, rdm₁ ψ i (orb p) (orb p)) + …
  simp only [sum_add_distrib, sum_sub_distrib (s := (univ : Finset (Fin 6))), C] at A
  --> A : ∑ x, mu + ∑ x, ∑ p ∈ range nM, ∑ q ∈ range nM, Am p q * rdm₁ ψ x (orb p) (orb q) - (∑ x, ∑ x_1 ∈ univ.erase x, 2 * ∑ I ∈ range 25, rdm₂ ψ x x_1 (cI I) (ZI I) + ∑ x, ∑ x_1 ∈ univ.erase x, ∑ I ∈ range 25, ∑ J ∈ range 25, Xd I J * rdm₂ ψ x x_1 (cI I) (cI J) + 20 * ∑ k, …) ≤ (∑ x, TN x ψ - ∑ x, 12 * ∫ (x_1 : Config 6), 1 / ‖x_1 x - 0‖ * ψ x_1 ^ 2) - ∑ x, ∫ (x_1 : Config 6), 1 / ‖x_1 x - RH‖ * ψ x_1 ^ 2
  simp only [EN, n, sum_add_distrib, sum_sub_distrib, ← mul_sum, sw, sum_const, card_erase_of_mem (mem_univ _), card_univ, Fintype.card_fin, nsmul_eq_mul, Nat.reduceSub, Nat.cast_ofNat] at A B ⊢
  --> A : 6 * mu + … - (2 * ∑ i, ∑ i_1 ∈ univ.erase i, ∑ I ∈ range 25, rdm₂ ψ i i_1 (cI I) (ZI I) + … + 20 * (lamX * kap * (6 * 1 - ∑ x, ∑ p ∈ range 5, rdm₁ ψ x (orb p) (orb p)))) ≤ (∑ x, TN x ψ - 12 * ∑ i, ∫ (x : Config 6), 1 / ‖x i - 0‖ * ψ x ^ 2) - …
  --> B : ∑ x, ∑ x_1 ∈ univ.erase x, ∑ u ∈ range nP, ∑ w ∈ range nP, W1 u w * rdm₂ ψ x x_1 (pe2 u) (pe2 w) + 2 * (2 * ∑ i, ∑ i_1 ∈ univ.erase i, … + ∑ x, ∑ x_1 ∈ univ.erase x, ∑ I ∈ range 25, ∑ J ∈ range 25, Xd I J * rdm₂ ψ x x_1 (cI I) (cI J)) - 4 * (∑ x, ∑ x_1 ∈ univ.erase x, tt ψ x x_1 - ∑ i, ∑ j ∈ univ.erase i, tt ψ i j) - etaR * (5 * (6 * 1)) ≤ …
  --> ⊢ Ebd 0 ≤ (((∑ x, TN x ψ - 12 * ∑ i, ∫ (x : Config 6), 1 / ‖x i - 0‖ * ψ x ^ 2) - ∑ x, ∫ (x_1 : Config 6), 1 / ‖x_1 x - RH‖ * ψ x_1 ^ 2) + ∑ i, ∑ j < i, ∫ (x : Config 6), 1 / ‖x i - x j‖ * ψ x ^ 2) + 7.5 * 1
  linarith
end Z
end
end

-- Module Upper
section
noncomputable section
namespace Z
open QM Finset Real
open Numerics hiding dl gm cf rad mom bet hcf hdD cx Bi
open Filter Topology
variable [Ok]
lemma Bi.exp {E : Type} [NormedAddCommGroup E] [NormedSpace ℝ E] [MeasureSpace E] [BorelSpace E] [FiniteDimensional ℝ E] [(volume : Measure E).IsAddHaarMeasure] {B} (b : Bi (E := E) B) : Slater.Expands Trial B := by
  intro ι s x y φ ψ p q
  --> ι : Type;  s : Finset ι;  x y : ι → ℝ;  φ ψ : ι → E → ℝ;  p : ∀ i ∈ s, Trial (φ i)
  --> q : ∀ i ∈ s, Trial (ψ i)
  --> ⊢ (B (fun x_1 => ∑ i ∈ s, x i * φ i x_1) fun x => ∑ i ∈ s, y i * ψ i x) = ∑ i ∈ s, ∑ j ∈ s, x i * B (φ i) (ψ j) * y j
  have p' (i : s) := (p i i.2).rapid; have q' (i : s) := (q i i.2).rapid
  --> p' : ∀ (i : ↥s), Rapid (φ ↑i);  q' : ∀ (i : ↥s), Rapid (ψ ↑i)
  simp only [← sum_coe_sort s]
  --> ⊢ (B (fun x_1 => ∑ i, x ↑i * φ (↑i) x_1) fun x => ∑ i, y ↑i * ψ (↑i) x) = ∑ i, ∑ i_1, x ↑i * B (φ ↑i) (ψ ↑i_1) * y ↑i_1
  rw [b.suml _ (fun i => (p' i).const_mul _) (b.dsum _ fun i => (q' i).const_mul _)]; refine sum_congr rfl fun i _ => ?_
  --> i : ↥s;  x✝ : i ∈ univ
  --> ⊢ (B (fun x_1 => x ↑i * φ (↑i) x_1) fun x => ∑ a, y ↑a * ψ (↑a) x) = ∑ i_1, x ↑i * B (φ ↑i) (ψ ↑i_1) * y ↑i_1
  rw [b.sumr _ (fun i => (q' i).const_mul _) ((p' i).const_mul _)]; refine sum_congr rfl fun j _ => ?_
  --> j : ↥s;  x✝ : j ∈ univ
  --> ⊢ (B (fun x_1 => x ↑i * φ (↑i) x_1) fun x => y ↑j * ψ (↑j) x) = x ↑i * B (φ ↑i) (ψ ↑j) * y ↑j
  rw [b.mull _ (p' i) ((q' j).const_mul _), b.mulr _ (q' j) (p' i)]; /-> ⊢ x ↑i * (y ↑j * B (φ ↑i) (ψ ↑j)) = x ↑i * B (φ ↑i) (ψ ↑j) * y ↑j -/ ring
abbrev T1 := hK (Kf 1)
lemma elT : Elements (fun φ ψ : Config 6 → ℝ => ∑ i, ip φ (app i T1 ψ)) 0 (fun f g => ip f (T1 g)) 0 where
  sums s x y φ ψ p q := by simp only [fun i : Fin 6 => (lin_app (good_hK (kK 1)) (lin_hK (kK 1)) i).bi.exp s x y φ ψ p q, mul_sum, sum_mul]; /-> ⊢ ∑ x_1, ∑ x_2 ∈ s, ∑ x_3 ∈ s, x x_2 * ip (φ x_2) (app x_1 (hK (Kf 1)) (ψ x_3)) * y x_3 = ∑ x_1 ∈ s, ∑ x_2 ∈ s, ∑ i, x x_1 * ip (φ x_1) (app i T1 (ψ x_2)) * y x_2 -/ exact (sc2 ..).symm
  one := (lin_hK (kK 1)).bi.exp
  two := by simp [Slater.Expands]
  products φ χ _ q := by
    --> ⊢ ∑ i, ip (fun x => ∏ i, φ i (x i)) (app i T1 fun x => ∏ i, χ i (x i)) = Slater.element 0 (fun i => ∫ (y : Space), φ i y * χ i y) (fun i => ip (φ i) (T1 (χ i))) fun i j => 0 (φ i * χ i) (φ j * χ j)
    simp only [Slater.element, Pi.zero_apply, zero_mul, ite_self, sum_const_zero, zero_div, add_zero, zero_add]; refine sum_congr rfl fun i _ => ?_
    --> i : Fin 6;  x✝ : i ∈ univ
    --> ⊢ … = ip (φ i) (T1 (χ i)) * ∏ x ∈ univ.erase i, ∫ (y : Space), φ x y * χ x y
    have P (F G : Fin 6 → ℝ) (h : ∀ j, j ≠ i → F j = G j) : ∏ j, F j = F i * ∏ j ∈ univ.erase i, G j := by rw [← mul_prod_erase _ _ (mem_univ i)]; /-> ⊢ F i * ∏ x ∈ univ.erase i, F x = F i * ∏ j ∈ univ.erase i, G j -/ exact congrArg _ (prod_congr rfl fun j k => h j (ne_of_mem_erase k))
    have e (x : Config 6) : app i T1 (fun x => ∏ j, χ j (x j)) x = ∏ j, (if j = i then T1 (χ i) else χ j) (x j) := by
      rw [app, P _ (fun j => χ j (x j)) (by simp +contextual)]; simp only [fun y => P (fun j => χ j (Function.update x i y j)) (fun j => χ j (x j)) (by simp +contextual)]
      --> ⊢ T1 (fun y => χ i (Function.update x i y i) * ∏ j ∈ univ.erase i, χ j (x j)) (x i) = (if True then T1 (χ i) else χ i) (x i) * ∏ j ∈ univ.erase i, χ j (x j)
      simp only [Function.update_self, if_true, hK, heat, ← mul_assoc, integral_mul_const, (kK 1).mr]
    rw [ip]; simp only [e, ← prod_mul_distrib]
    --> ⊢ ∫ (x : Config 6), ∏ x_1, φ x_1 (x x_1) * (if x_1 = i then T1 (χ i) else χ x_1) (x x_1) = …
    rw [integral_fintype_prod_volume_eq_prod fun j y => φ j y * (if j = i then T1 (χ i) else χ j) y, P _ (fun j => ∫ y, φ j y * χ j y) (by simp +contextual)]; /-> ⊢ (∫ (x : Space), φ i x * (if i = i then T1 (χ i) else χ i) x) * ∏ j ∈ univ.erase i, ∫ (y : Space), φ j y * χ j y = … -/ simp [ip]
def vU (y : Space) : ℝ := -12 * gs (Kf 2) (‖y - 0‖ ^ 2) - gs (Kf 4) (‖y - RH‖ ^ 2)
def VU (x : Config 6) : ℝ := 7.5 - Ebd 1 + ∑ i, vU (x i) + ∑ i, ∑ j ∈ Iio i, gs (Kf 9) (‖x i - x j‖ ^ 2)
lemma sg2 : Slow fun y : Space => gs (Kf 2) (‖y - 0‖ ^ 2) := slow_gs (kK 2) (by fun_prop)
lemma sg4 : Slow fun y : Space => gs (Kf 4) (‖y - RH‖ ^ 2) := slow_gs (kK 4) (by fun_prop)
lemma svU : Slow vU := (sg2.const_mul _).sub sg4
lemma tbU : TwoBody VU (7.5 - Ebd 1) vU fun y z => gs (Kf 9) (‖y - z‖ ^ 2) := ⟨fun _ => rfl, fun _ _ => by rw [norm_sub_rev], svU.weight, fun _ _ _ => (slow_gs (kK 9) (by fun_prop)).weight⟩
def S0 : Particles 6 := ⟨fun _ => 1, fun _ => 0, fun _ => True⟩
def EU (ψ : Config 6 → ℝ) : ℝ := ∑ i, ip ψ (app i T1 ψ) + (∫ x, VU x * (ψ x * ψ x)) + 2 * dU * form S0 ψ ψ
lemma EN_le {ψ : Config 6 → ℝ} (t : Test ψ) : EN ψ - Ebd 1 * ip ψ ψ ≤ EU ψ := by
  have r := t.rapid
  --> r : Rapid ψ
  have A (i) : TN i ψ ≤ ip ψ (app i T1 ψ) + gd 1 * ∫ x, gradSqOf i ψ x := by
    have a := r.mul_slow ((good_hK (kK 1)).rapN 6 i _ r).slow; have b := (t.gradSqOf i).rapid.const_mul (gd 1)
    --> a : Rapid fun x => ψ x * app i (hK (Kf 1)) ψ x;  b : Rapid fun x => gd 1 * gradSqOf i ψ x
    refine (TN_le t i (a.add b).integrable fun x => ?_).trans (by rw [integral_add a.integrable b.integrable, integral_const_mul]; /-> ⊢ (∫ (a : Config 6), ψ a * app i (hK (Kf 1)) ψ a) + gd 1 * ∫ (a : Config 6), gradSqOf i ψ a ≤ … -/ rfl)
    --> x : Fin (5 + 1) → Space
    --> ⊢ (Tr fun y => ψ (Function.update x i y)) ≤ ∫ (y : Space), ψ (Function.update x i y) * app i (hK (Kf 1)) ψ (Function.update x i y) + gd 1 * gradSqOf i ψ (Function.update x i y)
    rw [integral_add (rapid_up a x i).integrable (rapid_up b x i).integrable, integral_const_mul, grad_sl t]
    --> ⊢ … ≤ (∫ (a : Space), ψ (Function.update x i a) * app i (hK (Kf 1)) ψ (Function.update x i a)) + gd 1 * Tm P2 (fun y => ψ (Function.update x i y)) fun y => ψ (Function.update x i y)
    simpa only [app, Function.update_idem, Function.update_self, ip] using Tr_le (u := fun y => ψ (Function.update x i y)) (sch_test (by simpa using (Slice.one i).test t x))
  have w := tbU.weight; have d9 := f_gd 9 (by norm_num)
  --> w : Weight VU;  d9 : 0 ≤ gd 9
  have B := integral_mono_ae (μ := volume) (f := fun x => (7.5 - Ebd 1) * ψ x ^ 2 + ∑ i, (-12 * (1 / ‖x i - 0‖ * ψ x ^ 2) - 1 / ‖x i - RH‖ * ψ x ^ 2) + ∑ i, ∑ j ∈ Iio i, (1 / ‖x i - x j‖ * ψ x ^ 2 - gd 9 * (1 / ‖x i - x j‖ ^ 2 * ψ x ^ 2))) (g := fun x => VU x * (ψ x * ψ x)) (by fun_prop) (by fun_prop) (by
    --> ⊢ (fun x => (7.5 - Ebd 1) * ψ x ^ 2 + ∑ i, (-12 * (1 / ‖x i - 0‖ * ψ x ^ 2) - 1 / ‖x i - RH‖ * ψ x ^ 2) + ∑ i, ∑ j < i, (1 / ‖x i - x j‖ * ψ x ^ 2 - gd 9 * (1 / ‖x i - x j‖ ^ 2 * ψ x ^ 2))) ≤ᵐ[volume] fun x => VU x * (ψ x * ψ x)
    filter_upwards [ae_distinct, ae_all_iff.2 (ae_particle (volume.ae_ne 0)), ae_all_iff.2 (ae_particle (volume.ae_ne RH))] with x a b c
    --> x : Config 6;  a : ∀ (i j : Fin 6), i ≠ j → x i ≠ x j;  b : ∀ (i : Fin 6), x i ≠ 0
    --> c : ∀ (i : Fin 6), x i ≠ RH  ⊢ … ≤ VU x * (ψ x * ψ x)
    simp only [VU, add_mul, sum_mul, ← sq]; refine add_le_add (add_le_add le_rfl (sum_le_sum fun i _ => ?_)) (sum_le_sum fun i _ => sum_le_sum fun j h => ?_)
    --> i : Fin 6;  x✝ : i ∈ univ
    --> ⊢ -12 * (1 / ‖x i - 0‖ * ψ x ^ 2) - 1 / ‖x i - RH‖ * ψ x ^ 2 ≤ vU (x i) * ψ x ^ 2
    · unfold vU; /-> ⊢ … ≤ (-12 * gs (Kf 2) (‖x i - 0‖ ^ 2) - gs (Kf 4) (‖x i - RH‖ ^ 2)) * ψ x ^ 2 -/ linear_combination ψ x ^ 2 * (12 * pw2 (norm_sub_pos_iff.2 (b i)) + pw4 (norm_sub_pos_iff.2 (c i)))
    --> i : Fin 6;  x✝ : i ∈ univ;  j : Fin 6;  h : j ∈ Iio i
    --> ⊢ 1 / ‖x i - x j‖ * ψ x ^ 2 - gd 9 * (1 / ‖x i - x j‖ ^ 2 * ψ x ^ 2) ≤ gs (Kf 9) (‖x i - x j‖ ^ 2) * ψ x ^ 2
    · linear_combination ψ x ^ 2 * pw9 (norm_sub_pos_iff.2 (a i j (mem_Iio.1 h).ne')))
  --> B : ∫ (x : Config 6), (7.5 - Ebd 1) * ψ x ^ 2 + ∑ i, (-12 * (1 / ‖x i - 0‖ * ψ x ^ 2) - 1 / ‖x i - RH‖ * ψ x ^ 2) + ∑ i, ∑ j < i, (1 / ‖x i - x j‖ * ψ x ^ 2 - gd 9 * (1 / ‖x i - x j‖ ^ 2 * ψ x ^ 2)) ≤ ∫ (x : Config 6), VU x * (ψ x * ψ x)
  isplit at B
  --> B : ((7.5 - Ebd 1) * ∫ (a : Config 6), ψ a ^ 2) + ∑ x, ((-12 * ∫ (a : Config 6), 1 / ‖a x - 0‖ * ψ a ^ 2) - ∫ (a : Config 6), 1 / ‖a x - RH‖ * ψ a ^ 2) + ∑ x, ∑ x_1 < x, ((∫ (a : Config 6), 1 / ‖a x - a x_1‖ * ψ a ^ 2) - gd 9 * ∫ (a : Config 6), 1 / ‖a x - a x_1‖ ^ 2 * ψ a ^ 2) ≤ …
  have C (i : Fin 6) : ∑ j ∈ Iio i, ∫ x, 1 / ‖x i - x j‖ ^ 2 * ψ x ^ 2 ≤ 6 * (4 * ∫ x, gradSqOf i ψ x) := by
    refine (sum_le_sum fun j h => hardy_pair t (mem_Iio.1 h).ne').trans ?_; rw [sum_const, nsmul_eq_mul]; /-> ⊢ ↑(#(Iio i)) * (4 * ∫ (x : Config 6), gradSqOf i ψ x) ≤ 6 * (4 * ∫ (x : Config 6), gradSqOf i ψ x) -/ refine mul_le_mul_of_nonneg_right (by simp) (by unfold gradSqOf; /-> ⊢ 0 ≤ 4 * ∫ (x : Config 6), ∑ k, pd (unitOf i k) ψ x ^ 2 -/ positivity)
  have A := sum_le_sum (s := univ) fun i _ => A i; have C := mul_le_mul_of_nonneg_left (sum_le_sum (s := univ) fun i _ => C i) d9
  --> A : ∑ i, TN i ψ ≤ ∑ i, (ip ψ (app i T1 ψ) + gd 1 * ∫ (x : Config 6), gradSqOf i ψ x)
  --> C : gd 9 * ∑ i, … ≤ gd 9 * ∑ i, …
  rw [EU, form_self, energy_eq (S := S0) (.const 0) t.trial]
  --> ⊢ EN ψ - Ebd 1 * ip ψ ψ ≤ (∑ i, ip ψ (app i T1 ψ) + ∫ (x : Config 6), VU x * (ψ x * ψ x)) + 2 * dU * (∑ i, (∫ (x : Config 6), gradSqOf i ψ x) / (2 * S0.mass i) + ∫ (x : Fin 6 → Space), S0.potential x * ψ x ^ 2)
  simp only [EN, S0, dU, ip_sq, zero_mul, integral_zero, sum_add_distrib, sum_sub_distrib, ← mul_sum, ← sum_div] at A B C ⊢; linarith
lemma heat_lim {Ψ : ℕ → Config 6 → ℝ} {ψ} (h : Approximates Ψ ψ) (i t) : Tendsto (fun n => ip (Ψ n) (app i (heat t) (Ψ n))) atTop (𝓝 (ip ψ (app i (heat t) ψ))) := by
  have r := h.trial.rapid; have R (n) := (h.test n).rapid; have l := lin_app (good_heat t) (lin_heat t) i
  --> r : Rapid ψ;  R : ∀ (n : ℕ), Rapid (Ψ n);  l : Lin (app i (heat t))
  have c := h.value.add (r.converges.const_mul (-1)); have c := (c.mul c).integral
  --> c✝ : Converges (fun n x => Ψ n x + -1 * ψ x) fun x => ψ x + -1 * ψ x
  --> c : Tendsto (fun n => ∫ (x : Config 6), (Ψ n x + -1 * ψ x) * (Ψ n x + -1 * ψ x)) atTop (𝓝 (∫ (x : Config 6), (ψ x + -1 * ψ x) * (ψ x + -1 * ψ x)))
  simp only [neg_one_mul, ← sub_eq_add_neg, sub_self, mul_zero, integral_zero] at c
  --> c : Tendsto (fun n => ∫ (x : Config 6), (Ψ n x - ψ x) * (Ψ n x - ψ x)) atTop (𝓝 0)
  have Z : Tendsto (fun n => ip (fun x => Ψ n x - ψ x) (app i (heat t) fun x => Ψ n x - ψ x)) atTop (𝓝 0) := squeeze_zero_norm (fun n => by
    --> n : ℕ
    --> ⊢ ‖ip (fun x => Ψ n x - ψ x) (app i (heat t) fun x => Ψ n x - ψ x)‖ ≤ ∫ (x : Config 6), (Ψ n x - ψ x) * (Ψ n x - ψ x)
    have d := (R n).sub r; have s := ip_sl (.one i) d d
    --> d : Rapid fun x => Ψ n x - ψ x
    --> s : Integrable (fun x => ip (fun y => Ψ n ((Slice.one i).put x y) - ψ ((Slice.one i).put x y)) fun y => Ψ n ((Slice.one i).put x y) - ψ ((Slice.one i).put x y)) (Slice.one i).rest ∧ ∫ (x : Config 6), ip (fun y => Ψ n ((Slice.one i).put x y) - ψ ((Slice.one i).put x y)) fun y => Ψ n ((Slice.one i).put x y) - ψ ((Slice.one i).put x y) ∂(Slice.one i).rest = ip (fun x => Ψ n x - ψ x) fun x => Ψ n x - ψ x
    rw [← (ip_app (good_heat t) d d).2]; refine (norm_integral_le_of_norm_le s.1 (.of_forall fun x => ?_)).trans s.2.le
    --> x : Config 6
    --> ⊢ ‖ip (fun y => Ψ n (Function.update x i y) - ψ (Function.update x i y)) (heat t fun y => Ψ n (Function.update x i y) - ψ (Function.update x i y))‖ ≤ ip (fun y => Ψ n ((Slice.one i).put x y) - ψ ((Slice.one i).put x y)) fun y => Ψ n ((Slice.one i).put x y) - ψ ((Slice.one i).put x y)
    simpa using heat_le1 (t := t) (rapid_up d x i)) c
  have Y : Tendsto (fun n => ip (Ψ n) (app i (heat t) ψ)) atTop (𝓝 (ip ψ (app i (heat t) ψ))) := (h.value.mul (l.rap _ r).converges).integral
  have := (Z.add (Y.const_mul 2)).sub_const (ip ψ (app i (heat t) ψ)); rw [zero_add, two_mul, add_sub_cancel_right] at this
  --> this : Tendsto (fun x => ip (fun x_1 => Ψ x x_1 - ψ x_1) (app i (heat t) fun x_1 => Ψ x x_1 - ψ x_1) + 2 * ip (Ψ x) (app i (heat t) ψ) - ip ψ (app i (heat t) ψ)) atTop (𝓝 (ip ψ (app i (heat t) ψ)))
  refine this.congr fun n => ?_; rw [l.bi.subsq (R n) r, l.sym _ _ r (R n)]; /-> n : ℕ  ⊢ ip (Ψ n) (app i (heat t) (Ψ n)) - 2 * ip (Ψ n) (app i (heat t) ψ) + ip ψ (app i (heat t) ψ) + 2 * ip (Ψ n) (app i (heat t) ψ) - ip ψ (app i (heat t) ψ) = ip (Ψ n) (app i (heat t) (Ψ n)) -/ ring
lemma upper_eq : Numerics.upper = sgH (PW (eriN (Kf 9)) hUp5) 36 36 := by
  unfold Numerics.upper; extract_lets Vc Vb Vo Vr Vq Vs V W w e k s H
  --> Vc : ℕ → ℕ → ℕ → ℕ → ℝ;  Vb : ℕ → ℕ → ℕ → ℝ;  Vo Vr Vq Vs : ℕ → ℕ → ℕ → ℕ → ℕ → ℝ
  --> V W w e : ℕ → ℕ → ℕ → ℕ → ℝ;  k : ℕ → ℕ → ℕ → ℝ;  s : ℕ → ℕ → ℕ → ℕ → ℕ → ℕ → ℕ → ℝ;  H : ℕ → ℕ → ℝ
  --> ⊢ H 36 36 = sgH (PW (eriN (Kf 9)) hUp5) 36 36
  have h : V = eriN (Kf 9) := by funext a c b d; /-> a c b d : ℕ  ⊢ V a c b d = eriN (Kf 9) a c b d -/ simp only [V, Vs, Vq, Vr, Vo, Vc, Vb, eriN, Rp, sy4, Kf, ne1, ne2, ne3]
  rw [← h]; clear_value V; /-> ⊢ H 36 36 = sgH (PW V hUp5) 36 36 -/ rfl
lemma sect (A : Finset ℕ) (a : #A = 6) (b : ∑ p ∈ A, p % 2 = 3) : #A = 3 + 3 ∧ #{p ∈ A | p % 2 = 0} = 3 ∧ #{p ∈ A | p % 2 = 1} = 3 := by
  have t := card_filter_add_card_filter_not (s := A) fun p => p % 2 = 0; simp only [Nat.mod_two_not_eq_zero] at t
  --> t : #({p ∈ A | p % 2 = 0}) + #({x ∈ A | x % 2 = 1}) = #A
  have : ∑ p ∈ A, p % 2 = #{p ∈ A | p % 2 = 1} := by rw [card_filter]; sc; split_ifs <;> omega
  omega
lemma upperB : ∃ ψ, Test ψ ∧ Pauli 3 ψ ∧ 0 < ip ψ ψ ∧ EN ψ < Ebd 1 * ip ψ ψ := by
  have d := f_dims
  --> d : 5 ≤ nM ∧ nM ≤ nU ∧ nU ≤ nN ∧ nM ≤ nS ∧ nS ≤ nN ∧ nU ≤ 256
  have so := CI.SpinOrbitals.interleave (M := nU) (φ := fun _ => orb) fun _ _ => ⟨fun a _ => (sch_orb a).trial, fun a x b y => onO.on a (by omega) b (by omega)⟩
  --> so : CI.SpinOrbitals (2 * nU) (fun x => x % 2) fun p => orb (p / 2)
  have d5 (i) (h : i < nD) := (f_dets i h).2.2.2.2.2
  --> d5 : ∀ i < nD, dO i 5 < 2 * nU
  have sv : Phi 36 ∈ CI.sector (2 * nU) (· % 2) 3 3 := CI.mem_sector.2 fun A z => by
    --> A : Finset ℕ;  z : Phi 36 A ≠ 0
    --> ⊢ A ⊆ range (2 * nU) ∧ #A = 3 + 3 ∧ #({p ∈ A | p % 2 = 0}) = 3 ∧ #({p ∈ A | p % 2 = 1}) = 3
    obtain ⟨i, h, k, rfl⟩ := Phi_supp _ A z; have s := dS h; have := d5 i h; have := (f_detU i h).resolve_left (not_not.2 k)
    --> i : ℕ;  h : i < nD;  k : ds i = 36;  z : Phi 36 (dA i) ≠ 0
    --> s : Srt (dO i 0) (dO i 1) (dO i 2) (dO i 3) (dO i 4) (dO i 5);  this✝ : dO i 5 < 2 * nU
    --> this : dO i 0 % 2 + dO i 1 % 2 + dO i 2 % 2 + dO i 3 % 2 + dO i 4 % 2 + dO i 5 % 2 = 3
    --> ⊢ dA i ⊆ range (2 * nU) ∧ #(dA i) = 3 + 3 ∧ #({p ∈ dA i | p % 2 = 0}) = 3 ∧ #({p ∈ dA i | p % 2 = 1}) = 3
    refine ⟨by clear this; unfold Srt at s; intro x; simp [dA, st]; omega, ?_⟩
    --> ⊢ #(dA i) = 3 + 3 ∧ #({p ∈ dA i | p % 2 = 0}) = 3 ∧ #({p ∈ dA i | p % 2 = 1}) = 3
    exact sect _ (by rw [card_eq_sum_ones, dA, st_sum s]) ((st_sum s _).trans this)
  let ψ := CI.wave 6 3 (2 * nU) (· % 2) (fun p => orb (p / 2)) (Phi 36)
  have E {B c h g} (e : Elements (N := 6) B c h g) : B ψ ψ = _ := (CI.element_wave e so rfl sv sv).trans (Hm_el c (fun p q => h (orb p) (orb q)) fun p r q s => g (orb p * orb q) (orb r * orb s))
  --> E : ∀ {B : (Config 6 → ℝ) → (Config 6 → ℝ) → ℝ} {c : ℝ} {h g : Orbital → Orbital → ℝ}, Elements B c h g → B ψ ψ = Hm nU c (fun p q => h (orb p) (orb q)) (fun p r q s => g (orb p * orb q) (orb r * orb s)) (Phi 36)
  have I {p q r s} (a : p < nU) (b : q < nU) (c : r < nU) (e : s < nU) := integral_two_particles (rapid_gem ((rap_orb p).mul_slow (rap_orb r).slow) ((rap_orb q).mul_slow (rap_orb s).slow) (kK 9)).integrable
  simp only [← II.eq_1] at I
  --> I : ∀ {p q r s : ℕ}, p < nU → q < nU → r < nU → s < nU → II (Kf 9) (orb p) (orb r) (orb q) (orb s) = ∫ (y : Space) (z : Space), gem (fun x => orb p x * orb r x) (fun x => orb q x * orb s x) (Kf 9) ![y, z] ∧ II (Kf 9) (orb p) (orb r) (orb q) (orb s) = ∫ (z : Space) (y : Space), gem (fun x => orb p x * orb r x) (fun x => orb q x * orb s x) (Kf 9) ![y, z]
  have sw : Sw nU (eriN (Kf 9)) := fun p a q b r c s e => by
    --> p : ℕ;  a : p < nU;  q : ℕ;  b : q < nU;  r : ℕ;  c : r < nU;  s : ℕ;  e : s < nU
    --> ⊢ eriN (Kf 9) q p s r = eriN (Kf 9) p q r s
    rw [← mE (kK 9) (by omega) (by omega) (by omega) (by omega), ← mE (kK 9) (by omega) (by omega) (by omega) (by omega), (I a b c e).1, (I b a e c).2]; refine congrArg (integral volume) (funext fun y => congrArg (integral volume) (funext fun z => ?_)); /-> y z : Space  ⊢ gem (fun x => orb q x * orb s x) (fun x => orb p x * orb r x) (Kf 9) ![z, y] = gem (fun x => orb p x * orb r x) (fun x => orb q x * orb s x) (Kf 9) ![y, z] -/ simp [gem, norm_sub_rev z, mul_comm]
  have U : sgH (PW (eriN (Kf 9)) fun p r => (hUp p r + (7.5 - Ebd 1) / 6 * dl p r) / 5) 36 36 < 0 := by rw [show (fun p r => (hUp p r + (7.5 - Ebd 1) / 6 * dl p r) / 5) = hUp5 by rw [← ndl]; rfl, ← upper_eq]; /-> ⊢ Numerics.upper < 0 -/ exact f_upper
  rw [← sgH_eq (sw.pw _) (by omega) (fun i h _ => d5 i h) (fun i h _ => d5 i h), Hp_PW fun A z => by simp [(CI.mem_sector.1 sv A z).2.1]] at U
  --> U : Hm nU (7.5 - Ebd 1) hUp (eriN (Kf 9)) (Phi 36) < 0
  have neg : EU ψ < 0 := by
    refine lt_of_eq_of_lt ?_ U
    --> ⊢ EU ψ = Hm nU (7.5 - Ebd 1) hUp (eriN (Kf 9)) (Phi 36)
    rw [EU, E elT, E (elements_mean tbU), E (elements_form (S := S0) (c := 0) (v := fun _ => 0) (w := fun _ _ => 0) (fun _ => rfl) ⟨by simp [S0], by simp, by fun_prop, by fun_prop⟩)]
    have h1 : ∀ p < nU, ∀ q < nU, hUp p q = ip (orb p) (T1 (orb q)) + (∫ y, vU y * (orb p y * orb q y)) + 2 * dU * form₁ (fun _ => 0) (orb p) (orb q) := fun p a q b => by
      --> p : ℕ;  a : p < nU;  q : ℕ;  b : q < nU
      --> ⊢ hUp p q = (ip (orb p) (T1 (orb q)) + ∫ (y : Space), vU y * (orb p y * orb q y)) + 2 * dU * form₁ (fun x => 0) (orb p) (orb q)
      have x := (sch_orb p).trial; have y := (sch_orb q).trial
      --> x : Trial (orb p);  y : Trial (orb q)
      have F {f} (s : Sch f) : form₁ (fun _ => 0) f f = Tm P2 f f / 2 := by rw [form₁_self (.const 0) s.trial, Tm_grad s]; /-> ⊢ Tm P2 f f / 2 + ∫ (x : Space), 0 * f x ^ 2 = Tm P2 f f / 2 -/ simp
      --> F : ∀ {f : Space → ℝ}, Sch f → form₁ (fun x => 0) f f = Tm P2 f f / 2
      have B := isL2Form_form₁ (Weight.const (E := Space) 0)
      --> B : IsL2Form Trial (form₁ fun x => 0)
      have B' : Bi (form₁ fun _ => 0) Trial := ⟨.zero, B.closed, B.symm, fun t f g h a b c => B.linear h c t f g a b⟩
      --> B' : Bi (form₁ fun x => 0) Trial
      have G := F ((sch_orb q).sub (sch_orb p)); rw [B'.subsq y x, (bTm slow_P2).subsq (sch_orb q) (sch_orb p), F (sch_orb p), F (sch_orb q), mK p (by omega) q (by omega)] at G
      --> G : Tm P2 (orb q) (orb q) / 2 - 2 * form₁ (fun x => 0) (orb p) (orb q) + Tm P2 (orb p) (orb p) / 2 = (Tm P2 (orb q) (orb q) - 2 * Kin p q + Tm P2 (orb p) (orb p)) / 2
      have V : ∫ y, vU y * (orb p y * orb q y) = ip (orb p) fun y => -12 * Vo (Kf 2) 0 (orb q) y - Vo (Kf 4) RH (orb q) y := by simp only [ip, Vo, vU]; refine congrArg (integral volume) (funext fun y => ?_); /-> y : Space  ⊢ (-12 * gs (Kf 2) (‖y - 0‖ ^ 2) - gs (Kf 4) (‖y - RH‖ ^ 2)) * (orb p y * orb q y) = orb p y * (-12 * (gs (Kf 2) (‖y - 0‖ ^ 2) * orb q y) - gs (Kf 4) (‖y - RH‖ ^ 2) * orb q y) -/ ring
      have r := (lin_Vo (kK 2) 0).rap _ (rap_orb q)
      --> r : Rapid (Vo (Kf 2) 0 (orb q))
      rw [V, bip.subr (r.const_mul _) ((lin_Vo (kK 4) _).rap _ (rap_orb q)) x.rapid, bip.mulr _ r x.rapid, r1 p (by omega) q (by omega), r2 p (by omega) q (by omega), r4 p (by omega) q (by omega), hUp]; /-> ⊢ H1 p q - 12 * H2 p q - H4 p q + dU * Kin p q = H1 p q + (-12 * H2 p q - H4 p q) + … -/ linear_combination dU * G
    --> h1 : ∀ p < nU, ∀ q < nU, hUp p q = (ip (orb p) (T1 (orb q)) + ∫ (y : Space), vU y * (orb p y * orb q y)) + 2 * dU * form₁ (fun x => 0) (orb p) (orb q)
    --> ⊢ (long)
    unfold Hm; conv_rhs => rw [S2_cg fun p a q b => by rw [h1 p a q b], S4_cg fun p a q b r c s e => by rw [← mE (kK 9) (by omega) (by omega) (by omega) (by omega), (I a b c e).1]]
    simp only [S4, S2, gem, Matrix.cons_val_zero, Matrix.cons_val_one, Pi.mul_apply, Pi.zero_apply, zero_mul, mul_zero, integral_zero, sum_const_zero, add_mul, sum_add_distrib, mul_assoc (2 * dU), ← mul_sum]; ring
  obtain ⟨Ψ, h, P⟩ := (smoothable_pauli 3).admits (CI.trial_wave so : Trial ψ) CI.pauli_wave
  --> Ψ : ℕ → Config 6 → ℝ
  --> h : Approximates Ψ (CI.wave 6 3 (2 * nU) (fun x => x % 2) (fun p => orb (p / 2)) (Phi 36))
  --> P : ∀ (n : ℕ), Pauli 3 (Ψ n)
  have X (i) {f : Config 6 → ℝ} (r : Rapid f) : ip f (app i T1 f) = _ := (kK 1).bir bip (F := fun t => app i (heat t) f) (fun t _ => (good_heat t).rapN 6 i _ r) r
  --> X : ∀ (i : Fin 6) {f : Config 6 → ℝ}, Rapid f → ip f (app i T1 f) = Kf 1 fun a => ip f (app i (heat a) f)
  have L : Tendsto (fun n => EU (Ψ n)) atTop (𝓝 (EU ψ)) := by
    refine ((tendsto_finsetSum _ fun i _ => ?_).add ((h.value.mul h.value).integral_mul tbU.weight)).add ((h.tendsto_form (S := S0) h (.const 0)).const_mul _)
    --> i : Fin 6;  x✝ : i ∈ univ
    --> ⊢ Tendsto (fun n => ip (Ψ n) (app i T1 (Ψ n))) atTop (𝓝 (ip ψ (app i T1 ψ)))
    rw [X i (f := ψ) h.trial.rapid]; simp only [X i (h.test _).rapid, Kf]; /-> ⊢ Tendsto (fun n => ∑ x ∈ range (gn 1), gw 1 x * ip (Ψ n) (app i (heat (gT 1 x)) (Ψ n))) atTop (𝓝 (∑ x ∈ range (gn 1), gw 1 x * ip ψ (app i (heat (gT 1 x)) ψ))) -/ exact tendsto_finsetSum _ fun k _ => (heat_lim h i _).const_mul _
  obtain ⟨n, hn⟩ := (L.eventually (gt_mem_nhds neg)).exists
  --> n : ℕ;  hn : EU (Ψ n) < 0
  have t := h.test n; have := EN_le t
  --> t : Test (Ψ n);  this : EN (Ψ n) - Ebd 1 * ip (Ψ n) (Ψ n) ≤ EU (Ψ n)
  refine ⟨Ψ n, t, P n, (ip_nonneg _).lt_of_ne' fun z => ?_, by linarith⟩
  --> z : ip (Ψ n) (Ψ n) = 0  ⊢ False
  have e := (t.continuous.mul t.continuous).ae_eq_iff_eq volume continuous_zero |>.1 ((integral_eq_zero_iff_of_nonneg (fun _ => mul_self_nonneg _) (t.rapid.mul_slow t.slow).integrable).1 z)
  --> e : Ψ n * Ψ n = 0
  rw [show Ψ n = fun _ => 0 from funext fun x => mul_self_eq_zero.1 (congrFun e x)] at hn; /-> hn : (EU fun x => 0) < 0 -/ simp [EU, ip, form, pd] at hn
end Z
end
end

-- Module Main
def Main.Facts : Prop :=
  (((-(177.84268 : ℝ)) ≤ (Numerics.«Ebd» (0 : ℕ))) ∧ ((Numerics.«Ebd» (1 : ℕ)) ≤ (-(177.797613 : ℝ)))) ∧
  True
theorem Facts.Num (h : _root_.Facts) : Num.Facts := …  -- left out, as it's much like another proof
theorem Facts.Main (h : _root_.Facts) : Main.Facts :=
  ⟨h.2.2.2.2.2.2.2.2.2.2.2.2.2.2.2.2.2.2.2.2.2.2.2.2.2.2.2.2.2.2.2.2.2.2.2.2.2.2.2.2.2.2.2.2.2.2.2.2.2.2.2.2.2.2.2.2.2.2.2.2.2.2.2.2.2.2.2.2.2.2.2.2.2.2.2.2.2.2.2.2.2.2.2.2.2.2.2.2.2.1, trivial⟩
section
theorem main : Facts → Claim (-177.84268) ∧ ¬Claim (-177.797613) := fun h => by
  --> ⊢ Claim (-177.84268) ∧ ¬Claim (-177.797613)
  have : Z.Ok := ⟨h.Num⟩
  obtain ⟨a, b⟩ := h.Main.1
  --> a : -177.84268 ≤ Numerics.Ebd 0;  b : Numerics.Ebd 1 ≤ -177.797613
  obtain ⟨c, d⟩ := Z.final Z.lower Z.upperB
  --> c : Claim (Numerics.Ebd 0);  d : ¬Claim (Numerics.Ebd 1)
  exact ⟨le_trans a c, fun k => d (le_trans b k)⟩
end
```
